# The triply excited bound state of He⁻, by Barta's local energy: bounds proved in Lean

## Problem

I want a rigorous lower bound on the energy of the state 2p³ ⁴S of the ion He⁻. It is the lowest state of three electrons with parallel spins that changes sign under reflection in every plane through the nucleus, so it has no orbital angular momentum and odd parity. All three electrons are excited, and it lies far above the ground states of He and He⁺. But its symmetry keeps it from ejecting an electron, since its own continuum starts only at helium's state 2p² ³P, at -0.7105 hartree. The Hamiltonian is the nonrelativistic Coulomb one, with a fixed point nucleus. The known value, from my own diffusion Monte Carlo calculation, is -0.72305 hartree.

Please use Barta's method, which bounds the energy by the infimum of the local energy Hφ/φ of a trial function φ, here one that vanishes only where every state of this symmetry must. You may also use its form with a vector field in place of ∇φ/φ. I want the tightest bound that this approach can give.

## Result

The exact value is between -0.723058771344 and -0.723058747453. The bounds differ by 3.3e-8 of the size of the lower one. The known value quoted above is only approximate. The proof may go beyond the method asked for, which alone could give a much weaker bound.

## The claim in Lean 4

```lean
import Mathlib

open MeasureTheory

abbrev Space := EuclideanSpace ℝ (Fin 3)

/-- The Coulomb energy of electrons at `x`, among nuclei given as (charge, position). -/
noncomputable def potential {N : ℕ} (nuclei : List (ℝ × Space)) (x : Fin N → Space) : ℝ :=
  ∑ i, ((∑ j ∈ Finset.Iio i, 1 / ‖x i - x j‖) - (nuclei.map fun n => n.1 / ‖x i - n.2‖).sum)

noncomputable def kinetic {N : ℕ} (ψ : (Fin N → Space) → ℝ) (x : Fin N → Space) : ℝ :=
  ∑ i, ∑ k, fderiv ℝ ψ x (Pi.single i (EuclideanSpace.single k 1)) ^ 2 / 2

/-- `ψ` is a normalised state of `N` electrons, of which the first `up` have spin up. -/
def IsState (N up : ℕ) (ψ : (Fin N → Space) → ℝ) : Prop :=
  ContDiff ℝ (⊤ : ℕ∞) ψ ∧ HasCompactSupport ψ ∧
    (∀ i j : Fin N, i ≠ j → (i.val < up ↔ j.val < up) → ∀ x, ψ (x ∘ Equiv.swap i j) = -ψ x) ∧
    ∫ x, ψ x ^ 2 = 1

noncomputable def energy {N : ℕ} (nuclei : List (ℝ × Space)) (ψ : (Fin N → Space) → ℝ) : ℝ :=
  ∫ x, (kinetic ψ x + potential nuclei x * ψ x ^ 2)

/-- The mirror image of `r` in the plane through the origin that has the unit normal `n`. -/
noncomputable def mirror (n r : Space) : Space := r - (2 * inner ℝ n r) • n

/-- `ψ` is odd under every mirror through the origin, so it has no orbital angular momentum,
and odd parity. -/
def IsPseudoscalar {N : ℕ} (ψ : (Fin N → Space) → ℝ) : Prop :=
  ∀ n : Space, ‖n‖ = 1 → ∀ x : Fin N → Space, ψ (mirror n ∘ x) = -ψ x

/-- The charge of the nucleus. -/
noncomputable def Z : ℝ := 2

/-- Every pseudoscalar state of three electrons with spin up has energy at least `bound`. -/
def Claim (bound : ℝ) : Prop :=
  ∀ ψ, IsState 3 3 ψ → IsPseudoscalar ψ → bound ≤ energy [(Z, !₂[0, 0, 0])] ψ
```

## Numerical facts

These assertions were checked in ball arithmetic. The proof assumes them, as the proposition `Facts` about exact real numbers, with their definitions in the namespace `Numerics`. A body of `...` stands for an array in the certificate.

```python
# Barta's bound for 2p^3 4S.  The trial function is det(x1,x2,x3) exp(S) P(p,y,s,a,b,e) where r1 <= r2 <= r3.
# This file expands the residual Q and the fluxes F1 and F2 exactly, and checks that their B-spline control values are nonnegative.
charge = real(2)
low = -0.723058771344
high = -0.723058747453

def par(i: Nat) -> Real: ...
def size(i: Nat) -> Nat: ...
cc = par(0)
zc = par(1)
ec = par(2)
ga = par(3)
ka = par(4)
nu = par(5)
mu = par(6)
assert 0 < cc and charge * cc <= zc and low * cc ** 2 <= ec

# One less than the degrees of P: in p, y, s, each angle, the radial variables together, and the angles together.
dp = size(0)
dy = size(1)
ds = size(2)
da = size(3)
dr = size(4)
dt = size(5)

# The coefficients of P are the sums of two parts, l = 0 and 1, which are short enough that nothing in Q is rounded.
def code(l: Nat, a: Nat, b: Nat, e: Nat, i: Nat, j: Nat, k: Nat) -> Nat: ...
def unit(l: Nat, sign: Nat) -> Real: ...
def decode(l: Nat, z: Nat) -> Real:
    return 0 if z == 0 else unit(l, z % 2) * (z // 2)

# To save memory, tables list the angular exponents in order of their sum.
def slot(a: Nat, b: Nat, e: Nat) -> Nat: ...
def unslot(t: Nat, d: Nat) -> Nat: ...
def slots(total: Nat) -> Nat: ...
assert all(unslot(slot(a, b, e), 0) == a and unslot(slot(a, b, e), 1) == b and unslot(slot(a, b, e), 2) == e for a in range(da + 5) for b in range(da + 5) for e in range(da + 5))

def P(l: Nat, i: Nat, j: Nat, k: Nat, a: Nat, b: Nat, e: Nat) -> Real:
    return decode(l, code(l, a, b, e, i, j, k)) if i < dp + 2 and j < dy + 2 and k < ds + 2 and a < da + 2 and b < da + 2 and e < da + 2 and i + j + k < dr + 2 and a + b + e < dt + 2 else 0
def coded(l: Nat, i: Nat, j: Nat, k: Nat, a: Nat, b: Nat, e: Nat) -> Nat:
    return code(l, a, b, e, i, j, k) if i < dp + 2 and j < dy + 2 and k < ds + 2 and a < da + 2 and b < da + 2 and e < da + 2 and i + j + k < dr + 2 and a + b + e < dt + 2 else 0
def dP0(l: Nat, i: Nat, j: Nat, k: Nat, a: Nat, b: Nat, e: Nat) -> Real:
    return P(l, i + 1, j, k, a, b, e) * (i + 1)
def P0(l: Nat, i: Nat, j: Nat, k: Nat, a: Nat, b: Nat, e: Nat) -> Real:
    return 0 if coded(l, i + 1, j, k, a, b, e) == 0 else dP0(l, i, j, k, a, b, e)
def dP1(l: Nat, i: Nat, j: Nat, k: Nat, a: Nat, b: Nat, e: Nat) -> Real:
    return P(l, i, j + 1, k, a, b, e) * (j + 1)
def P1(l: Nat, i: Nat, j: Nat, k: Nat, a: Nat, b: Nat, e: Nat) -> Real:
    return 0 if coded(l, i, j + 1, k, a, b, e) == 0 else dP1(l, i, j, k, a, b, e)
def dP2(l: Nat, i: Nat, j: Nat, k: Nat, a: Nat, b: Nat, e: Nat) -> Real:
    return P(l, i, j, k + 1, a, b, e) * (k + 1)
def P2(l: Nat, i: Nat, j: Nat, k: Nat, a: Nat, b: Nat, e: Nat) -> Real:
    return 0 if coded(l, i, j, k + 1, a, b, e) == 0 else dP2(l, i, j, k, a, b, e)
def dP3(l: Nat, i: Nat, j: Nat, k: Nat, a: Nat, b: Nat, e: Nat) -> Real:
    return P(l, i, j, k, a + 1, b, e) * (a + 1)
def P3(l: Nat, i: Nat, j: Nat, k: Nat, a: Nat, b: Nat, e: Nat) -> Real:
    return 0 if coded(l, i, j, k, a + 1, b, e) == 0 else dP3(l, i, j, k, a, b, e)
def dP4(l: Nat, i: Nat, j: Nat, k: Nat, a: Nat, b: Nat, e: Nat) -> Real:
    return P(l, i, j, k, a, b + 1, e) * (b + 1)
def P4(l: Nat, i: Nat, j: Nat, k: Nat, a: Nat, b: Nat, e: Nat) -> Real:
    return 0 if coded(l, i, j, k, a, b + 1, e) == 0 else dP4(l, i, j, k, a, b, e)
def dP5(l: Nat, i: Nat, j: Nat, k: Nat, a: Nat, b: Nat, e: Nat) -> Real:
    return P(l, i, j, k, a, b, e + 1) * (e + 1)
def P5(l: Nat, i: Nat, j: Nat, k: Nat, a: Nat, b: Nat, e: Nat) -> Real:
    return 0 if coded(l, i, j, k, a, b, e + 1) == 0 else dP5(l, i, j, k, a, b, e)
def dP00(l: Nat, i: Nat, j: Nat, k: Nat, a: Nat, b: Nat, e: Nat) -> Real:
    return dP0(l, i + 1, j, k, a, b, e) * (i + 1)
def P00(l: Nat, i: Nat, j: Nat, k: Nat, a: Nat, b: Nat, e: Nat) -> Real:
    return 0 if coded(l, i + 1 + 1, j, k, a, b, e) == 0 else dP00(l, i, j, k, a, b, e)
def dP01(l: Nat, i: Nat, j: Nat, k: Nat, a: Nat, b: Nat, e: Nat) -> Real:
    return dP0(l, i, j + 1, k, a, b, e) * (j + 1)
def P01(l: Nat, i: Nat, j: Nat, k: Nat, a: Nat, b: Nat, e: Nat) -> Real:
    return 0 if coded(l, i + 1, j + 1, k, a, b, e) == 0 else dP01(l, i, j, k, a, b, e)
def dP02(l: Nat, i: Nat, j: Nat, k: Nat, a: Nat, b: Nat, e: Nat) -> Real:
    return dP0(l, i, j, k + 1, a, b, e) * (k + 1)
def P02(l: Nat, i: Nat, j: Nat, k: Nat, a: Nat, b: Nat, e: Nat) -> Real:
    return 0 if coded(l, i + 1, j, k + 1, a, b, e) == 0 else dP02(l, i, j, k, a, b, e)
def dP03(l: Nat, i: Nat, j: Nat, k: Nat, a: Nat, b: Nat, e: Nat) -> Real:
    return dP0(l, i, j, k, a + 1, b, e) * (a + 1)
def P03(l: Nat, i: Nat, j: Nat, k: Nat, a: Nat, b: Nat, e: Nat) -> Real:
    return 0 if coded(l, i + 1, j, k, a + 1, b, e) == 0 else dP03(l, i, j, k, a, b, e)
def dP04(l: Nat, i: Nat, j: Nat, k: Nat, a: Nat, b: Nat, e: Nat) -> Real:
    return dP0(l, i, j, k, a, b + 1, e) * (b + 1)
def P04(l: Nat, i: Nat, j: Nat, k: Nat, a: Nat, b: Nat, e: Nat) -> Real:
    return 0 if coded(l, i + 1, j, k, a, b + 1, e) == 0 else dP04(l, i, j, k, a, b, e)
def dP05(l: Nat, i: Nat, j: Nat, k: Nat, a: Nat, b: Nat, e: Nat) -> Real:
    return dP0(l, i, j, k, a, b, e + 1) * (e + 1)
def P05(l: Nat, i: Nat, j: Nat, k: Nat, a: Nat, b: Nat, e: Nat) -> Real:
    return 0 if coded(l, i + 1, j, k, a, b, e + 1) == 0 else dP05(l, i, j, k, a, b, e)
def dP11(l: Nat, i: Nat, j: Nat, k: Nat, a: Nat, b: Nat, e: Nat) -> Real:
    return dP1(l, i, j + 1, k, a, b, e) * (j + 1)
def P11(l: Nat, i: Nat, j: Nat, k: Nat, a: Nat, b: Nat, e: Nat) -> Real:
    return 0 if coded(l, i, j + 1 + 1, k, a, b, e) == 0 else dP11(l, i, j, k, a, b, e)
def dP12(l: Nat, i: Nat, j: Nat, k: Nat, a: Nat, b: Nat, e: Nat) -> Real:
    return dP1(l, i, j, k + 1, a, b, e) * (k + 1)
def P12(l: Nat, i: Nat, j: Nat, k: Nat, a: Nat, b: Nat, e: Nat) -> Real:
    return 0 if coded(l, i, j + 1, k + 1, a, b, e) == 0 else dP12(l, i, j, k, a, b, e)
def dP13(l: Nat, i: Nat, j: Nat, k: Nat, a: Nat, b: Nat, e: Nat) -> Real:
    return dP1(l, i, j, k, a + 1, b, e) * (a + 1)
def P13(l: Nat, i: Nat, j: Nat, k: Nat, a: Nat, b: Nat, e: Nat) -> Real:
    return 0 if coded(l, i, j + 1, k, a + 1, b, e) == 0 else dP13(l, i, j, k, a, b, e)
def dP14(l: Nat, i: Nat, j: Nat, k: Nat, a: Nat, b: Nat, e: Nat) -> Real:
    return dP1(l, i, j, k, a, b + 1, e) * (b + 1)
def P14(l: Nat, i: Nat, j: Nat, k: Nat, a: Nat, b: Nat, e: Nat) -> Real:
    return 0 if coded(l, i, j + 1, k, a, b + 1, e) == 0 else dP14(l, i, j, k, a, b, e)
def dP15(l: Nat, i: Nat, j: Nat, k: Nat, a: Nat, b: Nat, e: Nat) -> Real:
    return dP1(l, i, j, k, a, b, e + 1) * (e + 1)
def P15(l: Nat, i: Nat, j: Nat, k: Nat, a: Nat, b: Nat, e: Nat) -> Real:
    return 0 if coded(l, i, j + 1, k, a, b, e + 1) == 0 else dP15(l, i, j, k, a, b, e)
def dP22(l: Nat, i: Nat, j: Nat, k: Nat, a: Nat, b: Nat, e: Nat) -> Real:
    return dP2(l, i, j, k + 1, a, b, e) * (k + 1)
def P22(l: Nat, i: Nat, j: Nat, k: Nat, a: Nat, b: Nat, e: Nat) -> Real:
    return 0 if coded(l, i, j, k + 1 + 1, a, b, e) == 0 else dP22(l, i, j, k, a, b, e)
def dP23(l: Nat, i: Nat, j: Nat, k: Nat, a: Nat, b: Nat, e: Nat) -> Real:
    return dP2(l, i, j, k, a + 1, b, e) * (a + 1)
def P23(l: Nat, i: Nat, j: Nat, k: Nat, a: Nat, b: Nat, e: Nat) -> Real:
    return 0 if coded(l, i, j, k + 1, a + 1, b, e) == 0 else dP23(l, i, j, k, a, b, e)
def dP24(l: Nat, i: Nat, j: Nat, k: Nat, a: Nat, b: Nat, e: Nat) -> Real:
    return dP2(l, i, j, k, a, b + 1, e) * (b + 1)
def P24(l: Nat, i: Nat, j: Nat, k: Nat, a: Nat, b: Nat, e: Nat) -> Real:
    return 0 if coded(l, i, j, k + 1, a, b + 1, e) == 0 else dP24(l, i, j, k, a, b, e)
def dP25(l: Nat, i: Nat, j: Nat, k: Nat, a: Nat, b: Nat, e: Nat) -> Real:
    return dP2(l, i, j, k, a, b, e + 1) * (e + 1)
def P25(l: Nat, i: Nat, j: Nat, k: Nat, a: Nat, b: Nat, e: Nat) -> Real:
    return 0 if coded(l, i, j, k + 1, a, b, e + 1) == 0 else dP25(l, i, j, k, a, b, e)
def dP33(l: Nat, i: Nat, j: Nat, k: Nat, a: Nat, b: Nat, e: Nat) -> Real:
    return dP3(l, i, j, k, a + 1, b, e) * (a + 1)
def P33(l: Nat, i: Nat, j: Nat, k: Nat, a: Nat, b: Nat, e: Nat) -> Real:
    return 0 if coded(l, i, j, k, a + 1 + 1, b, e) == 0 else dP33(l, i, j, k, a, b, e)
def dP34(l: Nat, i: Nat, j: Nat, k: Nat, a: Nat, b: Nat, e: Nat) -> Real:
    return dP3(l, i, j, k, a, b + 1, e) * (b + 1)
def P34(l: Nat, i: Nat, j: Nat, k: Nat, a: Nat, b: Nat, e: Nat) -> Real:
    return 0 if coded(l, i, j, k, a + 1, b + 1, e) == 0 else dP34(l, i, j, k, a, b, e)
def dP35(l: Nat, i: Nat, j: Nat, k: Nat, a: Nat, b: Nat, e: Nat) -> Real:
    return dP3(l, i, j, k, a, b, e + 1) * (e + 1)
def P35(l: Nat, i: Nat, j: Nat, k: Nat, a: Nat, b: Nat, e: Nat) -> Real:
    return 0 if coded(l, i, j, k, a + 1, b, e + 1) == 0 else dP35(l, i, j, k, a, b, e)
def dP44(l: Nat, i: Nat, j: Nat, k: Nat, a: Nat, b: Nat, e: Nat) -> Real:
    return dP4(l, i, j, k, a, b + 1, e) * (b + 1)
def P44(l: Nat, i: Nat, j: Nat, k: Nat, a: Nat, b: Nat, e: Nat) -> Real:
    return 0 if coded(l, i, j, k, a, b + 1 + 1, e) == 0 else dP44(l, i, j, k, a, b, e)
def dP45(l: Nat, i: Nat, j: Nat, k: Nat, a: Nat, b: Nat, e: Nat) -> Real:
    return dP4(l, i, j, k, a, b, e + 1) * (e + 1)
def P45(l: Nat, i: Nat, j: Nat, k: Nat, a: Nat, b: Nat, e: Nat) -> Real:
    return 0 if coded(l, i, j, k, a, b + 1, e + 1) == 0 else dP45(l, i, j, k, a, b, e)
def dP55(l: Nat, i: Nat, j: Nat, k: Nat, a: Nat, b: Nat, e: Nat) -> Real:
    return dP5(l, i, j, k, a, b, e + 1) * (e + 1)
def P55(l: Nat, i: Nat, j: Nat, k: Nat, a: Nat, b: Nat, e: Nat) -> Real:
    return 0 if coded(l, i, j, k, a, b, e + 1 + 1) == 0 else dP55(l, i, j, k, a, b, e)
def sP(l: Nat, i: Nat, j: Nat, k: Nat, a: Nat, b: Nat, e: Nat, i0: Nat, j0: Nat, k0: Nat, a0: Nat, b0: Nat, e0: Nat) -> Real:
    return P(l, i - i0, j - j0, k - k0, a - a0, b - b0, e - e0) if a0 <= a and b0 <= b and e0 <= e and i0 <= i and j0 <= j and k0 <= k else 0
c0 = real(-ka**2)
c1 = real(ka**2)
c2 = real(5*ka**2)
c3 = real(-4*ka**2)
c4 = real(-11*ka**2)
c5 = real(9*ka**2)
c6 = real(-3*ka**2)
c7 = real(13*ka**2)
c8 = real(-14*ka**2)
c9 = real(11*ka**2)
c10 = real(-8*ka**2)
c11 = real(12*ka**2)
c12 = real(-12*ka**2)
c13 = real(4*ka**2)
c14 = real(2*ka**2)
c15 = real(-2*ka**2)
c16 = real(10*ka**2 - 2*ka*nu - 2*ka)
c17 = real(-8*ka**2 + 4*ka*nu + 4*ka)
c18 = real(-2*ka*nu - 2*ka)
c19 = real(-22*ka**2 + 8*ka*nu + 8*ka)
c20 = real(-2*ga*ka + 14*ka**2 - 14*ka*nu - 18*ka)
c21 = real(2*ga*ka - 2*ka**2 + 6*ka*nu + 10*ka)
c22 = real(26*ka**2 + 2*ka*mu - 12*ka*nu - 12*ka)
c23 = real(4*ga*ka - 20*ka**2 - 6*ka*mu + 18*ka*nu + 28*ka)
c24 = real(26*ka**2 + 6*ka*mu - 6*ka*nu - 12*ka)
c25 = real(-2*ga*ka - 16*ka**2 - 2*ka*mu - 6*ka)
c26 = real(2*ka)
c27 = real(-16*ka**2 - 4*ka*mu + 8*ka*nu + 8*ka)
c28 = real(-2*ga*ka + 20*ka**2 + 12*ka*mu - 10*ka*nu - 18*ka)
c29 = real(-6*ga*ka - 48*ka**2 - 12*ka*mu + 2*ka*nu + 2*ka)
c30 = real(4*ga*ka + 24*ka**2 + 4*ka*mu + 12*ka)
c31 = real(-4*ka)
c32 = real(4*ka**2 + 2*ka*mu - 2*ka*nu - 2*ka)
c33 = real(-8*ka**2 - 6*ka*mu + 2*ka*nu + 4*ka)
c34 = real(4*ga*ka + 24*ka**2 + 4*ka*mu + 2*ka)
c35 = real(-4*ga*ka - 24*ka**2)
c36 = real(4*ga*ka + 24*ka**2)
c37 = real(12*ga*ka + 72*ka**2)
c38 = real(-8*ga*ka - 48*ka**2)
c39 = real(5*ka**2 - 2*ka*nu - 2*ka)
c40 = real(-4*ka**2 + 4*ka*nu + 4*ka)
c41 = real(-11*ka**2 + 8*ka*nu + 8*ka - nu**2 - nu)
c42 = real(-2*ga*ka + 5*ka**2 - 14*ka*nu - 18*ka + 3*nu**2 + 3*nu)
c43 = real(2*ga*ka + ka**2 + 6*ka*nu + 10*ka - 3*nu**2 - 3*nu)
c44 = real(ka**2 + nu**2 + nu)
c45 = real(13*ka**2 + 2*ka*mu - 12*ka*nu - 12*ka + 3*nu**2 + 3*nu)
c46 = real(4*ga*ka - 2*ga*nu - 6*ka**2 - 2*ka*mu + 18*ka*nu + 24*ka - 8*nu**2 - 12*nu)
c47 = real(-4*ga*ka + 4*ga*nu - ka**2 - 2*ka*mu - 6*ka*nu - 20*ka + 7*nu**2 + 15*nu)
c48 = real(2*ga*ka - 2*ga*nu + 4*ka**2 + 2*ka*mu + 22*ka - 2*nu**2 - 6*nu)
c49 = real(-14*ka)
c50 = real(-8*ka**2 - 4*ka*mu + 8*ka*nu + 8*ka - mu**2 - mu - 3*nu**2 - 3*nu)
c51 = real(-2*ga*ka + 2*ga*mu + 4*ga*nu + 8*ka**2 + 8*ka*mu - 10*ka*nu - 10*ka + 3*mu**2 + 7*mu + 7*nu**2 + 15*nu)
c52 = real(-2*ec - 3*ga**2 - 14*ga*ka - 4*ga*mu - 6*ga*nu - 8*ga - 40*ka**2 - 8*ka*mu + 2*ka*nu + 22*ka - 3*mu**2 - 15*mu - 5*nu**2 - 21*nu + 4*zc)
c53 = real(2*ec + 3*ga**2 + 16*ga*ka + 2*ga*mu + 2*ga*nu + 12*ga + 40*ka**2 + 4*ka*mu - 32*ka + mu**2 + 13*mu + nu**2 + 9*nu - 6*zc)
c54 = real(-4*ga + 12*ka - 4*mu + 2*zc)
c55 = real(2*ka**2 + 2*ka*mu - 2*ka*nu - 2*ka + mu**2 + mu + nu**2 + nu)
c56 = real(-2*ga*mu - 2*ga*nu - 4*ka**2 - 6*ka*mu + 2*ka*nu - 2*mu**2 - 6*mu - 2*nu**2 - 6*nu)
c57 = real(2*ec + 3*ga**2 + 16*ga*ka + 2*ga*mu + 2*ga*nu + 8*ga + 40*ka**2 + 4*ka*mu - 10*ka + mu**2 + 9*mu + nu**2 + 9*nu - 4*zc)
c58 = real(-8*ga + 12*ka - 4*mu - 4*nu + 4*zc)
c59 = real(-4*ga - 24*ka + 2*zc)
c60 = real(8*ga + 48*ka - 4*zc)
c61 = real(4*ga + 24*ka - 2*zc)
def X0P(l: Nat, i: Nat, j: Nat, k: Nat, a: Nat, b: Nat, e: Nat) -> Real:
    return (0
        + c0 * sP(l, i, j, k, a, b, e, 6, 5, 5, 0, 0, 0)
        + c1 * sP(l, i, j, k, a, b, e, 6, 5, 4, 0, 0, 0)
        + c2 * sP(l, i, j, k, a, b, e, 6, 4, 5, 0, 0, 0)
        + c3 * sP(l, i, j, k, a, b, e, 6, 4, 4, 0, 0, 0)
        + c4 * sP(l, i, j, k, a, b, e, 6, 3, 5, 0, 0, 0)
        + c5 * sP(l, i, j, k, a, b, e, 6, 3, 4, 0, 0, 0)
        … (67 more lines like those above)
        + c61 * sP(l, i, j, k, a, b, e, 1, 0, 3, 0, 0, 0)
        + c59 * sP(l, i, j, k, a, b, e, 1, 0, 2, 0, 0, 0))
def sP0(l: Nat, i: Nat, j: Nat, k: Nat, a: Nat, b: Nat, e: Nat, i0: Nat, j0: Nat, k0: Nat, a0: Nat, b0: Nat, e0: Nat) -> Real:
    return P0(l, i - i0, j - j0, k - k0, a - a0, b - b0, e - e0) if a0 <= a and b0 <= b and e0 <= e and i0 <= i and j0 <= j and k0 <= k else 0
c62 = real(-6*ka)
c63 = real(6*ka)
c64 = real(-2*ka)
c65 = real(12*ka)
c66 = real(-12*ka)
c67 = real(4*ka)
c68 = real(-4*ka - 2*mu)
c69 = real(2*ga + 20*ka + 6*mu + 2)
c70 = real(-4*ga - 28*ka - 6*mu - 6)
c71 = real(2*ga + 12*ka + 2*mu + 6)
c72 = real(-2)
c73 = real(2*ka + 2*mu)
c74 = real(-2*ga - 14*ka - 4*mu - 2)
c75 = real(2*ga + 12*ka + 2*mu + 4)
c76 = real(-2*ga - 12*ka)
c77 = real(4*ga + 24*ka)
c78 = real(2*ga + 12*ka)
c79 = real(-4)
c80 = real(12)
c81 = real(-12)
c82 = real(4)
c83 = real(-8)
def X0P0(l: Nat, i: Nat, j: Nat, k: Nat, a: Nat, b: Nat, e: Nat) -> Real:
    return (0
        + c26 * sP0(l, i, j, k, a, b, e, 5, 2, 4, 0, 0, 0)
        + c62 * sP0(l, i, j, k, a, b, e, 5, 2, 3, 0, 0, 0)
        + c63 * sP0(l, i, j, k, a, b, e, 5, 2, 2, 0, 0, 0)
        + c64 * sP0(l, i, j, k, a, b, e, 5, 2, 1, 0, 0, 0)
        + c31 * sP0(l, i, j, k, a, b, e, 5, 1, 4, 0, 0, 0)
        + c65 * sP0(l, i, j, k, a, b, e, 5, 1, 3, 0, 0, 0)
        … (28 more lines like those above)
        + c83 * sP0(l, i, j, k, a, b, e, 1, 0, 2, 0, 0, 0)
        + c82 * sP0(l, i, j, k, a, b, e, 1, 0, 1, 0, 0, 0))
# Left out here: 67 repetitive lines, which define sP00, X0P00, sP01, X0P01, sP02, X0P02, sP1.

c103 = real(10*ka - 2*nu - 2)
c104 = real(-18*ka + 6*nu + 6)
c105 = real(8*ka - 6*nu - 6)
c106 = real(2*nu + 2)
c107 = real(-22*ka + 8*nu + 8)
c108 = real(-2*ga + 34*ka - 22*nu - 26)
c109 = real(4*ga - 10*ka + 20*nu + 28)
c110 = real(-2*ga - 2*ka - 6*nu - 10)
c111 = real(26*ka + 2*mu - 12*nu - 12)
c112 = real(4*ga - 38*ka - 6*mu + 30*nu + 38)
c113 = real(-6*ga + 14*ka + 6*mu - 24*nu - 36)
c114 = real(2*ga - 2*ka - 2*mu + 6*nu + 6)
c115 = real(-16*ka - 4*mu + 8*nu + 8)
c116 = real(-2*ga + 26*ka + 10*mu - 18*nu - 22)
c117 = real(2*ga - 14*ka - 8*mu + 12*nu + 16)
c118 = real(4*ka + 2*mu - 2*nu + 2)
# Left out here: 110 repetitive lines, which define X0P1, sP11, X0P11, sP12, X0P12, sP2.

c135 = real(-4*ka - 2*mu - 2)
c136 = real(2*ga + 12*ka + 8*mu + 12)
c137 = real(-6*ga - 16*ka - 12*mu - 28)
c138 = real(6*ga + 12*ka + 8*mu + 32)
c139 = real(-2*ga - 4*ka - 2*mu - 18)
c140 = real(2*ka + 2*mu + 2)
# Left out here: 114 repetitive lines, which define X0P2, sP22, X0P22, sP3, X0P3, sP4, X0P4, sP5, X0P5.

def X0v(l: Nat, i: Nat, j: Nat, k: Nat, a: Nat, b: Nat, e: Nat) -> Real:
    return X0P(l, i, j, k, a, b, e) + X0P0(l, i, j, k, a, b, e) + X0P00(l, i, j, k, a, b, e) + X0P01(l, i, j, k, a, b, e) + X0P02(l, i, j, k, a, b, e) + X0P1(l, i, j, k, a, b, e) + X0P11(l, i, j, k, a, b, e) + X0P12(l, i, j, k, a, b, e) + X0P2(l, i, j, k, a, b, e) + X0P22(l, i, j, k, a, b, e) + X0P3(l, i, j, k, a, b, e) + X0P4(l, i, j, k, a, b, e) + X0P5(l, i, j, k, a, b, e) if i < dp + 8 and j < dy + 7 and k < ds + 7 and a < da + 2 and b < da + 2 and e < da + 2 and i + j + k < dr + 18 and a + b + e < dt + 2 else 0
@table(2, slots(dt + 2), dp + 8, dy + 7, ds + 7)
def X0t(l: Nat, t: Nat, i: Nat, j: Nat, k: Nat) -> Real:
    return X0v(l, i, j, k, unslot(t, 0), unslot(t, 1), unslot(t, 2))
def X0(l: Nat, i: Nat, j: Nat, k: Nat, a: Nat, b: Nat, e: Nat) -> Real:
    return X0t(l, slot(a, b, e), i, j, k) if i < dp + 8 and j < dy + 7 and k < ds + 7 and a < da + 2 and b < da + 2 and e < da + 2 and i + j + k < dr + 18 and a + b + e < dt + 2 else 0
c146 = real(-2*cc)
c147 = real(4*cc)
# Left out here: 89 repetitive lines, which define X1P, sP03, X1P03, sP13, X1P13, sP23, X1P23.

c150 = real(-2*ga - 20*ka - 6*mu)
c151 = real(2*ga + 20*ka + 6*mu)
# Left out here: 200 repetitive lines, which define X1P3, sP33, X1P33, X1v, X1t, X1, X2P, sP04, X2P04, sP14, X2P14.

c166 = real(-8*ka + 2*nu)
c167 = real(8*ka - 2*nu)
c168 = real(4*ka - 4*nu)
c169 = real(-4*ka + 4*nu)
c170 = real(8*ka + 2*nu)
c171 = real(-8*ka - 2*nu)
c172 = real(12*ka - 6*nu)
c173 = real(-12*ka + 6*nu)
c174 = real(2*ga + 4*ka + 12*nu)
c175 = real(-2*ga - 4*ka - 12*nu)
# Left out here: 302 repetitive lines, which define X2P4, sP44, X2P44, X2v, X2t, X2, X3P, sP05, X3P05, sP15, X3P15, sP25 and more.

c212 = real(18*ka + 2*mu - 6*nu)
c213 = real(-18*ka - 2*mu + 6*nu)
c214 = real(-22*ka - 6*mu + 12*nu + 2)
c215 = real(22*ka + 6*mu - 12*nu - 2)
c216 = real(2*ga + 6*ka + 6*mu - 6*nu - 6)
c217 = real(-2*ga - 6*ka - 6*mu + 6*nu + 6)
c218 = real(-2*ga - 2*ka - 2*mu + 6)
c219 = real(2*ga + 2*ka + 2*mu - 6)
# Left out here: 139 repetitive lines, which define X3P5, sP55, X3P55, X3v, X3t, X3, sP45.

def Y1P45(l: Nat, i: Nat, j: Nat, k: Nat, a: Nat, b: Nat, e: Nat) -> Real:
    return (0
        + c87 * sP45(l, i, j, k, a, b, e, 3, 3, 3, 2, 0, 0)
        + c84 * sP45(l, i, j, k, a, b, e, 3, 3, 3, 1, 0, 0)
        + c88 * sP45(l, i, j, k, a, b, e, 3, 3, 3, 0, 2, 1)
        + c84 * sP45(l, i, j, k, a, b, e, 3, 3, 3, 0, 2, 0)
        + c72 * sP45(l, i, j, k, a, b, e, 3, 3, 3, 0, 1, 1)
        + c87 * sP45(l, i, j, k, a, b, e, 3, 3, 3, 0, 1, 0)
        … (50 more lines like those above)
        + c87 * sP45(l, i, j, k, a, b, e, 2, 0, 3, 0, 1, 0)
        + c87 * sP45(l, i, j, k, a, b, e, 2, 0, 3, 0, 0, 2))
def Y1v(l: Nat, i: Nat, j: Nat, k: Nat, a: Nat, b: Nat, e: Nat) -> Real:
    return Y1P45(l, i, j, k, a, b, e) if i < dp + 5 and j < dy + 5 and k < ds + 5 and a < da + 4 and b < da + 3 and e < da + 3 and i + j + k < dr + 11 and a + b + e < dt + 3 else 0
@table(2, slots(dt + 3), dp + 5, dy + 5, ds + 5)
def Y1t(l: Nat, t: Nat, i: Nat, j: Nat, k: Nat) -> Real:
    return Y1v(l, i, j, k, unslot(t, 0), unslot(t, 1), unslot(t, 2))
def Y1(l: Nat, i: Nat, j: Nat, k: Nat, a: Nat, b: Nat, e: Nat) -> Real:
    return Y1t(l, slot(a, b, e), i, j, k) if i < dp + 5 and j < dy + 5 and k < ds + 5 and a < da + 4 and b < da + 3 and e < da + 3 and i + j + k < dr + 11 and a + b + e < dt + 3 else 0
def sP35(l: Nat, i: Nat, j: Nat, k: Nat, a: Nat, b: Nat, e: Nat, i0: Nat, j0: Nat, k0: Nat, a0: Nat, b0: Nat, e0: Nat) -> Real:
    return P35(l, i - i0, j - j0, k - k0, a - a0, b - b0, e - e0) if a0 <= a and b0 <= b and e0 <= e and i0 <= i and j0 <= j and k0 <= k else 0
def Y2P35(l: Nat, i: Nat, j: Nat, k: Nat, a: Nat, b: Nat, e: Nat) -> Real:
    return (0
        + c79 * sP35(l, i, j, k, a, b, e, 3, 2, 2, 2, 0, 2)
        + c88 * sP35(l, i, j, k, a, b, e, 3, 2, 2, 2, 0, 1)
        + c87 * sP35(l, i, j, k, a, b, e, 3, 2, 2, 2, 0, 0)
        + c82 * sP35(l, i, j, k, a, b, e, 3, 2, 2, 1, 0, 2)
        + c72 * sP35(l, i, j, k, a, b, e, 3, 2, 2, 1, 0, 1)
        + c84 * sP35(l, i, j, k, a, b, e, 3, 2, 2, 1, 0, 0)
        … (60 more lines like those above)
        + c84 * sP35(l, i, j, k, a, b, e, 2, 0, 2, 0, 1, 0)
        + c87 * sP35(l, i, j, k, a, b, e, 2, 0, 2, 0, 0, 2))
def Y2v(l: Nat, i: Nat, j: Nat, k: Nat, a: Nat, b: Nat, e: Nat) -> Real:
    return Y2P35(l, i, j, k, a, b, e) if i < dp + 5 and j < dy + 4 and k < ds + 4 and a < da + 3 and b < da + 4 and e < da + 3 and i + j + k < dr + 9 and a + b + e < dt + 4 else 0
@table(2, slots(dt + 4), dp + 5, dy + 4, ds + 4)
def Y2t(l: Nat, t: Nat, i: Nat, j: Nat, k: Nat) -> Real:
    return Y2v(l, i, j, k, unslot(t, 0), unslot(t, 1), unslot(t, 2))
def Y2(l: Nat, i: Nat, j: Nat, k: Nat, a: Nat, b: Nat, e: Nat) -> Real:
    return Y2t(l, slot(a, b, e), i, j, k) if i < dp + 5 and j < dy + 4 and k < ds + 4 and a < da + 3 and b < da + 4 and e < da + 3 and i + j + k < dr + 9 and a + b + e < dt + 4 else 0
def sP34(l: Nat, i: Nat, j: Nat, k: Nat, a: Nat, b: Nat, e: Nat, i0: Nat, j0: Nat, k0: Nat, a0: Nat, b0: Nat, e0: Nat) -> Real:
    return P34(l, i - i0, j - j0, k - k0, a - a0, b - b0, e - e0) if a0 <= a and b0 <= b and e0 <= e and i0 <= i and j0 <= j and k0 <= k else 0
def Y3P34(l: Nat, i: Nat, j: Nat, k: Nat, a: Nat, b: Nat, e: Nat) -> Real:
    return (0
        + c72 * sP34(l, i, j, k, a, b, e, 1, 2, 2, 2, 1, 0)
        + c87 * sP34(l, i, j, k, a, b, e, 1, 2, 2, 2, 0, 0)
        + c72 * sP34(l, i, j, k, a, b, e, 1, 2, 2, 1, 2, 0)
        + c82 * sP34(l, i, j, k, a, b, e, 1, 2, 2, 1, 1, 0)
        + c84 * sP34(l, i, j, k, a, b, e, 1, 2, 2, 1, 0, 0)
        + c87 * sP34(l, i, j, k, a, b, e, 1, 2, 2, 0, 2, 0)
        … (57 more lines like those above)
        + c87 * sP34(l, i, j, k, a, b, e, 0, 0, 2, 0, 1, 0)
        + c84 * sP34(l, i, j, k, a, b, e, 0, 0, 2, 0, 0, 2))
def Y3v(l: Nat, i: Nat, j: Nat, k: Nat, a: Nat, b: Nat, e: Nat) -> Real:
    return Y3P34(l, i, j, k, a, b, e) if i < dp + 3 and j < dy + 4 and k < ds + 4 and a < da + 3 and b < da + 3 and e < da + 4 and i + j + k < dr + 7 and a + b + e < dt + 3 else 0
@table(2, slots(dt + 3), dp + 3, dy + 4, ds + 4)
def Y3t(l: Nat, t: Nat, i: Nat, j: Nat, k: Nat) -> Real:
    return Y3v(l, i, j, k, unslot(t, 0), unslot(t, 1), unslot(t, 2))
def Y3(l: Nat, i: Nat, j: Nat, k: Nat, a: Nat, b: Nat, e: Nat) -> Real:
    return Y3t(l, slot(a, b, e), i, j, k) if i < dp + 3 and j < dy + 4 and k < ds + 4 and a < da + 3 and b < da + 3 and e < da + 4 and i + j + k < dr + 7 and a + b + e < dt + 3 else 0
c235 = real(-24*ka - 4*mu)
c236 = real(12*ka + 2*mu)
c237 = real(24*ka + 4*mu)
c238 = real(8*ka + 2*mu)
c239 = real(-12*ka - 2*mu)
c240 = real(-4*ka - mu)
c241 = real(-8*ka - 2*mu)
c242 = real(4*ka + mu)
c243 = real(24*ka + 8*mu)
c244 = real(-12*ka - 4*mu)
c245 = real(-24*ka - 8*mu)
c246 = real(12*ka + 4*mu)
c247 = real(2*ka + mu)
c248 = real(-2*ka - mu)
c249 = real(-8*ka - 4*mu)
c250 = real(8*ka + 4*mu)
c251 = real(20*ka + 4*mu)
c252 = real(-6*ka - 2*mu)
c253 = real(-16*ka - 6*mu)
def F1P(l: Nat, i: Nat, j: Nat, k: Nat, a: Nat, b: Nat, e: Nat) -> Real:
    return (0
        + c95 * sP(l, i, j, k, a, b, e, 1, 3, 4, 0, 1, 1)
        + c31 * sP(l, i, j, k, a, b, e, 1, 3, 4, 0, 0, 1)
        + c102 * sP(l, i, j, k, a, b, e, 1, 3, 3, 0, 1, 1)
        + c31 * sP(l, i, j, k, a, b, e, 1, 3, 3, 0, 1, 0)
        + c67 * sP(l, i, j, k, a, b, e, 1, 3, 3, 0, 0, 1)
        + c26 * sP(l, i, j, k, a, b, e, 1, 3, 3, 0, 0, 0)
        … (39 more lines like those above)
        + c68 * sP(l, i, j, k, a, b, e, 0, 0, 4, 0, 0, 1)
        + c149 * sP(l, i, j, k, a, b, e, 0, 0, 3, 0, 0, 1))
def F1P0(l: Nat, i: Nat, j: Nat, k: Nat, a: Nat, b: Nat, e: Nat) -> Real:
    return (0
        + c83 * sP0(l, i, j, k, a, b, e, 1, 2, 3, 0, 1, 1)
        + c82 * sP0(l, i, j, k, a, b, e, 1, 2, 3, 0, 0, 1)
        + c92 * sP0(l, i, j, k, a, b, e, 1, 2, 2, 0, 1, 1)
        + c82 * sP0(l, i, j, k, a, b, e, 1, 2, 2, 0, 1, 0)
        + c79 * sP0(l, i, j, k, a, b, e, 1, 2, 2, 0, 0, 1)
        + c72 * sP0(l, i, j, k, a, b, e, 1, 2, 2, 0, 0, 0)
        … (25 more lines like those above)
        + c79 * sP0(l, i, j, k, a, b, e, 0, 0, 3, 0, 0, 1)
        + c82 * sP0(l, i, j, k, a, b, e, 0, 0, 2, 0, 0, 1))
def F1P1(l: Nat, i: Nat, j: Nat, k: Nat, a: Nat, b: Nat, e: Nat) -> Real:
    return (0
        + c82 * sP1(l, i, j, k, a, b, e, 1, 3, 4, 0, 1, 1)
        + c72 * sP1(l, i, j, k, a, b, e, 1, 3, 4, 0, 0, 1)
        + c79 * sP1(l, i, j, k, a, b, e, 1, 3, 3, 0, 1, 1)
        + c72 * sP1(l, i, j, k, a, b, e, 1, 3, 3, 0, 1, 0)
        + c88 * sP1(l, i, j, k, a, b, e, 1, 3, 3, 0, 0, 1)
        + c87 * sP1(l, i, j, k, a, b, e, 1, 3, 3, 0, 0, 0)
        … (39 more lines like those above)
        + c72 * sP1(l, i, j, k, a, b, e, 0, 0, 4, 0, 0, 1)
        + c88 * sP1(l, i, j, k, a, b, e, 0, 0, 3, 0, 0, 1))
def F1P2(l: Nat, i: Nat, j: Nat, k: Nat, a: Nat, b: Nat, e: Nat) -> Real:
    return (0
        + c79 * sP2(l, i, j, k, a, b, e, 1, 2, 5, 0, 1, 1)
        + c88 * sP2(l, i, j, k, a, b, e, 1, 2, 5, 0, 0, 1)
        + c92 * sP2(l, i, j, k, a, b, e, 1, 2, 4, 0, 1, 1)
        + c88 * sP2(l, i, j, k, a, b, e, 1, 2, 4, 0, 1, 0)
        + c79 * sP2(l, i, j, k, a, b, e, 1, 2, 4, 0, 0, 1)
        + c84 * sP2(l, i, j, k, a, b, e, 1, 2, 4, 0, 0, 0)
        … (40 more lines like those above)
        + c82 * sP2(l, i, j, k, a, b, e, 0, 0, 4, 0, 0, 1)
        + c72 * sP2(l, i, j, k, a, b, e, 0, 0, 3, 0, 0, 1))
def F1P3(l: Nat, i: Nat, j: Nat, k: Nat, a: Nat, b: Nat, e: Nat) -> Real:
    return (0
        + c82 * sP3(l, i, j, k, a, b, e, 1, 2, 3, 1, 1, 1)
        + c72 * sP3(l, i, j, k, a, b, e, 1, 2, 3, 1, 0, 1)
        + c79 * sP3(l, i, j, k, a, b, e, 1, 2, 3, 0, 1, 1)
        + c88 * sP3(l, i, j, k, a, b, e, 1, 2, 3, 0, 0, 1)
        + c79 * sP3(l, i, j, k, a, b, e, 1, 2, 2, 1, 1, 1)
        + c72 * sP3(l, i, j, k, a, b, e, 1, 2, 2, 1, 1, 0)
        … (58 more lines like those above)
        + c72 * sP3(l, i, j, k, a, b, e, 0, 0, 2, 1, 0, 1)
        + c88 * sP3(l, i, j, k, a, b, e, 0, 0, 2, 0, 0, 1))
def F1P4(l: Nat, i: Nat, j: Nat, k: Nat, a: Nat, b: Nat, e: Nat) -> Real:
    return (0
        + c88 * sP4(l, i, j, k, a, b, e, 0, 2, 3, 0, 2, 1)
        + c72 * sP4(l, i, j, k, a, b, e, 0, 2, 3, 0, 1, 1)
        + c72 * sP4(l, i, j, k, a, b, e, 0, 2, 2, 0, 2, 1)
        + c84 * sP4(l, i, j, k, a, b, e, 0, 2, 2, 0, 2, 0)
        + c88 * sP4(l, i, j, k, a, b, e, 0, 2, 2, 0, 1, 1)
        + c87 * sP4(l, i, j, k, a, b, e, 0, 2, 2, 0, 1, 0)
        … (12 more lines like those above)
        + c72 * sP4(l, i, j, k, a, b, e, 0, 0, 2, 0, 2, 1)
        + c88 * sP4(l, i, j, k, a, b, e, 0, 0, 2, 0, 1, 1))
def F1P5(l: Nat, i: Nat, j: Nat, k: Nat, a: Nat, b: Nat, e: Nat) -> Real:
    return (0
        + c72 * sP5(l, i, j, k, a, b, e, 1, 2, 3, 0, 1, 2)
        + c88 * sP5(l, i, j, k, a, b, e, 1, 2, 3, 0, 1, 1)
        + c87 * sP5(l, i, j, k, a, b, e, 1, 2, 3, 0, 0, 2)
        + c84 * sP5(l, i, j, k, a, b, e, 1, 2, 3, 0, 0, 1)
        + c88 * sP5(l, i, j, k, a, b, e, 1, 2, 2, 0, 1, 2)
        + c72 * sP5(l, i, j, k, a, b, e, 1, 2, 2, 0, 1, 1)
        … (32 more lines like those above)
        + c87 * sP5(l, i, j, k, a, b, e, 0, 0, 2, 0, 0, 2)
        + c84 * sP5(l, i, j, k, a, b, e, 0, 0, 2, 0, 0, 1))
def F1v(l: Nat, i: Nat, j: Nat, k: Nat, a: Nat, b: Nat, e: Nat) -> Real:
    return F1P(l, i, j, k, a, b, e) + F1P0(l, i, j, k, a, b, e) + F1P1(l, i, j, k, a, b, e) + F1P2(l, i, j, k, a, b, e) + F1P3(l, i, j, k, a, b, e) + F1P4(l, i, j, k, a, b, e) + F1P5(l, i, j, k, a, b, e) if i < dp + 3 and j < dy + 5 and k < ds + 6 and a < da + 2 and b < da + 3 and e < da + 3 and i + j + k < dr + 10 and a + b + e < dt + 4 else 0
@table(2, slots(dt + 4), dp + 3, dy + 5, ds + 6)
def F1t(l: Nat, t: Nat, i: Nat, j: Nat, k: Nat) -> Real:
    return F1v(l, i, j, k, unslot(t, 0), unslot(t, 1), unslot(t, 2))
def F1(l: Nat, i: Nat, j: Nat, k: Nat, a: Nat, b: Nat, e: Nat) -> Real:
    return F1t(l, slot(a, b, e), i, j, k) if i < dp + 3 and j < dy + 5 and k < ds + 6 and a < da + 2 and b < da + 3 and e < da + 3 and i + j + k < dr + 10 and a + b + e < dt + 4 else 0
c254 = real(8*ka + 4*mu - 4*nu)
c255 = real(4*ka + mu - nu)
c256 = real(-8*ka - 4*mu + 4*nu)
c257 = real(-4*ka - mu + nu)
c258 = real(2*ka + mu - nu)
c259 = real(-2*ka - mu + nu)
def F2P(l: Nat, i: Nat, j: Nat, k: Nat, a: Nat, b: Nat, e: Nat) -> Real:
    return (0
        + c95 * sP(l, i, j, k, a, b, e, 4, 0, 2, 1, 1, 0)
        + c31 * sP(l, i, j, k, a, b, e, 4, 0, 2, 1, 0, 0)
        + c31 * sP(l, i, j, k, a, b, e, 4, 0, 2, 0, 1, 0)
        + c26 * sP(l, i, j, k, a, b, e, 4, 0, 2, 0, 0, 0)
        + c102 * sP(l, i, j, k, a, b, e, 4, 0, 1, 1, 1, 0)
        + c67 * sP(l, i, j, k, a, b, e, 4, 0, 1, 1, 0, 0)
        … (22 more lines like those above)
        + c258 * sP(l, i, j, k, a, b, e, 0, 0, 2, 0, 0, 0)
        + c259 * sP(l, i, j, k, a, b, e, 0, 0, 1, 0, 0, 0))
def F2P0(l: Nat, i: Nat, j: Nat, k: Nat, a: Nat, b: Nat, e: Nat) -> Real:
    return (0
        + c82 * sP0(l, i, j, k, a, b, e, 3, 0, 1, 1, 1, 0)
        + c72 * sP0(l, i, j, k, a, b, e, 3, 0, 1, 1, 0, 0)
        + c72 * sP0(l, i, j, k, a, b, e, 3, 0, 1, 0, 1, 0)
        + c87 * sP0(l, i, j, k, a, b, e, 3, 0, 1, 0, 0, 0)
        + c79 * sP0(l, i, j, k, a, b, e, 3, 0, 0, 1, 1, 0)
        + c88 * sP0(l, i, j, k, a, b, e, 3, 0, 0, 1, 0, 0)
        + c88 * sP0(l, i, j, k, a, b, e, 3, 0, 0, 0, 1, 0)
        + c84 * sP0(l, i, j, k, a, b, e, 3, 0, 0, 0, 0, 0)
        + c88 * sP0(l, i, j, k, a, b, e, 2, 0, 1, 1, 0, 0)
        + c88 * sP0(l, i, j, k, a, b, e, 2, 0, 1, 0, 1, 0)
        + c72 * sP0(l, i, j, k, a, b, e, 2, 0, 1, 0, 0, 0)
        + c72 * sP0(l, i, j, k, a, b, e, 2, 0, 0, 1, 0, 0)
        + c72 * sP0(l, i, j, k, a, b, e, 2, 0, 0, 0, 1, 0)
        + c88 * sP0(l, i, j, k, a, b, e, 2, 0, 0, 0, 0, 0)
        + c87 * sP0(l, i, j, k, a, b, e, 1, 0, 1, 0, 0, 0)
        + c84 * sP0(l, i, j, k, a, b, e, 1, 0, 0, 0, 0, 0))
def F2P1(l: Nat, i: Nat, j: Nat, k: Nat, a: Nat, b: Nat, e: Nat) -> Real:
    return (0
        + c92 * sP1(l, i, j, k, a, b, e, 2, 0, 2, 1, 1, 0)
        + c79 * sP1(l, i, j, k, a, b, e, 2, 0, 2, 1, 0, 0)
        + c79 * sP1(l, i, j, k, a, b, e, 2, 0, 2, 0, 1, 0)
        + c88 * sP1(l, i, j, k, a, b, e, 2, 0, 2, 0, 0, 0)
        + c83 * sP1(l, i, j, k, a, b, e, 2, 0, 1, 1, 1, 0)
        + c82 * sP1(l, i, j, k, a, b, e, 2, 0, 1, 1, 0, 0)
        + c82 * sP1(l, i, j, k, a, b, e, 2, 0, 1, 0, 1, 0)
        + c72 * sP1(l, i, j, k, a, b, e, 2, 0, 1, 0, 0, 0)
        + c82 * sP1(l, i, j, k, a, b, e, 1, 0, 2, 1, 0, 0)
        + c82 * sP1(l, i, j, k, a, b, e, 1, 0, 2, 0, 1, 0)
        + c79 * sP1(l, i, j, k, a, b, e, 1, 0, 2, 0, 0, 0)
        + c79 * sP1(l, i, j, k, a, b, e, 1, 0, 1, 1, 0, 0)
        + c79 * sP1(l, i, j, k, a, b, e, 1, 0, 1, 0, 1, 0)
        + c82 * sP1(l, i, j, k, a, b, e, 1, 0, 1, 0, 0, 0)
        + c88 * sP1(l, i, j, k, a, b, e, 0, 0, 2, 0, 0, 0)
        + c72 * sP1(l, i, j, k, a, b, e, 0, 0, 1, 0, 0, 0))
def F2P2(l: Nat, i: Nat, j: Nat, k: Nat, a: Nat, b: Nat, e: Nat) -> Real:
    return (0
        + c82 * sP2(l, i, j, k, a, b, e, 2, 0, 3, 1, 1, 0)
        + c72 * sP2(l, i, j, k, a, b, e, 2, 0, 3, 1, 0, 0)
        + c72 * sP2(l, i, j, k, a, b, e, 2, 0, 3, 0, 1, 0)
        + c87 * sP2(l, i, j, k, a, b, e, 2, 0, 3, 0, 0, 0)
        + c83 * sP2(l, i, j, k, a, b, e, 2, 0, 2, 1, 1, 0)
        + c82 * sP2(l, i, j, k, a, b, e, 2, 0, 2, 1, 0, 0)
        … (16 more lines like those above)
        + c72 * sP2(l, i, j, k, a, b, e, 0, 0, 2, 0, 0, 0)
        + c87 * sP2(l, i, j, k, a, b, e, 0, 0, 1, 0, 0, 0))
def F2P3(l: Nat, i: Nat, j: Nat, k: Nat, a: Nat, b: Nat, e: Nat) -> Real:
    return (0
        + c72 * sP3(l, i, j, k, a, b, e, 2, 0, 1, 2, 1, 0)
        + c87 * sP3(l, i, j, k, a, b, e, 2, 0, 1, 2, 0, 0)
        + c88 * sP3(l, i, j, k, a, b, e, 2, 0, 1, 1, 1, 0)
        + c84 * sP3(l, i, j, k, a, b, e, 2, 0, 1, 1, 0, 0)
        + c88 * sP3(l, i, j, k, a, b, e, 2, 0, 0, 2, 1, 0)
        + c84 * sP3(l, i, j, k, a, b, e, 2, 0, 0, 2, 0, 0)
        + c72 * sP3(l, i, j, k, a, b, e, 2, 0, 0, 1, 1, 0)
        + c87 * sP3(l, i, j, k, a, b, e, 2, 0, 0, 1, 0, 0)
        + c84 * sP3(l, i, j, k, a, b, e, 1, 0, 1, 2, 0, 0)
        + c87 * sP3(l, i, j, k, a, b, e, 1, 0, 1, 1, 0, 0)
        + c87 * sP3(l, i, j, k, a, b, e, 1, 0, 0, 2, 0, 0)
        + c84 * sP3(l, i, j, k, a, b, e, 1, 0, 0, 1, 0, 0))
def F2P4(l: Nat, i: Nat, j: Nat, k: Nat, a: Nat, b: Nat, e: Nat) -> Real:
    return (0
        + c88 * sP4(l, i, j, k, a, b, e, 2, 0, 1, 1, 2, 0)
        + c72 * sP4(l, i, j, k, a, b, e, 2, 0, 1, 1, 1, 0)
        + c84 * sP4(l, i, j, k, a, b, e, 2, 0, 1, 0, 2, 0)
        + c87 * sP4(l, i, j, k, a, b, e, 2, 0, 1, 0, 1, 0)
        + c72 * sP4(l, i, j, k, a, b, e, 2, 0, 0, 1, 2, 0)
        + c88 * sP4(l, i, j, k, a, b, e, 2, 0, 0, 1, 1, 0)
        + c87 * sP4(l, i, j, k, a, b, e, 2, 0, 0, 0, 2, 0)
        + c84 * sP4(l, i, j, k, a, b, e, 2, 0, 0, 0, 1, 0)
        + c87 * sP4(l, i, j, k, a, b, e, 1, 0, 1, 0, 2, 0)
        + c84 * sP4(l, i, j, k, a, b, e, 1, 0, 1, 0, 1, 0)
        + c84 * sP4(l, i, j, k, a, b, e, 1, 0, 0, 0, 2, 0)
        + c87 * sP4(l, i, j, k, a, b, e, 1, 0, 0, 0, 1, 0))
def F2P5(l: Nat, i: Nat, j: Nat, k: Nat, a: Nat, b: Nat, e: Nat) -> Real:
    return (0
        + c82 * sP5(l, i, j, k, a, b, e, 2, 0, 1, 1, 1, 1)
        + c79 * sP5(l, i, j, k, a, b, e, 2, 0, 1, 1, 1, 0)
        + c72 * sP5(l, i, j, k, a, b, e, 2, 0, 1, 1, 0, 1)
        + c88 * sP5(l, i, j, k, a, b, e, 2, 0, 1, 1, 0, 0)
        + c72 * sP5(l, i, j, k, a, b, e, 2, 0, 1, 0, 1, 1)
        + c88 * sP5(l, i, j, k, a, b, e, 2, 0, 1, 0, 1, 0)
        … (24 more lines like those above)
        + c84 * sP5(l, i, j, k, a, b, e, 0, 0, 0, 0, 0, 1)
        + c87 * sP5(l, i, j, k, a, b, e, 0, 0, 0, 0, 0, 0))
def F2v(l: Nat, i: Nat, j: Nat, k: Nat, a: Nat, b: Nat, e: Nat) -> Real:
    return F2P(l, i, j, k, a, b, e) + F2P0(l, i, j, k, a, b, e) + F2P1(l, i, j, k, a, b, e) + F2P2(l, i, j, k, a, b, e) + F2P3(l, i, j, k, a, b, e) + F2P4(l, i, j, k, a, b, e) + F2P5(l, i, j, k, a, b, e) if i < dp + 6 and j < dy + 2 and k < ds + 4 and a < da + 3 and b < da + 3 and e < da + 2 and i + j + k < dr + 8 and a + b + e < dt + 4 else 0
@table(2, slots(dt + 4), dp + 6, 1, ds + 4)
def F2t(l: Nat, t: Nat, i: Nat, j: Nat, k: Nat) -> Real:
    return F2v(l, i, j, k, unslot(t, 0), unslot(t, 1), unslot(t, 2))
def F2(l: Nat, i: Nat, j: Nat, k: Nat, a: Nat, b: Nat, e: Nat) -> Real:
    return F2t(l, slot(a, b, e), i, j, k) if i < dp + 6 and j < dy + 2 and k < ds + 4 and a < da + 3 and b < da + 3 and e < da + 2 and i + j + k < dr + 8 and a + b + e < dt + 4 else 0
def sX0(l: Nat, i: Nat, j: Nat, k: Nat, a: Nat, b: Nat, e: Nat, i0: Nat, j0: Nat, k0: Nat, a0: Nat, b0: Nat, e0: Nat) -> Real:
    return X0(l, i - i0, j - j0, k - k0, a - a0, b - b0, e - e0) if a0 <= a and b0 <= b and e0 <= e and i0 <= i and j0 <= j and k0 <= k else 0
def QX0(l: Nat, i: Nat, j: Nat, k: Nat, a: Nat, b: Nat, e: Nat) -> Real:
    return (0
        + c83 * sX0(l, i, j, k, a, b, e, 2, 2, 2, 1, 1, 1)
        + c82 * sX0(l, i, j, k, a, b, e, 2, 2, 2, 1, 0, 1)
        + c82 * sX0(l, i, j, k, a, b, e, 2, 2, 2, 0, 1, 1)
        + c72 * sX0(l, i, j, k, a, b, e, 2, 2, 2, 0, 0, 1)
        + c82 * sX0(l, i, j, k, a, b, e, 2, 2, 1, 1, 1, 0)
        + c72 * sX0(l, i, j, k, a, b, e, 2, 2, 1, 1, 0, 0)
        … (41 more lines like those above)
        + c84 * sX0(l, i, j, k, a, b, e, 0, 1, 1, 0, 0, 0)
        + c72 * sX0(l, i, j, k, a, b, e, 0, 0, 2, 0, 0, 1))
# Left out here: 58 repetitive lines, which define sX1, QX1, sX2, QX2, sX3, QX3.

def sY1(l: Nat, i: Nat, j: Nat, k: Nat, a: Nat, b: Nat, e: Nat, i0: Nat, j0: Nat, k0: Nat, a0: Nat, b0: Nat, e0: Nat) -> Real:
    return Y1(l, i - i0, j - j0, k - k0, a - a0, b - b0, e - e0) if a0 <= a and b0 <= b and e0 <= e and i0 <= i and j0 <= j and k0 <= k else 0
def QY1(l: Nat, i: Nat, j: Nat, k: Nat, a: Nat, b: Nat, e: Nat) -> Real:
    return (0
        + c72 * sY1(l, i, j, k, a, b, e, 1, 0, 2, 1, 0, 0)
        + c87 * sY1(l, i, j, k, a, b, e, 1, 0, 2, 0, 0, 0)
        + c82 * sY1(l, i, j, k, a, b, e, 1, 0, 1, 1, 0, 0)
        + c72 * sY1(l, i, j, k, a, b, e, 1, 0, 1, 0, 0, 0)
        + c72 * sY1(l, i, j, k, a, b, e, 1, 0, 0, 1, 0, 0)
        + c87 * sY1(l, i, j, k, a, b, e, 1, 0, 0, 0, 0, 0)
        + c84 * sY1(l, i, j, k, a, b, e, 0, 0, 2, 0, 0, 0)
        + c88 * sY1(l, i, j, k, a, b, e, 0, 0, 1, 0, 0, 0)
        + c84 * sY1(l, i, j, k, a, b, e, 0, 0, 0, 0, 0, 0))
def sY2(l: Nat, i: Nat, j: Nat, k: Nat, a: Nat, b: Nat, e: Nat, i0: Nat, j0: Nat, k0: Nat, a0: Nat, b0: Nat, e0: Nat) -> Real:
    return Y2(l, i - i0, j - j0, k - k0, a - a0, b - b0, e - e0) if a0 <= a and b0 <= b and e0 <= e and i0 <= i and j0 <= j and k0 <= k else 0
def QY2(l: Nat, i: Nat, j: Nat, k: Nat, a: Nat, b: Nat, e: Nat) -> Real:
    return (0
        + c88 * sY2(l, i, j, k, a, b, e, 1, 1, 3, 0, 1, 0)
        + c84 * sY2(l, i, j, k, a, b, e, 1, 1, 3, 0, 0, 0)
        + c79 * sY2(l, i, j, k, a, b, e, 1, 1, 2, 0, 1, 0)
        + c88 * sY2(l, i, j, k, a, b, e, 1, 1, 2, 0, 0, 0)
        + c88 * sY2(l, i, j, k, a, b, e, 1, 1, 1, 0, 1, 0)
        + c84 * sY2(l, i, j, k, a, b, e, 1, 1, 1, 0, 0, 0)
        + c72 * sY2(l, i, j, k, a, b, e, 1, 0, 3, 0, 1, 0)
        + c87 * sY2(l, i, j, k, a, b, e, 1, 0, 3, 0, 0, 0)
        + c82 * sY2(l, i, j, k, a, b, e, 1, 0, 2, 0, 1, 0)
        + c72 * sY2(l, i, j, k, a, b, e, 1, 0, 2, 0, 0, 0)
        + c72 * sY2(l, i, j, k, a, b, e, 1, 0, 1, 0, 1, 0)
        + c87 * sY2(l, i, j, k, a, b, e, 1, 0, 1, 0, 0, 0)
        + c87 * sY2(l, i, j, k, a, b, e, 0, 1, 3, 0, 0, 0)
        + c86 * sY2(l, i, j, k, a, b, e, 0, 1, 2, 0, 0, 0)
        + c85 * sY2(l, i, j, k, a, b, e, 0, 1, 1, 0, 0, 0)
        + c84 * sY2(l, i, j, k, a, b, e, 0, 1, 0, 0, 0, 0)
        + c84 * sY2(l, i, j, k, a, b, e, 0, 0, 3, 0, 0, 0)
        + c88 * sY2(l, i, j, k, a, b, e, 0, 0, 2, 0, 0, 0)
        + c84 * sY2(l, i, j, k, a, b, e, 0, 0, 1, 0, 0, 0))
def sY3(l: Nat, i: Nat, j: Nat, k: Nat, a: Nat, b: Nat, e: Nat, i0: Nat, j0: Nat, k0: Nat, a0: Nat, b0: Nat, e0: Nat) -> Real:
    return Y3(l, i - i0, j - j0, k - k0, a - a0, b - b0, e - e0) if a0 <= a and b0 <= b and e0 <= e and i0 <= i and j0 <= j and k0 <= k else 0
def QY3(l: Nat, i: Nat, j: Nat, k: Nat, a: Nat, b: Nat, e: Nat) -> Real:
    return (0
        + c88 * sY3(l, i, j, k, a, b, e, 0, 1, 3, 0, 0, 1)
        + c79 * sY3(l, i, j, k, a, b, e, 0, 1, 2, 0, 0, 1)
        + c84 * sY3(l, i, j, k, a, b, e, 0, 1, 2, 0, 0, 0)
        + c88 * sY3(l, i, j, k, a, b, e, 0, 1, 1, 0, 0, 1)
        + c88 * sY3(l, i, j, k, a, b, e, 0, 1, 1, 0, 0, 0)
        + c84 * sY3(l, i, j, k, a, b, e, 0, 1, 0, 0, 0, 0)
        + c72 * sY3(l, i, j, k, a, b, e, 0, 0, 3, 0, 0, 1)
        + c82 * sY3(l, i, j, k, a, b, e, 0, 0, 2, 0, 0, 1)
        + c72 * sY3(l, i, j, k, a, b, e, 0, 0, 1, 0, 0, 1))
def Qv(l: Nat, i: Nat, j: Nat, k: Nat, a: Nat, b: Nat, e: Nat) -> Real:
    return QX0(l, i, j, k, a, b, e) + QX1(l, i, j, k, a, b, e) + QX2(l, i, j, k, a, b, e) + QX3(l, i, j, k, a, b, e) + QY1(l, i, j, k, a, b, e) + QY2(l, i, j, k, a, b, e) + QY3(l, i, j, k, a, b, e) if i < dp + 10 and j < dy + 9 and k < ds + 9 and a < da + 5 and b < da + 5 and e < da + 5 and i + j + k < dr + 24 and a + b + e < dt + 5 else 0
@table(2, slots(dt + 5), dp + 10, dy + 9, ds + 9)
def Qt(l: Nat, t: Nat, i: Nat, j: Nat, k: Nat) -> Real:
    return Qv(l, i, j, k, unslot(t, 0), unslot(t, 1), unslot(t, 2))
def Q(l: Nat, i: Nat, j: Nat, k: Nat, a: Nat, b: Nat, e: Nat) -> Real:
    return Qt(l, slot(a, b, e), i, j, k) if i < dp + 10 and j < dy + 9 and k < ds + 9 and a < da + 5 and b < da + 5 and e < da + 5 and i + j + k < dr + 24 and a + b + e < dt + 5 else 0

# Knot sequences m: 0-2 are fine in p, y, s; 3-5 are coarse; 6 is p = 1; 7 is y = 0; 8 is for the angles, in the Bernstein basis.
def knot(m: Nat, i: Nat) -> Real: ...
def rows(m: Nat) -> Nat: ...
def deg(m: Nat) -> Nat:
    return da + 2 if m == 8 else dp + 9 if m % 3 == 0 else dy + 8 if m % 3 == 1 else ds + 8
def theta(m: Nat) -> Real:
    return real(1) if m == 8 else real(0)
@table(9, size(6), size(7), size(7))
def el(m: Nat, j: Nat, r: Nat, k: Nat) -> Real:
    return (real(1) if k == 0 else real(0)) if r == 0 else (1 - theta(m) * knot(m, j + (r - 1))) * el(m, j, r - 1, k) + (0 if k == 0 else knot(m, j + (r - 1)) * el(m, j, r - 1, k - 1))
def blossom(m: Nat, j: Nat, k: Nat) -> Real:
    return el(m, j, deg(m), k) * (deg(m) * (deg(m) - 1)) / choose(deg(m), k)
def lo(m: Nat, j: Nat) -> Nat: ...
def span(m: Nat, j: Nat) -> Nat: ...
@table(9, size(6), size(7))
def M(m: Nat, j: Nat, t: Nat) -> Real:
    return blossom(m, j, lo(m, j) + t) if t < span(m, j) else 0
assert all((rows(m) == 1 or deg(m) < rows(m)) and all(knot(m, i) <= knot(m, i + 1) for i in range(rows(m) + deg(m)))
           and knot(m, deg(m) - 1) <= (real(1) if m == 6 else real(0)) and (real(0) if m == 7 else real(1)) <= knot(m, rows(m) - 1)
           and all(lo(m, j) + span(m, j) <= deg(m) + 1 and all((lo(m, j) <= k and k < lo(m, j) + span(m, j)) or blossom(m, j, k) == 0 for k in range(deg(m) + 1)) for j in range(rows(m)))
           for m in range(9))

na = da + 3
top = dt + 5
zero = real(0)
assert all((a < na and b < na and e < na) or all(Q(l, i, j, k, a, b, e) == 0 for l in range(2) for i in range(dp + 10) for j in range(dy + 9) for k in range(ds + 9))
           for a in range(da + 5) for b in range(da + 5) for e in range(da + 5))

@table(na, na)
def hom(i: Nat, k: Nat) -> Real:
    return choose(da + 2 - k, i - k)
def negative(x: Real) -> Nat:
    return 0 if zero < x or zero == x else 1

# The six polynomials that must be nonnegative: the residual, two fluxes, two jumps, and P less a small constant.
tiny = par(7)
assert 0 < tiny
def src(w: Nat, l: Nat, i: Nat, j: Nat, k: Nat, a: Nat, b: Nat, e: Nat) -> Real:
    return (Q(l, i, j, k, a, b, e) if w == 0
            else F1(l, i, j, k, a, b, e) + F1(l, i, j, k, a, e, b) if w == 1
            else F2(l, i, j, k, a, b, e) + F2(l, i, j, k, b, a, e) if w == 2
            else P(l, i, j, k, a, b, e) - P(l, i, j, k, a, e, b) if w == 3
            else P(l, i, j, k, a, b, e) - P(l, i, j, k, b, a, e) if w == 4
            else P(l, i, j, k, a, b, e) - (tiny if i + j + k + a + b + e == 0 else 0))

# The number of negative control values with the index jp in p.  The angles are refined only where their Bernstein coefficients fail.
def fails(w: Nat, mp: Nat, my: Nat, ms: Nat, jp: Nat) -> Nat:
    @table(2, na, na, na, min(dy + 9, rows(my)), ds + 9)
    def T0(l: Nat, a: Nat, b: Nat, e: Nat, j: Nat, k: Nat) -> Real:
        return sum(M(mp, jp, t) * src(w, l, lo(mp, jp) + t, j, k, a, b, e) for t in range(span(mp, jp))) if a + b + e < top else 0
    @table(na, na, na, min(dy + 9, rows(my)), ds + 9)
    def T1(a: Nat, b: Nat, e: Nat, j: Nat, k: Nat) -> Real:
        return T0(0, a, b, e, j, k) + T0(1, a, b, e, j, k)
    def fs(js: Nat) -> Nat:
        # The three cases are equal.  Near s = 1 the order of summation keeps the vanishing control values exact.
        @table(na, na, na, min(dy + 9, rows(my)))
        def T2(a: Nat, b: Nat, e: Nat, j: Nat) -> Real:
            return (sum(M(ms, js, t) * T1(a, b, e, j, lo(ms, js) + t) for t in range(span(ms, js))) if js + 3 < rows(ms)
                    else sum(M(mp, jp, r) * sum(M(ms, js, t) * src(w, l, lo(mp, jp) + r, j, lo(ms, js) + t, a, b, e) for t in range(span(ms, js))) for l in range(2) for r in range(span(mp, jp))) if js + 1 == rows(ms) and j == 0
                    else sum(M(ms, js, t) * T0(l, a, b, e, j, lo(ms, js) + t) for l in range(2) for t in range(span(ms, js)))) if a + b + e < top else 0
        def fy(jy: Nat) -> Nat:
            @table(na, na, na)
            def T3(a: Nat, b: Nat, e: Nat) -> Real:
                return sum(M(my, jy, t) * T2(a, b, e, lo(my, jy) + t) for t in range(span(my, jy))) if a + b + e < top else 0
            @table(na, na, na)
            def H1(a: Nat, b: Nat, e: Nat) -> Real:
                return sum(hom(e, t) * T3(a, b, t) for t in range(min(e + 1, top - (a + b))))
            @table(na, na, na)
            def H2(a: Nat, b: Nat, e: Nat) -> Real:
                return sum(hom(b, t) * H1(a, t, e) for t in range(b + 1))
            @table(na, na, na)
            def H3(a: Nat, b: Nat, e: Nat) -> Real:
                return sum(hom(a, t) * H2(t, b, e) for t in range(a + 1))
            def fa(ja: Nat) -> Nat:
                @table(na, na)
                def T4(b: Nat, e: Nat) -> Real:
                    return sum(M(8, ja, t) * H3(lo(8, ja) + t, b, e) for t in range(span(8, ja)))
                def fe(je: Nat) -> Nat:
                    @table(na)
                    def T5(b: Nat) -> Real:
                        return sum(M(8, je, t) * T4(b, lo(8, je) + t) for t in range(span(8, je)))
                    return 0 if sum(negative(T5(b)) for b in range(na)) == 0 else sum(negative(sum(M(8, jb, t) * T5(lo(8, jb) + t) for t in range(span(8, jb)))) for jb in range(rows(8)))
                return 0 if sum(negative(T4(b, e)) for b in range(na) for e in range(na)) == 0 else sum(fe(je) for je in range(rows(8)))
            return 0 if sum(negative(H3(a, b, e)) for a in range(na) for b in range(na) for e in range(na)) == 0 else sum(fa(ja) for ja in range(rows(8)))
        return sum(fy(jy) for jy in range(rows(my)))
    return sum(fs(js) for js in range(rows(ms)))

assert all(fails(3, 6, 4, 5, jp) == 0 for jp in range(rows(6)))
assert all(fails(4, 3, 7, 5, jp) == 0 for jp in range(rows(3)))
assert all(fails(1, 6, 1, 2, jp) == 0 for jp in range(rows(6)))
assert all(fails(2, 0, 7, 2, jp) == 0 for jp in range(rows(0)))
assert all(fails(5, 3, 4, 5, jp) == 0 for jp in range(rows(3)))
assert all(fails(0, 0, 1, 2, rows(0) - 1 - jp) == 0 for jp in range(rows(0)))

# The upper bound: det(x1,x2,x3) times symmetrised Gaussians exp(-sum A_ij xi.xj).  G(n, 0..5) is A, and G(n, 6) is the coefficient.
def G(n: Nat, i: Nat) -> Real: ...
coulomb = 4 / (3 * sqrt(pi))
def element(n: Nat, a: Real, b: Real, c: Real, d: Real, e: Real, f: Real) -> Real:
    sa = G(n, 0) + a
    sb = G(n, 1) + b
    sc = G(n, 2) + c
    sd = G(n, 3) + d
    se = G(n, 4) + e
    sf = G(n, 5) + f
    ia = sb * sc - sf * sf
    ib = sa * sc - se * se
    ic = sa * sb - sd * sd
    ix = se * sf - sd * sc
    iy = sd * sf - se * sb
    iz = sd * se - sa * sf
    dd = sa * ia + sd * ix + se * iy
    def form(u: Real, v: Real, w: Real) -> Real:
        return ia * u * u + ib * v * v + ic * w * w + 2 * (ix * u * v + iy * u * w + iz * v * w)
    return (5 * (a + b + c - (form(a, d, e) + form(d, b, f) + form(e, f, c)) / dd)
            + coulomb * (sqrt(dd / (ia + ib - 2 * ix)) + sqrt(dd / (ia + ic - 2 * iy)) + sqrt(dd / (ib + ic - 2 * iz))
                         - charge * (sqrt(dd / ia) + sqrt(dd / ib) + sqrt(dd / ic))) - high) / (dd * dd * sqrt(dd))
def elements(n: Nat, a: Real, b: Real, c: Real, d: Real, e: Real, f: Real) -> Real:
    return (element(n, a, b, c, d, e, f) + element(n, b, a, c, d, f, e) + element(n, a, c, b, e, d, f)
            + element(n, c, b, a, f, e, d) + element(n, b, c, a, f, d, e) + element(n, c, a, b, e, f, d))
assert all(0 < G(n, 0) and 0 < G(n, 0) * G(n, 1) - G(n, 3) * G(n, 3)
           and 0 < G(n, 0) * (G(n, 1) * G(n, 2) - G(n, 5) * G(n, 5)) + G(n, 3) * (G(n, 4) * G(n, 5) - G(n, 3) * G(n, 2)) + G(n, 4) * (G(n, 3) * G(n, 5) - G(n, 4) * G(n, 1))
           for n in range(size(8)))
assert sum(G(n, 6) * G(m, 6) * elements(n, G(m, 0), G(m, 1), G(m, 2), G(m, 3), G(m, 4), G(m, 5)) for n in range(size(8)) for m in range(size(8))) < 0
```

The certificate's arrays, by value or by size: par = [6.0, 12.0, -26.030115768313408, 0.8515625, 0.87890625, 3.0, 2.55859375, 2.220446049250313e-16]; code: 2 × 11 × 11 × 11 × 18 × 18 × 19; unit = [[0.015625, -0.015625], [2.220446049250313e-16, -2.220446049250313e-16]]; size = [16, 16, 17, 9, 26, 12, 73, 26, 1000]; slot: 14 × 14 × 14; unslot: 2744 × 3; slots: 43; rows = [73, 72, 65, 30, 29, 48, 1, 1, 26]; lo: 9 × 73; span: 9 × 73; knot: 9 × 100; G: 1000 × 7.

## Proof

Comments that start with `-->` or `/->` are Lean's own output: what is new in the first goal and its hypotheses before the next tactic, apart from very long entries. In them, … is a subterm that hasn't changed since that goal or hypothesis was last shown.

```lean
/-! # Barta's inequality on the sector r₀ < r₁ < r₂, whose faces are glued by the exchanges -/
noncomputable section
namespace He
open Filter Topology
open scoped ContDiff

abbrev X := Fin 3 → Space
abbrev ι := Fin 3 × Fin 3
def ee (m : ι) : X := Pi.single m.1 (EuclideanSpace.single m.2 1)
def D (v : X) (f : X → ℝ) (x : X) : ℝ := fderiv ℝ f x v
def det (x : X) : ℝ := x 0 0 * (x 1 1 * x 2 2 - x 1 2 * x 2 1) + x 0 1 * (x 1 2 * x 2 0 - x 1 0 * x 2 2)
  + x 0 2 * (x 1 0 * x 2 1 - x 1 1 * x 2 0)

instance : Measure.IsAddHaarMeasure (volume : Measure X) := Measure.pi.isAddHaarMeasure _

section calculus
variable {f g : X → ℝ} {x v : X}
lemma dif (h : ContDiffAt ℝ ∞ f x) : DifferentiableAt ℝ f x := h.differentiableAt (by simp)
lemma D_const (a : ℝ) : D v (fun _ => a) x = 0 := by simp [D]
lemma D_add (hf : ContDiffAt ℝ ∞ f x) (hg : ContDiffAt ℝ ∞ g x) :
    D v (fun y => f y + g y) x = D v f x + D v g x := by
  simp [D, fderiv_fun_add (dif hf) (dif hg)]
lemma D_sub (hf : ContDiffAt ℝ ∞ f x) (hg : ContDiffAt ℝ ∞ g x) :
    D v (fun y => f y - g y) x = D v f x - D v g x := by
  simp [D, fderiv_fun_sub (dif hf) (dif hg)]
lemma D_mul (hf : ContDiffAt ℝ ∞ f x) (hg : ContDiffAt ℝ ∞ g x) :
    D v (fun y => f y * g y) x = D v f x * g x + f x * D v g x := by
  simp [D, fderiv_fun_mul (dif hf) (dif hg)]; /-> ⊢ f x * (fderiv ℝ g x) v + g x * (fderiv ℝ f x) v = (fderiv ℝ f x) v * g x + f x * (fderiv ℝ g x) v -/ ring
lemma D_comp {h : ℝ → ℝ} {h' : ℝ} (hf : ContDiffAt ℝ ∞ f x) (hh : HasDerivAt h h' (f x)) :
    D v (fun y => h (f y)) x = h' * D v f x := by
  have := (hh.comp_hasFDerivAt x (dif hf).hasFDerivAt).fderiv
  --> this : fderiv ℝ (h ∘ f) x = h' • fderiv ℝ f x
  exact congrArg (fun L => L v) this
lemma D_smooth (hf : ContDiffAt ℝ ∞ f x) : ContDiffAt ℝ ∞ (D v f) x :=
  (hf.fderiv_right (m := ∞) (by simp)).clm_apply contDiffAt_const
lemma D_congr (h : f =ᶠ[𝓝 x] g) : D v f x = D v g x := by simp [D, h.fderiv_eq]
def co (i k : Fin 3) : X →L[ℝ] ℝ := (EuclideanSpace.proj k).comp (ContinuousLinearMap.proj (R := ℝ) (φ := fun _ : Fin 3 => Space) i)
lemma co_smooth (i k : Fin 3) : ContDiff ℝ ∞ fun x : X => x i k := (co i k).contDiff
lemma D_co (i k : Fin 3) : D v (fun y => y i k) x = v i k := congrArg (fun L => L v) ((co i k).fderiv (x := x))
lemma ee_apply (m : ι) (i k : Fin 3) : ee m i k = if i = m.1 ∧ k = m.2 then 1 else 0 := by
  by_cases h : i = m.1 <;> simp [ee, h]
end calculus

def Sm (f : X → ℝ) : Prop := ∀ x, det x ≠ 0 → ContDiffAt ℝ ∞ f x
structure Test (f : X → ℝ) : Prop where
  sm : ContDiff ℝ ∞ f
  cs : HasCompactSupport f
  sub : ∀ x ∈ tsupport f, det x ≠ 0

section sector
variable {η f g : X → ℝ} {F : ι → X → ℝ} (E : ι → X)
lemma Test.mul (h : Test η) (hf : Sm f) : Test fun x => η x * f x := by
  refine ⟨contDiff_iff_contDiffAt.2 fun x => ?_, h.cs.mul_right, fun x hx => h.sub x (tsupport_mul_subset_left hx)⟩
  --> x : X  ⊢ ContDiffAt ℝ ∞ (fun x => η x * f x) x
  by_cases hx : x ∈ tsupport η
  --> hx : x ∈ tsupport η
  · exact h.sm.contDiffAt.mul (hf x (h.sub x hx))
  --> hx : x ∉ tsupport η
  · refine (contDiffAt_const (c := (0 : ℝ))).congr_of_eventuallyEq ?_
    --> ⊢ (fun x => η x * f x) =ᶠ[𝓝 x] fun x => 0
    filter_upwards [notMem_tsupport_iff_eventuallyEq.1 hx] with y hy
    --> y : X;  hy : η y = 0 y  ⊢ η y * f y = 0
    simp [hy]
lemma Test.der (h : Test η) (v : X) : Test (D v η) :=
  ⟨contDiff_iff_contDiffAt.2 fun _ => D_smooth h.sm.contDiffAt, h.cs.fderiv_apply ℝ v,
    fun x hx => h.sub x (tsupport_fderiv_apply_subset ℝ v hx)⟩
lemma Test.int (h : Test η) : Integrable η := h.sm.continuous.integrable_of_hasCompactSupport h.cs
lemma Test.zero (h : Test η) {x : X} (hx : det x = 0) : η x = 0 :=
  image_eq_zero_of_notMem_tsupport fun k => h.sub x k hx
lemma int_D (v : X) (h : ContDiff ℝ ∞ f) (h1 : Integrable f) (h2 : Integrable (D v f)) : ∫ x, D v f x = 0 := by
  have := integral_mul_fderiv_eq_neg_fderiv_mul_of_integrable (μ := volume) (f := fun _ : X => (1 : ℝ)) (g := f) (v := v)
    (by simp) (by simp only [one_mul]; exact h2) (by simpa using h1) (fun _ _ => differentiableAt_const _) (fun _ _ => dif h.contDiffAt)
  --> this : ∫ (x : X), 1 * (fderiv ℝ f x) v = -∫ (x : X), (fderiv ℝ (fun x => 1) x) v * f x
  simpa [D] using this

/-- The divergence of `η F`. -/
def dv (η : X → ℝ) (F : ι → X → ℝ) (x : X) : ℝ := ∑ m, (D (E m) η x * F m x + η x * D (E m) (F m) x)
/-- The derivative of `g` along `F`. -/
def al (F : ι → X → ℝ) (g : X → ℝ) (x : X) : ℝ := ∑ m, F m x * D (E m) g x

lemma al_sm (hF : ∀ m, Sm (F m)) (hg : Sm g) : Sm (al E F g) :=
  fun x hx => ContDiffAt.sum fun m _ => (hF m x hx).mul (D_smooth (hg x hx))

lemma dv_int (h : Test η) (hF : ∀ m, Sm (F m)) : Integrable (dv E η F) ∧ ∫ x, dv E η F x = 0 := by
  have e : dv E η F = fun x => ∑ m, D (E m) (fun y => η y * F m y) x := by
    funext x
    --> x : X  ⊢ dv E η F x = ∑ m, D (E m) (fun y => η y * F m y) x
    refine Finset.sum_congr rfl fun m _ => ?_
    --> m : ι;  x✝ : m ∈ Finset.univ
    --> ⊢ D (E m) η x * F m x + η x * D (E m) (F m) x = D (E m) (fun y => η y * F m y) x
    by_cases hx : det x = 0
    --> hx : det x = 0
    · simp [h.zero hx, (h.der _).zero hx, ((h.mul (hF m)).der _).zero hx]
    --> hx : ¬det x = 0
    · rw [D_mul h.sm.contDiffAt (hF m x hx)]
  have i := fun m => ((h.mul (hF m)).der (E m)).int
  --> i : ∀ (m : ι), Integrable (D (E m) fun x => η x * F m x) volume
  rw [e]
  --> ⊢ Integrable (fun x => ∑ m, D (E m) (fun y => η y * F m y) x) volume ∧ ∫ (x : X), (fun x => ∑ m, D (E m) (fun y => η y * F m y) x) x = 0
  refine ⟨integrable_finsetSum _ fun m _ => i m, ?_⟩
  --> ⊢ ∫ (x : X), (fun x => ∑ m, D (E m) (fun y => η y * F m y) x) x = 0
  rw [integral_finsetSum _ fun m _ => i m]
  --> ⊢ ∑ i, ∫ (a : X), D (E i) (fun x => η x * F i x) a = 0
  exact Finset.sum_eq_zero fun m _ => int_D _ (h.mul (hF m)).sm (h.mul (hF m)).int (i m)

lemma dv_mul (h : Test η) (hF : ∀ m, Sm (F m)) (hg : Sm g) {k : ℝ → ℝ} (hk : ContDiff ℝ ∞ k) (x : X) :
    dv E η (fun m y => k (g y) * F m y) x = k (g x) * dv E η F x + η x * (deriv k (g x) * al E F g x) := by
  by_cases hx : det x = 0
  --> hx : det x = 0
  · simp [dv, h.zero hx, (h.der _).zero hx]
  --> hx : ¬det x = 0
  simp only [dv, al, Finset.mul_sum, ← Finset.sum_add_distrib]
  --> ⊢ ∑ x_1, (D (E x_1) η x * (k (g x) * F x_1 x) + η x * D (E x_1) (fun y => k (g y) * F x_1 y) x) = ∑ x_1, (k (g x) * (D (E x_1) η x * F x_1 x + η x * D (E x_1) (F x_1) x) + η x * (deriv k (g x) * (F x_1 x * D (E x_1) g x)))
  refine Finset.sum_congr rfl fun m _ => ?_
  --> m : ι;  x✝ : m ∈ Finset.univ
  --> ⊢ D (E m) η x * (k (g x) * F m x) + η x * D (E m) (fun y => k (g y) * F m y) x = k (g x) * (D (E m) η x * F m x + η x * D (E m) (F m) x) + η x * (deriv k (g x) * (F m x * D (E m) g x))
  rw [D_mul (f := fun y => k (g y)) (hk.contDiffAt.comp x (hg x hx)) (hF m x hx),
    D_comp (hg x hx) (hk.differentiable (by simp) _).hasDerivAt]
  --> ⊢ D (E m) η x * (k (g x) * F m x) + η x * (deriv k (g x) * D (E m) g x * F m x + k (g x) * D (E m) (F m) x) = …
  ring

lemma ibp (h : Test η) (hF : ∀ m, Sm (F m)) (hg : Sm g) {k : ℝ → ℝ} (hk : ContDiff ℝ ∞ k) :
    Integrable (fun x => η x * (deriv k (g x) * al E F g x)) ∧
    ∫ x, k (g x) * dv E η F x = -∫ x, η x * (deriv k (g x) * al E F g x) := by
  have i : Integrable (fun x => η x * (deriv k (g x) * al E F g x)) :=
    (h.mul fun x hx => ((contDiff_infty_iff_deriv.1 hk).2.contDiffAt.comp x (hg x hx)).mul (al_sm E hF hg x hx)).int
  obtain ⟨a, b⟩ := dv_int E (F := fun m y => k (g y) * F m y) h fun m x hx => (hk.contDiffAt.comp x (hg x hx)).mul (hF m x hx)
  --> a : Integrable (dv E η fun m y => k (g y) * F m y) volume
  --> b : ∫ (x : X), dv E η (fun m y => k (g y) * F m y) x = 0
  have := integral_sub a i
  --> this : ∫ (a : X), dv E η (fun m y => k (g y) * F m y) a - η a * (deriv k (g a) * al E F g a) = (∫ (a : X), dv E η (fun m y => k (g y) * F m y) a) - ∫ (a : X), η a * (deriv k (g a) * al E F g a)
  rw [b] at this
  --> this : ∫ (a : X), dv E η (fun m y => k (g y) * F m y) a - η a * (deriv k (g a) * al E F g a) = 0 - ∫ (a : X), η a * (deriv k (g a) * al E F g a)
  exact ⟨i, by simpa [dv_mul E h hF hg hk] using this⟩

def H (t : ℝ) : ℝ := if 0 < t then 1 else 0
local notation "S" => Real.smoothTransition

lemma H_int (hg : Continuous g) (hf : Integrable f) : Integrable fun x => H (g x) * f x := by
  refine hf.bdd_mul (c := 1) (Measurable.ite (measurableSet_lt measurable_const hg.measurable) measurable_const measurable_const).aestronglyMeasurable (.of_forall fun x => ?_)
  --> x : X  ⊢ ‖H (g x)‖ ≤ 1
  unfold H; /-> ⊢ ‖if 0 < g x then 1 else 0‖ ≤ 1 -/ split_ifs <;> simp

lemma step_lim {k : ℝ → ℝ} (hk : Continuous k) (hb : ∀ t, |k t| ≤ 1) (h0 : ∀ t ≤ -1, k t = 0) (h1 : ∀ t ≥ 1, k t = 1)
    (hg : Continuous g) (hn : ∀ᵐ x, g x ≠ 0) (hf : Integrable f) :
    Tendsto (fun n : ℝ => ∫ x, k (n * g x) * f x) atTop (𝓝 (∫ x, H (g x) * f x)) := by
  refine tendsto_integral_filter_of_dominated_convergence (fun x => ‖f x‖)
    (.of_forall fun n => (hk.comp (continuous_const.mul hg)).aestronglyMeasurable.mul hf.1)
    (.of_forall fun n => .of_forall fun x => ?_) hf.norm ?_
  --> n : ℝ;  x : X  ⊢ ‖k (n * g x) * f x‖ ≤ ‖f x‖
  · rw [norm_mul]; /-> ⊢ ‖k (n * g x)‖ * ‖f x‖ ≤ ‖f x‖ -/ exact mul_le_of_le_one_left (norm_nonneg _) (hb _)
  --> ⊢ ∀ᵐ (a : X), Tendsto (fun n => k (n * g a) * f a) atTop (𝓝 (H (g a) * f a))
  filter_upwards [hn] with x hx
  --> x : X;  hx : g x ≠ 0  ⊢ Tendsto (fun n => k (n * g x) * f x) atTop (𝓝 (H (g x) * f x))
  refine tendsto_const_nhds.congr' ?_
  --> ⊢ (fun x_1 => H (g x) * f x) =ᶠ[atTop] fun n => k (n * g x) * f x
  rcases hx.lt_or_gt with h | h
  --> h : g x < 0
  · filter_upwards [(tendsto_id.atTop_mul_const_of_neg h).eventually_le_atBot (-1)] with n hn
    --> n : ℝ;  hn : id n * g x ≤ -1  ⊢ H (g x) * f x = k (n * g x) * f x
    simp [H, h.not_gt, h0 (n * g x) hn]
  --> h : 0 < g x
  · filter_upwards [(tendsto_id.atTop_mul_const h).eventually_ge_atTop 1] with n hn
    --> n : ℝ;  hn : 1 ≤ id n * g x  ⊢ H (g x) * f x = k (n * g x) * f x
    simp [H, h, h1 (n * g x) hn]

def step (t : ℝ) : ℝ := (S t + 1 - S (-t)) / 2
lemma step_sm : ContDiff ℝ ∞ step :=
  ((Real.smoothTransition.contDiff.add contDiff_const).sub (Real.smoothTransition.contDiff.comp contDiff_neg)).div_const 2
lemma step_neg (t : ℝ) : step (-t) = 1 - step t := by simp [step]; /-> ⊢ (S (-t) + 1 - S t) / 2 = 1 - (S t + 1 - S (-t)) / 2 -/ ring
lemma step_one (t : ℝ) (h : t ≥ 1) : step t = 1 := by
  simp [step, Real.smoothTransition.one_of_one_le h, Real.smoothTransition.zero_of_nonpos (x := -t) (by linarith)]
lemma step_zero (t : ℝ) (h : t ≤ -1) : step t = 0 := by linarith [step_neg t, step_one (-t) (by linarith)]
lemma step_abs (t : ℝ) : |step t| ≤ 1 := by
  unfold step; rw [abs_le]
  --> ⊢ -1 ≤ (S t + 1 - S (-t)) / 2 ∧ (S t + 1 - S (-t)) / 2 ≤ 1
  constructor <;> linarith [Real.smoothTransition.nonneg t, Real.smoothTransition.le_one t, Real.smoothTransition.nonneg (-t), Real.smoothTransition.le_one (-t)]
lemma step_mono : Monotone step := fun a b h => by
  --> ⊢ step a ≤ step b
  unfold step; /-> ⊢ (S a + 1 - S (-a)) / 2 ≤ (S b + 1 - S (-b)) / 2 -/ linarith [Real.smoothTransition.monotone h, Real.smoothTransition.monotone (neg_le_neg h)]

lemma swap_mp (i j : Fin 3) : ∃ e : X ≃ᵐ X, MeasurePreserving e ∧ ∀ x, e x = x ∘ Equiv.swap i j :=
  ⟨MeasurableEquiv.arrowCongr' (Equiv.swap i j) (.refl _), volume_preserving_arrowCongr' _ _ (.id _), fun _ => rfl⟩
lemma swap_int (i j : Fin 3) (f : X → ℝ) : ∫ x : X, f (x ∘ Equiv.swap i j) = ∫ x, f x := by
  obtain ⟨e, a, b⟩ := swap_mp i j
  --> e : X ≃ᵐ X;  a : MeasurePreserving (⇑e) volume volume;  b : ∀ (x : X), e x = x ∘ ⇑(Equiv.swap i j)
  simpa only [b] using a.integral_comp' f
lemma swap_integrable (i j : Fin 3) (h : Integrable f) : Integrable fun x : X => f (x ∘ Equiv.swap i j) := by
  obtain ⟨e, a, b⟩ := swap_mp i j
  --> e : X ≃ᵐ X;  a : MeasurePreserving (⇑e) volume volume;  b : ∀ (x : X), e x = x ∘ ⇑(Equiv.swap i j)
  simp only [← b]; /-> ⊢ Integrable (fun x => f (e x)) volume -/ exact a.integrable_comp_of_integrable h

/-- The surface `g = 0`, which the exchange of `i` and `j` maps to itself. -/
structure Face (g : X → ℝ) (i j : Fin 3) : Prop where
  c : Continuous g
  sm : Sm g
  ae : ∀ᵐ x, g x ≠ 0
  odd : ∀ x : X, g (x ∘ Equiv.swap i j) = -g x
  dt : ∀ x : X, det x ≠ 0 → det (x ∘ Equiv.swap i j) ≠ 0
  xi : ∃ ξ : ι → X → ℝ, (∀ m, Sm (ξ m)) ∧ ∀ x, det x ≠ 0 → al E ξ g x = 1

lemma face {i j : Fin 3} (hg : Face E g i j) (h : Test η) (h0 : ∀ x, 0 ≤ η x) (hs : ∀ x : X, η (x ∘ Equiv.swap i j) = η x)
    (hF : ∀ m, Sm (F m)) (fl : ∀ x, det x ≠ 0 → g x = 0 → al E F g x + al E F g (x ∘ Equiv.swap i j) ≤ 0) :
    0 ≤ ∫ x, H (g x) * dv E η F x := by
  obtain ⟨ξ, hξ, h1⟩ := hg.xi
  --> ξ : ι → X → ℝ;  hξ : ∀ (m : ι), Sm (ξ m);  h1 : ∀ (x : X), det x ≠ 0 → al E ξ g x = 1
  have lim := fun (G : ι → X → ℝ) (hG : ∀ m, Sm (G m)) => step_lim step_sm.continuous step_abs step_zero step_one hg.c hg.ae (dv_int E h hG).1
  --> lim : ∀ (G : ι → X → ℝ), (∀ (m : ι), Sm (G m)) → Tendsto (fun n => ∫ (x : X), step (n * g x) * dv E η G x) atTop (𝓝 (∫ (x : X), H (g x) * dv E η G x))
  suffices key : ∀ ε > 0, ε * ∫ x, H (g x) * dv E η ξ x ≤ 2 * ∫ x, H (g x) * dv E η F x by
    --> key : ∀ ε > 0, ε * ∫ (x : X), H (g x) * dv E η ξ x ≤ 2 * ∫ (x : X), H (g x) * dv E η F x
    have := le_of_tendsto (x := 𝓝[>] (0 : ℝ)) ((tendsto_id.mul_const _).mono_left nhdsWithin_le_nhds) (eventually_nhdsWithin_of_forall key)
    --> this : 0 * ∫ (x : X), H (g x) * dv E η ξ x ≤ 2 * ∫ (x : X), H (g x) * dv E η F x
    linarith
  intro ε hε
  --> ε : ℝ;  hε : ε > 0
  have near : ∀ᶠ t in 𝓝 (0 : ℝ), ∀ x ∈ tsupport η, g x = t → al E F g x + al E F g (x ∘ Equiv.swap i j) < ε := by
    refine h.cs.isCompact.eventually_forall_of_forall_eventually fun x hx => ?_
    --> x : X;  hx : x ∈ tsupport η
    --> ⊢ ∀ᶠ (z : ℝ × X) in 𝓝 (0, x), g z.2 = z.1 → al E F g z.2 + al E F g (z.2 ∘ ⇑(Equiv.swap i j)) < ε
    have hx := h.sub x hx
    --> hx : det x ≠ 0
    by_cases z : g x = 0
    --> z : g x = 0
    · have c : ContinuousAt (fun y : X => al E F g y + al E F g (y ∘ Equiv.swap i j)) x :=
        (al_sm E hF hg.sm x hx).continuousAt.add (ContinuousAt.comp (f := fun y : X => y ∘ Equiv.swap i j)
          (al_sm E hF hg.sm _ (hg.dt x hx)).continuousAt (continuous_pi fun _ => continuous_apply _).continuousAt)
      exact ((continuous_snd.tendsto ((0 : ℝ), x)).eventually (c.eventually (gt_mem_nhds ((fl x hx z).trans_lt hε)))).mono fun _ a _ => a
    --> z : ¬g x = 0
    · exact ((isOpen_ne_fun (hg.c.comp continuous_snd) continuous_fst).eventually_mem (x := ((0 : ℝ), x)) z).mono fun _ a b => (a b).elim
  obtain ⟨δ, hδ, near⟩ := Metric.eventually_nhds_iff.1 near
  --> δ : ℝ;  hδ : δ > 0
  --> near : ∀ ⦃y : ℝ⦄, dist y 0 < δ → ∀ x ∈ tsupport η, g x = y → al E F g x + al E F g (x ∘ ⇑(Equiv.swap i j)) < ε
  refine le_of_tendsto_of_tendsto ((lim ξ hξ).const_mul ε) ((lim F hF).const_mul 2) ?_
  --> ⊢ (fun x => ε * ∫ (x_1 : X), step (x * g x_1) * dv E η ξ x_1) ≤ᶠ[atTop] fun x => 2 * ∫ (x_1 : X), step (x * g x_1) * dv E η F x_1
  filter_upwards [eventually_gt_atTop 0, (tendsto_id.atTop_mul_const hδ).eventually_gt_atTop 1] with n n0 (n1 : 1 < n * δ)
  --> n : ℝ;  n0 : 0 < n;  n1 : 1 < n * δ
  --> ⊢ ε * ∫ (x : X), step (n * g x) * dv E η ξ x ≤ 2 * ∫ (x : X), step (n * g x) * dv E η F x
  let k := fun t => step (n * t)
  have hk : ContDiff ℝ ∞ k := step_sm.comp (contDiff_const.mul contDiff_id)
  have k0 : ∀ t, 0 ≤ deriv k t := fun t => Monotone.deriv_nonneg fun a b h => step_mono (by gcongr)
  have ke : ∀ t, deriv k (-t) = deriv k t := fun t => by
    --> t : ℝ  ⊢ deriv k (-t) = deriv k t
    have := deriv_comp_neg k t
    --> this : deriv (fun x => k (-x)) t = -deriv k (-t)
    rw [show (fun t => k (-t)) = fun t => 1 - k t by simp [k, step_neg], deriv_const_sub] at this
    --> this : -deriv k t = -deriv k (-t)
    linarith
  have kz : ∀ t, δ ≤ t → deriv k t = 0 := fun t ht => by
    --> t : ℝ;  ht : δ ≤ t  ⊢ deriv k t = 0
    have : k =ᶠ[𝓝 t] fun _ => 1 := ((tendsto_id.const_mul n).eventually (lt_mem_nhds (show 1 < n * t by nlinarith))).mono fun y hy => step_one _ hy.le
    --> this : k =ᶠ[𝓝 t] fun x => 1
    simp [this.deriv_eq]
  obtain ⟨a1, a2⟩ := ibp E h hF hg.sm hk
  --> a1 : Integrable (fun x => η x * (deriv k (g x) * al E F g x)) volume
  --> a2 : ∫ (x : X), k (g x) * dv E η F x = -∫ (x : X), η x * (deriv k (g x) * al E F g x)
  obtain ⟨b1, b2⟩ := ibp E h hξ hg.sm hk
  --> b1 : Integrable (fun x => η x * (deriv k (g x) * al E ξ g x)) volume
  --> b2 : ∫ (x : X), k (g x) * dv E η ξ x = -∫ (x : X), η x * (deriv k (g x) * al E ξ g x)
  have le := integral_mono (a1.add (swap_integrable i j a1)) (b1.const_mul ε) fun x => by
    --> x : X
    --> ⊢ ((fun x => η x * (deriv k (g x) * al E F g x)) + fun x => η (x ∘ ⇑(Equiv.swap i j)) * (deriv k (g (x ∘ ⇑(Equiv.swap i j))) * al E F g (x ∘ ⇑(Equiv.swap i j)))) x ≤ ε * (η x * (deriv k (g x) * al E ξ g x))
    simp only [Pi.add_apply, hs, hg.odd, ke]
    --> ⊢ η x * (deriv k (g x) * al E F g x) + η x * (deriv k (g x) * al E F g (x ∘ ⇑(Equiv.swap i j))) ≤ …
    by_cases hx : x ∈ tsupport η
    swap; /-> hx : x ∉ tsupport η -/ · simp [image_eq_zero_of_notMem_tsupport hx]
    --> hx : x ∈ tsupport η
    by_cases hd : |g x| < δ
    --> hd : |g x| < δ
    · rw [h1 x (h.sub x hx)]
      --> ⊢ … ≤ ε * (η x * (deriv k (g x) * 1))
      nlinarith [mul_le_mul_of_nonneg_left (near (y := g x) (by simpa using hd) x hx rfl).le (mul_nonneg (h0 x) (k0 (g x)))]
    --> hd : ¬|g x| < δ
    · rcases le_abs.1 (not_lt.1 hd) with z | z
      --> z : δ ≤ g x
      · simp [kz _ z]
      --> z : δ ≤ -g x
      · simp [← ke (g x), kz _ z]
  --> le : ∫ (x : X), ((fun x => η x * (deriv k (g x) * al E F g x)) + fun x => η (x ∘ ⇑(Equiv.swap i j)) * (deriv k (g (x ∘ ⇑(Equiv.swap i j))) * al E F g (x ∘ ⇑(Equiv.swap i j)))) x ≤ ∫ (x : X), ε * (η x * (deriv k (g x) * al E ξ g x))
  rw [integral_add' a1 (swap_integrable i j a1), swap_int i j fun x => η x * (deriv k (g x) * al E F g x), integral_const_mul] at le
  --> le : (∫ (a : X), η a * (deriv k (g a) * al E F g a)) + ∫ (x : X), η x * (deriv k (g x) * al E F g x) ≤ ε * ∫ (a : X), η a * (deriv k (g a) * al E ξ g a)
  change ε * ∫ x, k (g x) * _ ≤ 2 * ∫ x, k (g x) * _
  --> ⊢ ε * ∫ (x : X), k (g x) * dv E η ξ x ≤ 2 * ∫ (x : X), k (g x) * dv E η F x
  rw [a2, b2]; /-> ⊢ ε * -∫ (x : X), η x * (deriv k (g x) * al E ξ g x) ≤ 2 * -∫ (x : X), η x * (deriv k (g x) * al E F g x) -/ linarith

lemma face2 {i j i' j' : Fin 3} (hg : Face E g i j) (hf : Face E f i' j') (h : Test η) (h0 : ∀ x, 0 ≤ η x)
    (hs : ∀ x : X, η (x ∘ Equiv.swap i j) = η x) (hF : ∀ m, Sm (F m)) (tan : ∀ x, det x ≠ 0 → al E F f x = 0)
    (inv : ∀ x : X, g x = 0 → f (x ∘ Equiv.swap i j) = f x)
    (fl : ∀ x, det x ≠ 0 → g x = 0 → 0 < f x → al E F g x + al E F g (x ∘ Equiv.swap i j) ≤ 0) :
    0 ≤ ∫ x, H (f x) * (H (g x) * dv E η F x) := by
  refine ge_of_tendsto (step_lim (k := S) Real.smoothTransition.continuous
    (fun t => by rw [abs_of_nonneg (Real.smoothTransition.nonneg t)]; /-> t : ℝ  ⊢ S t ≤ 1 -/ exact Real.smoothTransition.le_one t)
    (fun t h => Real.smoothTransition.zero_of_nonpos (by linarith)) (fun t h => Real.smoothTransition.one_of_one_le h)
    hf.c hf.ae (H_int hg.c (dv_int E h hF).1)) ((eventually_gt_atTop 0).mono fun n hn => ?_)
  --> n : ℝ;  hn : 0 < n  ⊢ 0 ≤ ∫ (x : X), S (n * f x) * (H (g x) * dv E η F x)
  have hk : ContDiff ℝ ∞ fun t => S (n * t) := Real.smoothTransition.contDiff.comp (contDiff_const.mul contDiff_id)
  refine (face E (F := fun m y => S (n * f y) * F m y) hg h h0 hs
    (fun m x hx => (hk.contDiffAt.comp x (hf.sm x hx)).mul (hF m x hx)) fun x hx z => ?_).trans_eq ?_
  --> x : X;  hx : det x ≠ 0;  z : g x = 0
  --> ⊢ al E (fun m y => S (n * f y) * F m y) g x + al E (fun m y => S (n * f y) * F m y) g (x ∘ ⇑(Equiv.swap i j)) ≤ 0
  · have e : ∀ y, al E (fun m y => S (n * f y) * F m y) g y = S (n * f y) * al E F g y := fun y => by simp only [al, Finset.mul_sum, mul_assoc]
    rw [e, e, inv x z, ← mul_add]
    --> ⊢ S (n * f x) * (al E F g x + al E F g (x ∘ ⇑(Equiv.swap i j))) ≤ 0
    rcases lt_or_ge 0 (f x) with p | p
    --> p : 0 < f x
    · exact mul_nonpos_of_nonneg_of_nonpos (Real.smoothTransition.nonneg _) (fl x hx z p)
    --> p : f x ≤ 0
    · simp [Real.smoothTransition.zero_of_nonpos (mul_nonpos_of_nonneg_of_nonpos hn.le p)]
  --> ⊢ ∫ (x : X), H (g x) * dv E η (fun m y => S (n * f y) * F m y) x = …
  · congr 1; funext x
    --> x : X  ⊢ H (g x) * dv E η (fun m y => S (n * f y) * F m y) x = S (n * f x) * (H (g x) * dv E η F x)
    rw [dv_mul E h hF hf.sm hk]
    --> ⊢ H (g x) * (S (n * f x) * dv E η F x + η x * (deriv (fun t => S (n * t)) (f x) * al E F f x)) = …
    by_cases hx : det x = 0
    --> hx : det x = 0
    · rw [h.zero hx]; /-> ⊢ H (g x) * (S (n * f x) * dv E η F x + 0 * …) = … -/ ring
    --> hx : ¬det x = 0
    · rw [tan x hx]; /-> ⊢ H (g x) * (S (n * f x) * dv E η F x + η x * (deriv (fun t => S (n * t)) (f x) * 0)) = … -/ ring

lemma corner (hg : Face E g 0 1) (hf : Face E f 1 2) (h : Test η) (h0 : ∀ x, 0 ≤ η x)
    (hs : ∀ i j, i ≠ j → ∀ x : X, η (x ∘ Equiv.swap i j) = η x) (hF : ∀ m, Sm (F m))
    {ξ : ι → X → ℝ} (hξ : ∀ m, Sm (ξ m)) (h1 : ∀ x, det x ≠ 0 → al E ξ g x = 0 ∧ al E ξ f x = 1)
    (ig : ∀ x : X, g x = 0 → f (x ∘ Equiv.swap 0 1) = f x) (jf : ∀ x : X, f x = 0 → g (x ∘ Equiv.swap 1 2) = g x)
    (fg : ∀ x, det x ≠ 0 → g x = 0 → 0 < f x → al E F g x + al E F g (x ∘ Equiv.swap 0 1) ≤ 0)
    (ff : ∀ x, det x ≠ 0 → f x = 0 → 0 < g x → al E F f x + al E F f (x ∘ Equiv.swap 1 2) ≤ 0) :
    0 ≤ ∫ x, H (f x) * (H (g x) * dv E η F x) := by
  let B := fun m x => al E F f x * ξ m x
  let A := fun m x => F m x - B m x
  have hB : ∀ m, Sm (B m) := fun m x hx => (al_sm E hF hf.sm x hx).mul (hξ m x hx)
  have hA : ∀ m, Sm (A m) := fun m x hx => (hF m x hx).sub (hB m x hx)
  have eB : ∀ k x, al E B k x = al E F f x * al E ξ k x := fun k x => by
    --> k : X → ℝ;  x : X  ⊢ al E B k x = al E F f x * al E ξ k x
    conv_rhs => rw [al.eq_1 E ξ, Finset.mul_sum]
    --> ⊢ al E B k x = ∑ i, al E F f x * (ξ i x * D (E i) k x)
    exact Finset.sum_congr rfl fun _ _ => mul_assoc ..
  have eA : ∀ k x, al E A k x = al E F k x - al E B k x := fun k x => by simp only [al, A, sub_mul, Finset.sum_sub_distrib]
  have a := face2 E hg hf h h0 (hs _ _ (by decide)) hA (fun x hx => by simp [eA, eB, h1 x hx]) ig
    fun x hx z p => by simpa [eA, eB, h1 x hx, h1 _ (hg.dt x hx)] using fg x hx z p
  --> a : 0 ≤ ∫ (x : X), H (f x) * (H (g x) * dv E η A x)
  have b := face2 E hf hg h h0 (hs _ _ (by decide)) hB (fun x hx => by simp [eB, h1 x hx]) jf
    fun x hx z p => by simpa [eB, h1 x hx, h1 _ (hf.dt x hx)] using ff x hx z p
  --> b : 0 ≤ ∫ (x : X), H (g x) * (H (f x) * dv E η B x)
  refine (add_nonneg a b).trans_eq ?_
  --> ⊢ (∫ (x : X), H (f x) * (H (g x) * dv E η A x)) + ∫ (x : X), H (g x) * (H (f x) * dv E η B x) = …
  rw [← integral_add (H_int hf.c (H_int hg.c (dv_int E h hA).1)) (H_int hg.c (H_int hf.c (dv_int E h hB).1))]
  --> ⊢ ∫ (a : X), H (f a) * (H (g a) * dv E η A a) + H (g a) * (H (f a) * dv E η B a) = …
  congr 1; funext x
  --> x : X
  --> ⊢ H (f x) * (H (g x) * dv E η A x) + H (g x) * (H (f x) * dv E η B x) = H (f x) * (H (g x) * dv E η F x)
  have : dv E η F x = dv E η A x + dv E η B x := by
    by_cases hx : det x = 0
    --> hx : det x = 0
    · simp [dv, h.zero hx, (h.der _).zero hx]
    --> hx : ¬det x = 0
    simp only [dv, ← Finset.sum_add_distrib, A, D_sub (hF _ x hx) (hB _ x hx)]
    --> ⊢ ∑ m, (D (E m) η x * F m x + η x * D (E m) (F m) x) = ∑ x_1, (D (E x_1) η x * (F x_1 x - B x_1 x) + η x * (D (E x_1) (F x_1) x - D (E x_1) (B x_1) x) + (D (E x_1) η x * B x_1 x + η x * D (E x_1) (B x_1) x))
    exact Finset.sum_congr rfl fun _ _ => by ring
  rw [this]; /-> ⊢ … = H (f x) * (H (g x) * (dv E η A x + dv E η B x)) -/ ring
end sector

lemma norm_ae (i j : Fin 3) (h : j ≠ i) : ∀ᵐ x : X, ‖x i‖ ≠ ‖x j‖ := by
  obtain ⟨k, rfl⟩ := Fin.exists_succAbove_eq h
  --> k : Fin 2;  h : i.succAbove k ≠ i  ⊢ ∀ᵐ (x : X), ‖x i‖ ≠ ‖x (i.succAbove k)‖
  have mp := volume_preserving_piFinSuccAbove (fun _ : Fin 3 => Space) i
  --> mp : MeasurePreserving (⇑(MeasurableEquiv.piFinSuccAbove (fun x => Space) i)) volume volume
  refine mp.quasiMeasurePreserving.ae (p := fun z : Space × (Fin 2 → Space) => ‖z.1‖ ≠ ‖z.2 k‖) ?_
  --> ⊢ ∀ᵐ (x : Space × (Fin 2 → Space)), ‖x.1‖ ≠ ‖x.2 k‖
  rw [ae_iff]; simp only [not_not]
  --> ⊢ volume {a | ‖a.1‖ = ‖a.2 k‖} = 0
  rw [Measure.volume_eq_prod, Measure.prod_apply_symm (measurableSet_eq_fun (by fun_prop) (by fun_prop))]
  --> ⊢ ∫⁻ (y : Fin 2 → Space), volume ((fun x => (x, y)) ⁻¹' {x | ‖x.1‖ = ‖x.2 k‖}) = 0
  have : ∀ r : ℝ, volume {a : Space | ‖a‖ = r} = 0 := fun r => by
    --> r : ℝ  ⊢ volume {a | ‖a‖ = r} = 0
    simpa [Metric.sphere] using Measure.addHaar_sphere (volume : Measure Space) 0 r
  simp [this]

/-- Distances are measured in units of `c`. -/
def rr (c : ℝ) (i : Fin 3) (x : X) : ℝ := ‖x i‖ / c
lemma rr_cont (c : ℝ) (i j : Fin 3) : Continuous fun x => rr c i x - rr c j x := by unfold rr; /-> ⊢ Continuous fun x => ‖x i‖ / c - ‖x j‖ / c -/ fun_prop
lemma rr_ae {c : ℝ} (hc : 0 < c) (i j : Fin 3) (h : j ≠ i) : ∀ᵐ x : X, rr c i x - rr c j x ≠ 0 :=
  (norm_ae i j h).mono fun x hx => by simpa [rr, sub_eq_zero, hc.ne'] using hx

lemma six {c : ℝ} (hc : 0 < c) {e : X → ℝ} (he : Integrable e) (hs : ∀ i j, i ≠ j → ∀ x : X, e (x ∘ Equiv.swap i j) = e x) :
    ∫ x, e x = 6 * ∫ x, H (rr c 2 x - rr c 1 x) * (H (rr c 1 x - rr c 0 x) * e x) := by
  let w := fun (a b d : Fin 3) (x : X) => H (rr c d x - rr c b x) * (H (rr c b x - rr c a x) * e x)
  have wi : ∀ a b d, Integrable (w a b d) := fun a b d => H_int (rr_cont ..) (H_int (rr_cont ..) he)
  have sw : ∀ i j, i ≠ j → ∀ a b d, ∫ x, w (Equiv.swap i j a) (Equiv.swap i j b) (Equiv.swap i j d) x = ∫ x, w a b d x :=
    fun i j h a b d => by rw [← swap_int i j (w a b d)]; simp only [w, hs i j h]; /-> i j : Fin 3;  h : i ≠ j;  a b d : Fin 3  ⊢ ∫ (x : X), H (rr c ((Equiv.swap i j) d) x - rr c ((Equiv.swap i j) b) x) * (H (rr c ((Equiv.swap i j) b) x - rr c ((Equiv.swap i j) a) x) * e x) = ∫ (x : X), H (rr c d (x ∘ ⇑(Equiv.swap i j)) - rr c b (x ∘ ⇑(Equiv.swap i j))) * (H (rr c b (x ∘ ⇑(Equiv.swap i j)) - rr c a (x ∘ ⇑(Equiv.swap i j))) * e x) -/ rfl
  have e1 : ∫ x, w 1 0 2 x = _ := sw 0 1 (by decide) 0 1 2
  --> e1 : ∫ (x : X), w 1 0 2 x = ∫ (x : X), w 0 1 2 x
  have e2 : ∫ x, w 0 2 1 x = _ := sw 1 2 (by decide) 0 1 2
  --> e2 : ∫ (x : X), w 0 2 1 x = ∫ (x : X), w 0 1 2 x
  have e3 : ∫ x, w 2 1 0 x = _ := sw 0 2 (by decide) 0 1 2
  --> e3 : ∫ (x : X), w 2 1 0 x = ∫ (x : X), w 0 1 2 x
  have e4 : ∫ x, w 2 0 1 x = _ := sw 1 2 (by decide) 1 0 2
  --> e4 : ∫ (x : X), w 2 0 1 x = ∫ (x : X), w 1 0 2 x
  have e5 : ∫ x, w 1 2 0 x = _ := sw 0 2 (by decide) 1 0 2
  --> e5 : ∫ (x : X), w 1 2 0 x = ∫ (x : X), w 1 0 2 x
  have : e =ᵐ[volume] w 0 1 2 + w 1 0 2 + w 0 2 1 + w 2 1 0 + w 2 0 1 + w 1 2 0 := by
    filter_upwards [rr_ae hc 0 1 (by decide), rr_ae hc 0 2 (by decide), rr_ae hc 1 2 (by decide)] with x a b d
    --> x : X;  a : rr c 0 x - rr c 1 x ≠ 0;  b : rr c 0 x - rr c 2 x ≠ 0;  d : rr c 1 x - rr c 2 x ≠ 0
    --> ⊢ e x = (w 0 1 2 + w 1 0 2 + w 0 2 1 + w 2 1 0 + w 2 0 1 + w 1 2 0) x
    simp only [Pi.add_apply, w, H, sub_pos]
    rcases (sub_ne_zero.1 a).lt_or_gt with a | a <;> rcases (sub_ne_zero.1 b).lt_or_gt with b | b <;>
      rcases (sub_ne_zero.1 d).lt_or_gt with d | d <;> first | (exfalso; linarith) | simp [a, b, d, a.not_gt, b.not_gt, d.not_gt]
  rw [integral_congr_ae this, integral_add', integral_add', integral_add', integral_add', integral_add']
  --> ⊢ (((((∫ (a : X), w 0 1 2 a) + ∫ (a : X), w 1 0 2 a) + ∫ (a : X), w 0 2 1 a) + ∫ (a : X), w 2 1 0 a) + ∫ (a : X), w 2 0 1 a) + ∫ (a : X), w 1 2 0 a = …
  · change _ = 6 * ∫ x, w 0 1 2 x
    --> ⊢ … = 6 * ∫ (x : X), w 0 1 2 x
    linarith
  --> ⊢ Integrable (w 0 1 2) volume
  all_goals repeat' first | with_reducible apply Integrable.add | with_reducible exact wi _ _ _

lemma kin_swap {u : X → ℝ} (hu : ContDiff ℝ ∞ u) (i j : Fin 3) (hs : ∀ x : X, u (x ∘ Equiv.swap i j) = -u x) (x : X) :
    kinetic u (x ∘ Equiv.swap i j) = kinetic u x := by
  let L : X →L[ℝ] X := ContinuousLinearMap.pi fun a => ContinuousLinearMap.proj (Equiv.swap i j a)
  have a := (dif hu.contDiffAt).hasFDerivAt.comp x L.hasFDerivAt
  --> a : HasFDerivAt (u ∘ ⇑L) (fderiv ℝ u (L x) ∘SL L) x
  rw [show u ∘ L = -u from funext hs] at a
  --> a : HasFDerivAt (-u) (fderiv ℝ u (L x) ∘SL L) x
  have b := a.unique (dif hu.contDiffAt).hasFDerivAt.neg
  --> b : fderiv ℝ u (L x) ∘SL L = -fderiv ℝ u x
  unfold kinetic
  --> ⊢ ∑ i_1, ∑ k, (fderiv ℝ u (x ∘ ⇑(Equiv.swap i j))) (Pi.single i_1 (EuclideanSpace.single k 1)) ^ 2 / 2 = ∑ i, ∑ k, (fderiv ℝ u x) (Pi.single i (EuclideanSpace.single k 1)) ^ 2 / 2
  rw [← Equiv.sum_comp (Equiv.swap i j)]
  --> ⊢ ∑ i_1, ∑ k, … (Pi.single ((Equiv.swap i j) i_1) (EuclideanSpace.single k 1)) ^ 2 / 2 = …
  refine Finset.sum_congr rfl fun a _ => Finset.sum_congr rfl fun k _ => ?_
  --> a : Fin 3;  x✝¹ : a ∈ Finset.univ;  k : Fin 3;  x✝ : k ∈ Finset.univ
  --> ⊢ … (Pi.single ((Equiv.swap i j) a) (EuclideanSpace.single k 1)) ^ 2 / 2 = (fderiv ℝ u x) (Pi.single a (EuclideanSpace.single k 1)) ^ 2 / 2
  have d : L (Pi.single a (EuclideanSpace.single k 1)) = Pi.single (Equiv.swap i j a) (EuclideanSpace.single k 1) := by
    funext z; /-> z : Fin 3  ⊢ L (Pi.single a (EuclideanSpace.single k 1)) z = Pi.single ((Equiv.swap i j) a) (EuclideanSpace.single k 1) z -/ simp [L, Pi.single_apply, Equiv.swap_apply_eq_iff]
  have := congrArg (fun M => M (Pi.single a (EuclideanSpace.single k 1)) ^ 2 / 2) b
  --> this : (fderiv ℝ u (L x) ∘SL L) (Pi.single a (EuclideanSpace.single k 1)) ^ 2 / 2 = (-fderiv ℝ u x) (Pi.single a (EuclideanSpace.single k 1)) ^ 2 / 2
  simp only [ContinuousLinearMap.comp_apply, d, neg_apply, neg_sq] at this
  --> this : (fderiv ℝ u (L x)) (Pi.single ((Equiv.swap i j) a) (EuclideanSpace.single k 1)) ^ 2 / 2 = (fderiv ℝ u x) … ^ 2 / 2
  exact this

def V (z : ℝ) (x : X) : ℝ := 1 / ‖x 0 - x 1‖ + 1 / ‖x 0 - x 2‖ + 1 / ‖x 1 - x 2‖ - z * (1 / ‖x 0‖ + 1 / ‖x 1‖ + 1 / ‖x 2‖)
lemma pot_eq (z : ℝ) (x : X) : potential [(z, !₂[0, 0, 0])] x = V z x := by
  have h : (!₂[0, 0, 0] : Space) = 0 := by ext i; /-> i : Fin 3  ⊢ !₂[0, 0, 0].ofLp i = WithLp.ofLp 0 i -/ fin_cases i <;> simp
  simp only [potential, V, h, Fin.sum_univ_three, show Finset.Iio (0 : Fin 3) = ∅ by decide,
    show Finset.Iio (1 : Fin 3) = {0} by decide, show Finset.Iio (2 : Fin 3) = {0, 1} by decide]
  --> ⊢ ∑ x_1 ∈ ∅, 1 / ‖x 0 - x x_1‖ - (List.map (fun n => n.1 / ‖x 0 - n.2‖) [(z, 0)]).sum + (∑ x_1 ∈ {0}, 1 / ‖x 1 - x x_1‖ - (List.map (fun n => n.1 / ‖x 1 - n.2‖) [(z, 0)]).sum) + (∑ x_1 ∈ {0, 1}, 1 / ‖x 2 - x x_1‖ - (List.map (fun n => n.1 / ‖x 2 - n.2‖) [(z, 0)]).sum) = 1 / ‖x 0 - x 1‖ + 1 / ‖x 0 - x 2‖ + 1 / ‖x 1 - x 2‖ - z * (1 / ‖x 0‖ + 1 / ‖x 1‖ + 1 / ‖x 2‖)
  simp [norm_sub_rev (x 1) (x 0), norm_sub_rev (x 2)]; /-> ⊢ -(z / ‖x 0‖) + (‖x 0 - x 1‖⁻¹ - z / ‖x 1‖) + (‖x 0 - x 2‖⁻¹ + ‖x 1 - x 2‖⁻¹ - z / ‖x 2‖) = ‖x 0 - x 1‖⁻¹ + ‖x 0 - x 2‖⁻¹ + ‖x 1 - x 2‖⁻¹ - z * (‖x 0‖⁻¹ + ‖x 1‖⁻¹ + ‖x 2‖⁻¹) -/ ring
lemma V_swap (z : ℝ) (i j : Fin 3) (x : X) : V z (x ∘ Equiv.swap i j) = V z x := by
  fin_cases i <;> fin_cases j <;> simp [V, Equiv.swap_apply_def, norm_sub_rev (x 1) (x 0), norm_sub_rev (x 2)] <;> ring
lemma det_swap (i j : Fin 3) (h : i ≠ j) (x : X) : det (x ∘ Equiv.swap i j) = -det x := by
  fin_cases i <;> fin_cases j <;> first | exact (h rfl).elim | (simp [det, Equiv.swap_apply_def]; ring)

/-- What Barta's method needs of the vector field `F`. -/
structure Barta (z c en : ℝ) (F : ι → X → ℝ) : Prop where
  sm : ∀ m, Sm (F m)
  bulk : ∀ x, det x ≠ 0 → rr c 0 x < rr c 1 x → rr c 1 x < rr c 2 x →
    ∑ m, (D (c • ee m) (F m) x + F m x ^ 2) ≤ 2 * c ^ 2 * (V z x - en)
  f01 : ∀ x, det x ≠ 0 → rr c 1 x = rr c 0 x → rr c 1 x < rr c 2 x →
    al (c • ee ·) F (fun y => rr c 1 y - rr c 0 y) x + al (c • ee ·) F (fun y => rr c 1 y - rr c 0 y) (x ∘ Equiv.swap 0 1) ≤ 0
  f12 : ∀ x, det x ≠ 0 → rr c 2 x = rr c 1 x → rr c 0 x < rr c 1 x →
    al (c • ee ·) F (fun y => rr c 2 y - rr c 1 y) x + al (c • ee ·) F (fun y => rr c 2 y - rr c 1 y) (x ∘ Equiv.swap 1 2) ≤ 0
  rsm : ∀ i, Sm (rr c i)
  orth : ∀ i j x, det x ≠ 0 → ∑ m, D (c • ee m) (rr c i) x * D (c • ee m) (rr c j) x = if i = j then 1 else 0

lemma barta_test {z c en : ℝ} {F : ι → X → ℝ} (hc : 0 < c) (B : Barta z c en F) {u : X → ℝ} (hu : Test u)
    (hs : ∀ i j, i ≠ j → ∀ x : X, u (x ∘ Equiv.swap i j) = -u x) : 0 ≤ ∫ x, (kinetic u x + (V z x - en) * u x ^ 2) := by
  by_cases hi : Integrable fun x => kinetic u x + (V z x - en) * u x ^ 2
  swap; /-> hi : ¬Integrable (fun x => kinetic u x + (V z x - en) * u x ^ 2) volume -/ · rw [integral_undef hi]
  --> hi : Integrable (fun x => kinetic u x + (V z x - en) * u x ^ 2) volume
  rw [six hc hi fun i j h x => by simp only [kin_swap hu.sm i j (hs i j h), V_swap, hs i j h, neg_sq]]
  --> ⊢ 0 ≤ 6 * ∫ (x : X), H (rr c 2 x - rr c 1 x) * (H (rr c 1 x - rr c 0 x) * (kinetic u x + (V z x - en) * u x ^ 2))
  have hη := hu.mul (f := u) fun _ _ => hu.sm.contDiffAt
  --> hη : Test fun x => u x * u x
  have ξs : ∀ i m, Sm (D (c • ee m) (rr c i)) := fun i m x hx => D_smooth (B.rsm i x hx)
  have ξa : ∀ k i j x, det x ≠ 0 → al (c • ee ·) (fun m => D (c • ee m) (rr c k)) (fun y => rr c j y - rr c i y) x
      = (if k = j then 1 else 0) - if k = i then 1 else 0 := fun k i j x hx => by
    --> k i j : Fin 3;  x : X;  hx : det x ≠ 0
    --> ⊢ al (fun x => c • ee x) (fun m => D (c • ee m) (rr c k)) (fun y => rr c j y - rr c i y) x = (if k = j then 1 else 0) - if k = i then 1 else 0
    simp only [al, D_sub (B.rsm j x hx) (B.rsm i x hx), mul_sub, Finset.sum_sub_distrib, B.orth _ _ x hx]
  have fc : ∀ i j, i ≠ j → Face (c • ee ·) (fun y => rr c j y - rr c i y) i j := fun i j h =>
    ⟨rr_cont .., fun x hx => (B.rsm j x hx).sub (B.rsm i x hx), rr_ae hc j i h, fun x => by simp [rr],
      fun x hx => by simpa [det_swap i j h], _, ξs j, fun x hx => by simp [ξa _ _ _ x hx, h.symm]⟩
  have := corner _ (fc 0 1 (by decide)) (fc 1 2 (by decide)) hη (fun x => mul_self_nonneg _)
    (fun i j h x => by simp [hs i j h]) B.sm (ξs 2) (fun x hx => by simp [ξa _ _ _ x hx])
    (fun x h => by change rr c 2 x - rr c 0 x = _; linarith) (fun x h => by change rr c 2 x - rr c 0 x = _; /-> x : X;  h : rr c 2 x - rr c 1 x = 0  ⊢ rr c 2 x - rr c 0 x = rr c 1 x - rr c 0 x -/ linarith)
    (fun x hx a b => B.f01 x hx (sub_eq_zero.1 a) (sub_pos.1 b)) (fun x hx a b => B.f12 x hx (sub_eq_zero.1 a) (sub_pos.1 b))
  --> this : 0 ≤ ∫ (x : X), H (rr c 2 x - rr c 1 x) * (H (rr c 1 x - rr c 0 x) * dv (fun x => c • ee x) (fun x => u x * u x) F x)
  refine mul_nonneg (by norm_num) (nonneg_of_mul_nonneg_right ?_ (show 0 < 2 * c ^ 2 by positivity))
  --> ⊢ 0 ≤ 2 * c ^ 2 * …
  rw [← integral_const_mul]
  --> ⊢ 0 ≤ ∫ (a : X), 2 * c ^ 2 * (H (rr c 2 a - rr c 1 a) * (H (rr c 1 a - rr c 0 a) * (kinetic u a + (V z a - en) * u a ^ 2)))
  refine this.trans (integral_mono (H_int (rr_cont ..) (H_int (rr_cont ..) (dv_int _ hη B.sm).1))
    ((H_int (rr_cont ..) (H_int (rr_cont ..) hi)).const_mul _) fun x => ?_)
  --> x : X
  --> ⊢ H (rr c 2 x - rr c 1 x) * (H (rr c 1 x - rr c 0 x) * dv (fun x => c • ee x) (fun x => u x * u x) F x) ≤ 2 * c ^ 2 * (H (rr c 2 x - rr c 1 x) * (H (rr c 1 x - rr c 0 x) * (kinetic u x + (V z x - en) * u x ^ 2)))
  simp only [H, sub_pos]
  --> ⊢ (if rr c 1 x < rr c 2 x then 1 else 0) * ((if rr c 0 x < rr c 1 x then 1 else 0) * …) ≤ 2 * c ^ 2 * ((if rr c 1 x < rr c 2 x then 1 else 0) * ((if rr c 0 x < rr c 1 x then 1 else 0) * …))
  split_ifs with a b <;> simp only [zero_mul, mul_zero, one_mul, le_refl]
  --> a : rr c 1 x < rr c 2 x;  b : rr c 0 x < rr c 1 x
  --> ⊢ dv (fun x => c • ee x) (fun x => u x * u x) F x ≤ 2 * c ^ 2 * (kinetic u x + (V z x - en) * u x ^ 2)
  have k : 2 * c ^ 2 * kinetic u x = ∑ m, D (c • ee m) u x ^ 2 := by
    simp only [kinetic, Fintype.sum_prod_type, Finset.mul_sum, D, ee, map_smul, smul_eq_mul]
    --> ⊢ ∑ x_1, ∑ i, 2 * c ^ 2 * ((fderiv ℝ u x) (Pi.single x_1 (EuclideanSpace.single i 1)) ^ 2 / 2) = ∑ x_1, ∑ x_2, (c * (fderiv ℝ u x) (Pi.single x_1 (EuclideanSpace.single x_2 1))) ^ 2
    exact Finset.sum_congr rfl fun _ _ => Finset.sum_congr rfl fun _ _ => by ring
  rw [mul_add, k]
  --> ⊢ … ≤ ∑ m, D (c • ee m) u x ^ 2 + 2 * c ^ 2 * ((V z x - en) * u x ^ 2)
  by_cases hx : det x = 0
  --> hx : det x = 0
  · simp [dv, hu.zero hx, (hu.der _).zero hx, (hη.der _).zero hx]
  --> hx : ¬det x = 0
  have q := mul_le_mul_of_nonneg_right (B.bulk x hx b a) (sq_nonneg (u x))
  --> q : (∑ m, (D (c • ee m) (F m) x + F m x ^ 2)) * u x ^ 2 ≤ 2 * c ^ 2 * (V z x - en) * u x ^ 2
  rw [← mul_assoc]
  --> ⊢ … ≤ ∑ m, D (c • ee m) u x ^ 2 + 2 * c ^ 2 * (V z x - en) * u x ^ 2
  refine le_trans ?_ (add_le_add le_rfl q)
  --> ⊢ … ≤ ∑ m, D (c • ee m) u x ^ 2 + (∑ m, (D (c • ee m) (F m) x + F m x ^ 2)) * u x ^ 2
  rw [Finset.sum_mul, ← Finset.sum_add_distrib]
  --> ⊢ … ≤ ∑ x_1, (D (c • ee x_1) u x ^ 2 + (D (c • ee x_1) (F x_1) x + F x_1 x ^ 2) * u x ^ 2)
  refine Finset.sum_le_sum fun m _ => ?_
  --> m : ι;  x✝ : m ∈ Finset.univ
  --> ⊢ D ((fun x => c • ee x) m) (fun x => u x * u x) x * F m x + (fun x => u x * u x) x * D ((fun x => c • ee x) m) (F m) x ≤ D (c • ee m) u x ^ 2 + (D (c • ee m) (F m) x + F m x ^ 2) * u x ^ 2
  simp only [D_mul hu.sm.contDiffAt hu.sm.contDiffAt]
  --> ⊢ (D (c • ee m) u x * u x + u x * D (c • ee m) u x) * F m x + u x * u x * D (c • ee m) (F m) x ≤ …
  nlinarith [sq_nonneg (D (c • ee m) u x - u x * F m x)]

/-- Every state of this symmetry vanishes where the electrons are coplanar with the nucleus. -/
lemma node {ψ : X → ℝ} (h : IsPseudoscalar ψ) (x : X) (hx : det x = 0) : ψ x = 0 := by
  obtain ⟨v, v0, hv⟩ := (Matrix.exists_mulVec_eq_zero_iff (M := Matrix.of fun i k => x i k)).2
    (by rw [← hx, Matrix.det_fin_three]; simp [det]; ring)
  --> v : Fin 3 → ℝ;  v0 : v ≠ 0;  hv : (Matrix.of fun i k => (x i).ofLp k).mulVec v = 0
  have w0 : (WithLp.toLp 2 v : Space) ≠ 0 := by simpa using v0
  have := h _ (norm_smul_inv_norm (𝕜 := ℝ) w0) x
  --> this : ψ (mirror ((↑‖WithLp.toLp 2 v‖)⁻¹ • WithLp.toLp 2 v) ∘ x) = -ψ x
  rw [show mirror _ ∘ x = x from funext fun i => ?_] at this
  --> this : ψ x = -ψ x
  · linarith
  --> i : Fin 3  ⊢ (mirror ((↑‖WithLp.toLp 2 v‖)⁻¹ • WithLp.toLp 2 v) ∘ x) i = x i
  have z : inner ℝ (WithLp.toLp 2 v : Space) (x i) = 0 := by
    simpa [Matrix.mulVec, dotProduct, PiLp.inner_apply] using congrFun hv i
  simp [mirror, inner_smul_left, z]

lemma kin_int {ψ : X → ℝ} (h : ContDiff ℝ ∞ ψ) (cs : HasCompactSupport ψ) : Integrable (kinetic ψ) := by
  refine integrable_finsetSum _ fun i _ => integrable_finsetSum _ fun k _ => Integrable.div_const ?_ _
  --> i : Fin 3;  x✝¹ : i ∈ Finset.univ;  k : Fin 3;  x✝ : k ∈ Finset.univ
  --> ⊢ Integrable (fun a => (fderiv ℝ ψ a) (Pi.single i (EuclideanSpace.single k 1)) ^ 2) volume
  simp only [sq]
  --> ⊢ Integrable (fun a => … * (fderiv ℝ ψ a) (Pi.single i (EuclideanSpace.single k 1))) volume
  have c : Continuous fun x => fderiv ℝ ψ x (ee (i, k)) := (h.continuous_fderiv (by simp)).clm_apply continuous_const
  exact (c.mul c).integrable_of_hasCompactSupport (cs.fderiv_apply ℝ _).mul_right

lemma pot_int {ψ : X → ℝ} (h : ContDiff ℝ ∞ ψ) (cs : HasCompactSupport ψ) (nd : ∀ x, det x = 0 → ψ x = 0) (z : ℝ) :
    Integrable fun x => V z x * ψ x ^ 2 := by
  obtain ⟨L, hL⟩ := h.lipschitzWith_of_hasCompactSupport cs (by simp)
  --> L : NNReal;  hL : LipschitzWith L ψ
  have key : ∀ (i : Fin 3) (w : X → Space), Continuous w → (∀ x, det (x - Pi.single i (w x)) = 0) → Integrable fun x => ψ x / ‖w x‖ * ψ x := by
    intro i w hw hd
    --> i : Fin 3;  w : X → Space;  hw : Continuous w;  hd : ∀ (x : X), det (x - Pi.single i (w x)) = 0
    refine (h.continuous.integrable_of_hasCompactSupport cs).bdd_mul (c := L)
      (h.continuous.measurable.div hw.norm.measurable).aestronglyMeasurable (.of_forall fun x => ?_)
    --> x : X  ⊢ ‖ψ x / ‖w x‖‖ ≤ ↑L
    have := hL.dist_le_mul x (x - Pi.single i (w x))
    --> this : dist (ψ x) (ψ (x - Pi.single i (w x))) ≤ ↑L * dist x (x - Pi.single i (w x))
    simp only [nd _ (hd x), dist_eq_norm, sub_zero, sub_sub_cancel, Pi.norm_single] at this
    --> this : ‖ψ x‖ ≤ ↑L * ‖w x‖
    rw [norm_div, norm_norm]; /-> ⊢ ‖ψ x‖ / ‖w x‖ ≤ ↑L -/ exact div_le_of_le_mul₀ (norm_nonneg _) L.2 this
  have a := fun i => key i (fun x => x i) (by fun_prop) fun x => by fin_cases i <;> simp [det]
  --> a : ∀ (i : Fin 3), Integrable (fun x => ψ x / ‖x i‖ * ψ x) volume
  have b := key 0 (fun x => x 0 - x 1) (by fun_prop) fun x => by simp [det]; /-> x : X  ⊢ (x 1).ofLp 0 * ((x 1).ofLp 1 * (x 2).ofLp 2 - (x 1).ofLp 2 * (x 2).ofLp 1) + (x 1).ofLp 1 * ((x 1).ofLp 2 * (x 2).ofLp 0 - (x 1).ofLp 0 * (x 2).ofLp 2) + (x 1).ofLp 2 * ((x 1).ofLp 0 * (x 2).ofLp 1 - (x 1).ofLp 1 * (x 2).ofLp 0) = 0 -/ ring
  --> b : Integrable (fun x => ψ x / ‖x 0 - x 1‖ * ψ x) volume
  have c := key 0 (fun x => x 0 - x 2) (by fun_prop) fun x => by simp [det]; /-> x : X  ⊢ (x 2).ofLp 0 * ((x 1).ofLp 1 * (x 2).ofLp 2 - (x 1).ofLp 2 * (x 2).ofLp 1) + (x 2).ofLp 1 * ((x 1).ofLp 2 * (x 2).ofLp 0 - (x 1).ofLp 0 * (x 2).ofLp 2) + (x 2).ofLp 2 * ((x 1).ofLp 0 * (x 2).ofLp 1 - (x 1).ofLp 1 * (x 2).ofLp 0) = 0 -/ ring
  --> c : Integrable (fun x => ψ x / ‖x 0 - x 2‖ * ψ x) volume
  have d := key 1 (fun x => x 1 - x 2) (by fun_prop) fun x => by simp [det]; /-> x : X  ⊢ (x 0).ofLp 0 * ((x 2).ofLp 1 * (x 2).ofLp 2 - (x 2).ofLp 2 * (x 2).ofLp 1) + (x 0).ofLp 1 * ((x 2).ofLp 2 * (x 2).ofLp 0 - (x 2).ofLp 0 * (x 2).ofLp 2) + (x 0).ofLp 2 * ((x 2).ofLp 0 * (x 2).ofLp 1 - (x 2).ofLp 1 * (x 2).ofLp 0) = 0 -/ ring
  --> d : Integrable (fun x => ψ x / ‖x 1 - x 2‖ * ψ x) volume
  refine (((b.add c).add d).sub ((((a 0).add (a 1)).add (a 2)).const_mul z)).congr (.of_forall fun x => ?_)
  --> x : X
  --> ⊢ ((((fun x => ψ x / ‖x 0 - x 1‖ * ψ x) + fun x => ψ x / ‖x 0 - x 2‖ * ψ x) + fun x => ψ x / ‖x 1 - x 2‖ * ψ x) - fun x => z * (((fun x => ψ x / ‖x 0‖ * ψ x) + fun x => ψ x / ‖x 1‖ * ψ x) + fun x => ψ x / ‖x 2‖ * ψ x) x) x = (fun x => V z x * ψ x ^ 2) x
  simp only [V, Pi.add_apply, Pi.sub_apply]; /-> ⊢ ψ x / ‖x 0 - x 1‖ * ψ x + ψ x / ‖x 0 - x 2‖ * ψ x + ψ x / ‖x 1 - x 2‖ * ψ x - z * (ψ x / ‖x 0‖ * ψ x + ψ x / ‖x 1‖ * ψ x + ψ x / ‖x 2‖ * ψ x) = (1 / ‖x 0 - x 1‖ + 1 / ‖x 0 - x 2‖ + 1 / ‖x 1 - x 2‖ - z * (1 / ‖x 0‖ + 1 / ‖x 1‖ + 1 / ‖x 2‖)) * ψ x ^ 2 -/ ring

/-- A smooth odd function that is zero near zero and the identity far from it. -/
lemma trunc : ∃ (T : ℝ → ℝ) (C : ℝ), ContDiff ℝ ∞ T ∧ (∀ t, T (-t) = -T t) ∧ (∀ t, |t| ≤ 1 → T t = 0) ∧ deriv T 0 = 0 ∧
    (∀ t, 2 < |t| → T t = t ∧ deriv T t = 1) ∧ (∀ t, T t ^ 2 ≤ t ^ 2) ∧ ∀ t, deriv T t ^ 2 ≤ C := by
  let b : ContDiffBump (0 : ℝ) := ⟨1, 2, one_pos, one_lt_two⟩
  have sm : ContDiff ℝ ∞ fun t => t * b t := contDiff_id.mul b.contDiff
  obtain ⟨C, hC⟩ := (sm.continuous_deriv (by simp)).bounded_above_of_compact_support (b.hasCompactSupport.mul_left (f := id)).deriv
  --> C : ℝ;  hC : ∀ (x : ℝ), ‖deriv (fun t => t * ↑b t) x‖ ≤ C
  have d : ∀ t, deriv (fun t => t - t * b t) t = 1 - deriv (fun t => t * b t) t := fun t =>
    ((hasDerivAt_id t).sub (sm.differentiable (by simp) t).hasDerivAt).deriv
  have one : ∀ t, |t| ≤ 1 → t - t * b t = 0 := fun t h => by rw [b.one_of_mem_closedBall (by simpa [b] using h)]; /-> t : ℝ;  h : |t| ≤ 1  ⊢ t - t * 1 = 0 -/ ring
  have zero : ∀ t, 2 < |t| → t - t * b t = t := fun t h => by rw [b.zero_of_le_dist (by simpa [b] using h.le)]; /-> t : ℝ;  h : 2 < |t|  ⊢ t - t * 0 = t -/ ring
  refine ⟨fun t => t - t * b t, (1 + C) ^ 2, contDiff_id.sub sm, fun t => by simp only [b.neg]; ring, one, ?_, fun t h => ⟨zero t h, ?_⟩, fun t => ?_, fun t => ?_⟩
  --> ⊢ deriv (fun t => t - t * ↑b t) 0 = 0
  · have : (fun t => t - t * b t) =ᶠ[𝓝 0] fun _ => 0 := ((continuous_abs.tendsto (0 : ℝ)).eventually (ge_mem_nhds (by simp))).mono one
    --> this : (fun t => t - t * ↑b t) =ᶠ[𝓝 0] fun x => 0
    simp [this.deriv_eq]
  --> t : ℝ;  h : 2 < |t|  ⊢ deriv (fun t => t - t * ↑b t) t = 1
  · have : (fun t => t - t * b t) =ᶠ[𝓝 t] fun t => t := ((continuous_abs.tendsto t).eventually (lt_mem_nhds h)).mono zero
    simp [this.deriv_eq]
  --> t : ℝ  ⊢ (fun t => t - t * ↑b t) t ^ 2 ≤ t ^ 2
  · nlinarith [mul_nonneg (sq_nonneg t) (mul_nonneg (b.nonneg (x := t)) (show 0 ≤ 2 - b t by linarith [b.le_one (x := t)]))]
  --> t : ℝ  ⊢ deriv (fun t => t - t * ↑b t) t ^ 2 ≤ (1 + C) ^ 2
  · have := abs_le.1 (show |_| ≤ C from hC t)
    --> this : -C ≤ deriv (fun t => t * ↑b t) t ∧ deriv (fun t => t * ↑b t) t ≤ C
    rw [d]; /-> ⊢ (1 - deriv (fun t => t * ↑b t) t) ^ 2 ≤ (1 + C) ^ 2 -/ apply sq_le_sq' <;> linarith

theorem barta {z c en : ℝ} {F : ι → X → ℝ} (hc : 0 < c) (B : Barta z c en F) (ψ : X → ℝ) (hψ : IsState 3 3 ψ)
    (hp : IsPseudoscalar ψ) : en ≤ energy [(z, !₂[0, 0, 0])] ψ := by
  obtain ⟨sm, cs, anti, nrm⟩ := hψ
  --> sm : ContDiff ℝ ∞ ψ;  cs : HasCompactSupport ψ
  --> anti : ∀ (i j : Fin 3), i ≠ j → (↑i < 3 ↔ ↑j < 3) → ∀ (x : Fin 3 → Space), ψ (x ∘ ⇑(Equiv.swap i j)) = -ψ x
  --> nrm : ∫ (x : Fin 3 → Space), ψ x ^ 2 = 1
  obtain ⟨T, C, Ts, To, T0, T0', T1, Tb, TC⟩ := trunc
  --> T : ℝ → ℝ;  C : ℝ;  Ts : ContDiff ℝ ∞ T;  To : ∀ (t : ℝ), T (-t) = -T t
  --> T0 : ∀ (t : ℝ), |t| ≤ 1 → T t = 0;  T0' : deriv T 0 = 0
  --> T1 : ∀ (t : ℝ), 2 < |t| → T t = t ∧ deriv T t = 1;  Tb : ∀ (t : ℝ), T t ^ 2 ≤ t ^ 2
  --> TC : ∀ (t : ℝ), deriv T t ^ 2 ≤ C
  have ik := kin_int sm cs
  --> ik : Integrable (kinetic ψ) volume
  have iv := pot_int sm cs (node hp) z
  --> iv : Integrable (fun x => V z x * ψ x ^ 2) volume
  have i2 : Integrable fun x => ψ x ^ 2 := .of_integral_ne_zero (by simp [nrm])
  have iw : Integrable fun x => (V z x - en) * ψ x ^ 2 := by simp only [sub_mul]; /-> ⊢ Integrable (fun x => V z x * ψ x ^ 2 - en * ψ x ^ 2) volume -/ exact iv.sub (i2.const_mul en)
  have k0 : ∀ x, 0 ≤ kinetic ψ x := fun x => by unfold kinetic; /-> x : Fin 3 → Space  ⊢ 0 ≤ ∑ i, ∑ k, (fderiv ℝ ψ x) (Pi.single i (EuclideanSpace.single k 1)) ^ 2 / 2 -/ positivity
  let u := fun (n : ℝ) (x : X) => T (n * ψ x) / n
  have ku : ∀ n > 0, ∀ x, kinetic (u n) x = deriv T (n * ψ x) ^ 2 * kinetic ψ x := fun n hn x => by
    --> n : ℝ;  hn : n > 0;  x : Fin 3 → Space  ⊢ kinetic (u n) x = deriv T (n * ψ x) ^ 2 * kinetic ψ x
    have d : HasDerivAt (fun t => T (n * t) / n) (deriv T (n * ψ x)) (ψ x) :=
      (((Ts.differentiable (by simp) _).hasDerivAt.comp (ψ x) ((hasDerivAt_id (ψ x)).const_mul n)).div_const n).congr_deriv (by simp [hn.ne'])
    have := fun v => D_comp (v := v) sm.contDiffAt d
    --> this : ∀ (v : X), D v (fun y => T (n * ψ y) / n) x = deriv T (n * ψ x) * D v ψ x
    simp only [D] at this
    --> this : ∀ (v : X), (fderiv ℝ (fun y => T (n * ψ y) / n) x) v = deriv T (n * ψ x) * (fderiv ℝ ψ x) v
    simp only [kinetic, u, this, Finset.mul_sum, mul_pow, mul_div_assoc]
  have tu : ∀ n > 0, Test (u n) := fun n hn => by
    --> n : ℝ;  hn : n > 0  ⊢ Test (u n)
    refine ⟨(Ts.comp (contDiff_const.mul sm)).div_const n, cs.comp_left (g := fun t => T (n * t) / n) (by simp [T0]), fun x hx d => ?_⟩
    --> x : X;  hx : x ∈ tsupport (u n);  d : det x = 0  ⊢ False
    have : tsupport (u n) ⊆ {x | 1 ≤ |n * ψ x|} := closure_minimal (fun y hy => show 1 ≤ |n * ψ y| from le_of_not_ge fun h => hy (by simp [u, T0 _ h]))
      (isClosed_le continuous_const (continuous_const.mul sm.continuous).abs)
    have := this hx
    --> this : x ∈ {x | 1 ≤ |n * ψ x|}
    norm_num [node hp x d] at this
  have ms : MeasurableSet {x | ψ x ≠ 0} := (isOpen_ne_fun sm.continuous continuous_const).measurableSet
  have lim : Tendsto (fun n => ∫ x, (kinetic (u n) x + (V z x - en) * u n x ^ 2)) atTop
      (𝓝 (∫ x, ({x | ψ x ≠ 0}.indicator (kinetic ψ) x + (V z x - en) * ψ x ^ 2))) := by
    refine tendsto_integral_filter_of_dominated_convergence (fun x => C * kinetic ψ x + ‖(V z x - en) * ψ x ^ 2‖) ?_ ?_
      ((ik.const_mul C).add iw.norm) (.of_forall fun x => tendsto_const_nhds.congr' ?_)
    --> ⊢ ∀ᶠ (n : ℝ) in atTop, AEStronglyMeasurable (fun x => kinetic (u n) x + (V z x - en) * u n x ^ 2) volume
    · filter_upwards [eventually_gt_atTop 0] with n hn
      --> n : ℝ;  hn : 0 < n
      have := (tu n hn).sm.continuous
      --> this : Continuous (u n)
      exact (kin_int (tu n hn).sm (tu n hn).cs).1.add (Measurable.aestronglyMeasurable (by unfold V; /-> ⊢ Measurable fun x => (1 / ‖x 0 - x 1‖ + 1 / ‖x 0 - x 2‖ + 1 / ‖x 1 - x 2‖ - z * (1 / ‖x 0‖ + 1 / ‖x 1‖ + 1 / ‖x 2‖) - en) * u n x ^ 2 -/ fun_prop))
    --> ⊢ ∀ᶠ (n : ℝ) in atTop, ∀ᵐ (a : Fin 3 → Space), ‖kinetic (u n) a + (V z a - en) * u n a ^ 2‖ ≤ C * kinetic ψ a + ‖(V z a - en) * ψ a ^ 2‖
    · filter_upwards [eventually_gt_atTop 0] with n hn
      --> n : ℝ;  hn : 0 < n
      refine .of_forall fun x => norm_add_le_of_le ?_ ?_
      --> x : Fin 3 → Space  ⊢ ‖kinetic (u n) x‖ ≤ C * kinetic ψ x
      · rw [ku n hn, Real.norm_of_nonneg (mul_nonneg (sq_nonneg _) (k0 x))]; /-> ⊢ deriv T (n * ψ x) ^ 2 * kinetic ψ x ≤ C * kinetic ψ x -/ exact mul_le_mul_of_nonneg_right (TC _) (k0 x)
      --> x : Fin 3 → Space  ⊢ ‖(V z x - en) * u n x ^ 2‖ ≤ ‖(V z x - en) * ψ x ^ 2‖
      · rw [norm_mul, norm_mul, Real.norm_of_nonneg (sq_nonneg _), Real.norm_of_nonneg (sq_nonneg _)]
        --> ⊢ ‖V z x - en‖ * u n x ^ 2 ≤ ‖V z x - en‖ * ψ x ^ 2
        refine mul_le_mul_of_nonneg_left ?_ (norm_nonneg _)
        --> ⊢ u n x ^ 2 ≤ ψ x ^ 2
        simp only [u]; rw [div_pow, div_le_iff₀ (by positivity)]; /-> ⊢ T (n * ψ x) ^ 2 ≤ ψ x ^ 2 * n ^ 2 -/ linarith [Tb (n * ψ x)]
    --> x : Fin 3 → Space  ⊢ (fun x_1 => …) =ᶠ[atTop] fun n => kinetic (u n) x + (V z x - en) * u n x ^ 2
    · by_cases hx : ψ x = 0
      --> hx : ψ x = 0
      · filter_upwards [eventually_gt_atTop 0] with n hn
        --> n : ℝ;  hn : 0 < n
        --> ⊢ {x | ψ x ≠ 0}.indicator (kinetic ψ) x + (V z x - en) * ψ x ^ 2 = kinetic (u n) x + (V z x - en) * u n x ^ 2
        rw [ku n hn]; /-> ⊢ … = deriv T (n * ψ x) ^ 2 * kinetic ψ x + (V z x - en) * u n x ^ 2 -/ simp [u, hx, T0, T0']
      --> hx : ¬ψ x = 0
      · filter_upwards [eventually_gt_atTop 0, (tendsto_id.atTop_mul_const (abs_pos.2 hx)).eventually_gt_atTop 2] with n hn h2
        --> n : ℝ;  hn : 0 < n;  h2 : 2 < id n * |ψ x|
        --> ⊢ {x | ψ x ≠ 0}.indicator (kinetic ψ) x + (V z x - en) * ψ x ^ 2 = kinetic (u n) x + (V z x - en) * u n x ^ 2
        have := T1 (n * ψ x) (by rwa [abs_mul, abs_of_pos hn])
        --> this : T (n * ψ x) = n * ψ x ∧ deriv T (n * ψ x) = 1
        rw [ku n hn]; simp [u, hx, this, hn.ne']
  have pos := ge_of_tendsto lim ((eventually_gt_atTop 0).mono fun n hn => barta_test hc B (tu n hn) fun i j h x => by
    --> n : ℝ;  hn : 0 < n;  i j : Fin 3;  h : i ≠ j;  x : X  ⊢ u n (x ∘ ⇑(Equiv.swap i j)) = -u n x
    simp [u, anti i j h (by simp), To, neg_div])
  --> pos : 0 ≤ ∫ (x : X), {x | ψ x ≠ 0}.indicator (kinetic ψ) x + (V z x - en) * ψ x ^ 2
  have le := pos.trans (integral_mono (g := fun x => (kinetic ψ x + V z x * ψ x ^ 2) - en * ψ x ^ 2) ((ik.indicator ms).add iw) ((ik.add iv).sub (i2.const_mul en)) fun x => by
    --> x : Fin 3 → Space
    --> ⊢ {x | ψ x ≠ 0}.indicator (kinetic ψ) x + (V z x - en) * ψ x ^ 2 ≤ (fun x => kinetic ψ x + V z x * ψ x ^ 2 - en * ψ x ^ 2) x
    have := Set.indicator_le_self' (s := {x | ψ x ≠ 0}) (fun x _ => k0 x) x
    --> this : {x | ψ x ≠ 0}.indicator (kinetic ψ) x ≤ kinetic ψ x
    dsimp only; /-> ⊢ {x | ψ x ≠ 0}.indicator (kinetic ψ) x + (V z x - en) * ψ x ^ 2 ≤ kinetic ψ x + V z x * ψ x ^ 2 - en * ψ x ^ 2 -/ linarith)
  --> le : 0 ≤ ∫ (x : Fin 3 → Space), kinetic ψ x + V z x * ψ x ^ 2 - en * ψ x ^ 2
  rw [integral_sub (f := fun x => kinetic ψ x + V z x * ψ x ^ 2) (ik.add iv) (i2.const_mul en), integral_const_mul, nrm] at le
  --> le : 0 ≤ (∫ (a : Fin 3 → Space), kinetic ψ a + V z a * ψ a ^ 2) - en * 1
  simp only [energy, pot_eq]; /-> ⊢ en ≤ ∫ (x : Fin 3 → Space), kinetic ψ x + V z x * ψ x ^ 2 -/ linarith
end He
end

/-! # The polynomial inequalities that the trial function must satisfy -/
noncomputable section
namespace He
open MvPolynomial

/-- The unit of length, the charge and the energy in that unit, and four parameters of the exponent. -/
structure Par where
  (cc zc ec ga ka nu mu : ℝ)
/-- Coordinates, some abbreviations, and the trial polynomial with its derivatives. -/
structure Pt where
  (p s a b e u v w A B C P : ℝ)
  P1 : Fin 6 → ℝ
  P2 : Fin 6 → Fin 6 → ℝ
abbrev Poly := MvPolynomial (Fin 6) ℝ
def pt (P : Poly) (p y s a b e : ℝ) : Pt :=
  ⟨p, s, a, b, e, 1 - s, 1 - y, y + s * (1 - y), 1 + p * (2 * a - 1), y + s * (1 - y) * (1 + p * (2 * b - 1)), y + 2 * s * (1 - y) * e,
    eval ![p, y, s, a, b, e] P, fun k => eval ![p, y, s, a, b, e] (pderiv k P), fun k l => eval ![p, y, s, a, b, e] (pderiv l (pderiv k P))⟩

def X0 (K : Par) (Y : Pt) : ℝ :=
  (Y.p*Y.s*(2*K.ec*Y.p*Y.s*Y.w + 3*K.ga^2*Y.p*Y.s*Y.w + 2*K.ga*K.ka*Y.p^3*Y.s^2*Y.v^2*Y.w - 2*K.ga*K.ka*Y.p^3*Y.s^2*Y.v*Y.w + 2*K.ga*K.ka*Y.p^3*Y.s*Y.v*Y.w + 2*K.ga*K.ka*Y.p^3*Y.s*Y.w - 4*K.ga*K.ka*Y.p^2*Y.s*Y.v*Y.w - 4*K.ga*K.ka*Y.p^2*Y.s*Y.w + 2*K.ga*K.ka*Y.p*Y.s^2*Y.v^2*Y.w - 2*K.ga*K.ka*Y.p*Y.s^2*Y.v*Y.w - 2*K.ga*K.ka*Y.p*Y.s*Y.v*Y.w + 18*K.ga*K.ka*Y.p*Y.s*Y.w + 2*K.ga*K.mu*Y.p*Y.s*Y.u*Y.w + 2*K.ga*K.nu*Y.p*Y.s*Y.u*Y.v*Y.w - 4*K.ga*Y.p*Y.s*Y.u*Y.v - 4*K.ga*Y.p*Y.u*Y.w - 4*K.ga*Y.u*Y.w + K.ka^2*Y.p^5*Y.s^3*Y.v^4*Y.w + K.ka^2*Y.p^5*Y.s^3*Y.v^2*Y.w - 2*K.ka^2*Y.p^5*Y.s^2*Y.v^2*Y.w - 2*K.ka^2*Y.p^5*Y.s^2*Y.v*Y.w + K.ka^2*Y.p^5*Y.s*Y.v^2*Y.w + 2*K.ka^2*Y.p^5*Y.s*Y.v*Y.w + K.ka^2*Y.p^5*Y.s*Y.w + 2*K.ka^2*Y.p^3*Y.s^3*Y.v^4*Y.w + 2*K.ka^2*Y.p^3*Y.s^3*Y.v^2*Y.w - 8*K.ka^2*Y.p^3*Y.s^2*Y.v*Y.w + 2*K.ka^2*Y.p^3*Y.s*Y.v^2*Y.w + 12*K.ka^2*Y.p^3*Y.s*Y.v*Y.w + 10*K.ka^2*Y.p^3*Y.s*Y.w - 24*K.ka^2*Y.p^2*Y.s*Y.v*Y.w - 24*K.ka^2*Y.p^2*Y.s*Y.w + K.ka^2*Y.p*Y.s^3*Y.v^4*Y.w + K.ka^2*Y.p*Y.s^3*Y.v^2*Y.w + 2*K.ka^2*Y.p*Y.s^2*Y.v^2*Y.w - 6*K.ka^2*Y.p*Y.s^2*Y.v*Y.w + K.ka^2*Y.p*Y.s*Y.v^2*Y.w - 6*K.ka^2*Y.p*Y.s*Y.v*Y.w + 45*K.ka^2*Y.p*Y.s*Y.w - 2*K.ka*K.mu*Y.p^3*Y.s^2*Y.u*Y.v*Y.w + 2*K.ka*K.mu*Y.p^3*Y.s*Y.u*Y.v*Y.w + 2*K.ka*K.mu*Y.p^3*Y.s*Y.u*Y.w - 2*K.ka*K.mu*Y.p*Y.s^2*Y.u*Y.v*Y.w - 2*K.ka*K.mu*Y.p*Y.s*Y.u*Y.v*Y.w + 6*K.ka*K.mu*Y.p*Y.s*Y.u*Y.w + 2*K.ka*K.nu*Y.p^3*Y.s^2*Y.u*Y.v^3*Y.w + 2*K.ka*K.nu*Y.p*Y.s^2*Y.u*Y.v^3*Y.w + 2*K.ka*Y.p^3*Y.s^2*Y.u*Y.v^3*Y.w - 4*K.ka*Y.p^3*Y.s^2*Y.u*Y.v^3 + K.ka*Y.p^3*Y.s^2*Y.u*Y.v*Y.w + K.ka*Y.p^3*Y.s*Y.u^2*Y.v*Y.w + K.ka*Y.p^3*Y.s*Y.u*Y.v*Y.w - 2*K.ka*Y.p^3*Y.u*Y.v*Y.w - 2*K.ka*Y.p^3*Y.u*Y.w + 2*K.ka*Y.p*Y.s^2*Y.u*Y.v^3*Y.w - 4*K.ka*Y.p*Y.s^2*Y.u*Y.v^3 + K.ka*Y.p*Y.s^2*Y.u*Y.v*Y.w + K.ka*Y.p*Y.s*Y.u^2*Y.v*Y.w + 5*K.ka*Y.p*Y.s*Y.u*Y.v*Y.w + 14*K.ka*Y.p*Y.u*Y.v*Y.w - 2*K.ka*Y.p*Y.u*Y.w - 24*K.ka*Y.u*Y.w + K.mu^2*Y.p*Y.s*Y.u^2*Y.w + K.mu*Y.p*Y.s*Y.u^2*Y.w - 4*K.mu*Y.p*Y.u^2*Y.w + K.nu^2*Y.p*Y.s*Y.u^2*Y.v^2*Y.w + K.nu*Y.p*Y.s*Y.u^2*Y.v^2*Y.w - 4*K.nu*Y.p*Y.s*Y.u^2*Y.v^2 + 2*K.zc*Y.p*Y.s*Y.u*Y.v + 2*K.zc*Y.p*Y.u*Y.w + 2*K.zc*Y.u*Y.w)) * Y.P
  + (-Y.p*Y.u*Y.w*(-2*K.ga*Y.p^2*Y.s + 2*K.ga*Y.p*Y.s + 2*K.ka*Y.p^4*Y.s^2*Y.v - 2*K.ka*Y.p^4*Y.s*Y.v - 2*K.ka*Y.p^4*Y.s + 2*K.ka*Y.p^2*Y.s^2*Y.v - 2*K.ka*Y.p^2*Y.s*Y.v - 10*K.ka*Y.p^2*Y.s + 12*K.ka*Y.p*Y.s - 2*K.mu*Y.p^2*Y.s*Y.u - Y.p^2*Y.s*Y.u - Y.p^2*Y.u^2 + 3*Y.p^2*Y.u - 4*Y.u)) * Y.P1 0
  + (Y.p^2*Y.u^2*Y.w*(Y.p^2 + 1)) * Y.P2 0 0
  + (2*Y.p^3*Y.s*Y.u^2*Y.v*Y.w) * Y.P2 0 1
  + (-2*Y.p^3*Y.s*Y.u^3*Y.w) * Y.P2 0 2
  + (-2*Y.p^2*Y.s*Y.u*Y.v*(K.ga*Y.s*Y.v*Y.w - K.ga*Y.s*Y.w + K.ka*Y.p^2*Y.s^2*Y.v^3*Y.w + K.ka*Y.p^2*Y.s^2*Y.v*Y.w - K.ka*Y.p^2*Y.s*Y.v*Y.w - K.ka*Y.p^2*Y.s*Y.w + K.ka*Y.s^2*Y.v^3*Y.w + K.ka*Y.s^2*Y.v*Y.w + K.ka*Y.s*Y.v*Y.w - 3*K.ka*Y.s*Y.w - K.mu*Y.s*Y.u*Y.w + K.nu*Y.s*Y.u*Y.v^2*Y.w + Y.s*Y.u*Y.v^2*Y.w - 2*Y.s*Y.u*Y.v^2 + 2*Y.u*Y.w)) * Y.P1 1
  + (Y.p^2*Y.s^2*Y.u^2*Y.v^2*Y.w*(Y.v^2 + 1)) * Y.P2 1 1
  + (-2*Y.p^2*Y.s^2*Y.u^3*Y.v*Y.w) * Y.P2 1 2
  + (2*Y.p^2*Y.s*Y.u^2*Y.w*(-K.ga*Y.s + K.ka*Y.p^2*Y.s^2*Y.v - K.ka*Y.p^2*Y.s*Y.v - K.ka*Y.p^2*Y.s + K.ka*Y.s^2*Y.v + K.ka*Y.s*Y.v - 3*K.ka*Y.s - K.mu*Y.s*Y.u - Y.s*Y.u + 2*Y.u)) * Y.P1 2
  + (Y.p^2*Y.s^2*Y.u^4*Y.w) * Y.P2 2 2
  + (-2*Y.u^2*Y.w*(2*Y.a + Y.p - 1)) * Y.P1 3
  + (-2*Y.u^2*(2*Y.b*Y.w + Y.p*Y.s*Y.v - Y.w)) * Y.P1 4
  + (-2*Y.p^2*Y.u^2*(2*Y.e*Y.w + Y.s*Y.v - Y.w)) * Y.P1 5
def X1 (K : Par) (Y : Pt) : ℝ :=
  (-2*K.cc*Y.p^2*Y.s*Y.u*Y.w) * Y.P
  + (-2*Y.a*Y.p^2*Y.u^2*Y.w*(Y.a - 1)*(Y.p^2 + 1)) * Y.P2 0 3
  + (-2*Y.a*Y.p^3*Y.s*Y.u^2*Y.v*Y.w*(Y.a - 1)) * Y.P2 1 3
  + (2*Y.a*Y.p^3*Y.s*Y.u^3*Y.w*(Y.a - 1)) * Y.P2 2 3
  + (2*Y.p*Y.u*Y.w*(-K.ga*Y.a^2*Y.p^2*Y.s + K.ga*Y.a^2*Y.p*Y.s + K.ga*Y.a*Y.p^2*Y.s - K.ga*Y.a*Y.p*Y.s + K.ka*Y.a^2*Y.p^4*Y.s^2*Y.v - K.ka*Y.a^2*Y.p^4*Y.s*Y.v - K.ka*Y.a^2*Y.p^4*Y.s + K.ka*Y.a^2*Y.p^2*Y.s^2*Y.v - K.ka*Y.a^2*Y.p^2*Y.s*Y.v - 5*K.ka*Y.a^2*Y.p^2*Y.s + 6*K.ka*Y.a^2*Y.p*Y.s - K.ka*Y.a*Y.p^4*Y.s^2*Y.v + K.ka*Y.a*Y.p^4*Y.s*Y.v + K.ka*Y.a*Y.p^4*Y.s - K.ka*Y.a*Y.p^2*Y.s^2*Y.v + K.ka*Y.a*Y.p^2*Y.s*Y.v + 5*K.ka*Y.a*Y.p^2*Y.s - 6*K.ka*Y.a*Y.p*Y.s - K.mu*Y.a^2*Y.p^2*Y.s*Y.u + K.mu*Y.a*Y.p^2*Y.s*Y.u + Y.a^2*Y.u - Y.a*Y.u + 2*Y.u)) * Y.P1 3
  + (-Y.a*Y.u^2*Y.w*(Y.a - 1)*(Y.p^2 + 1)) * Y.P2 3 3
def X2 (K : Par) (Y : Pt) : ℝ :=
  (-2*K.cc*Y.p^2*Y.s^2*Y.u*Y.v*Y.w) * Y.P
  + (-2*Y.b*Y.p^2*Y.s*Y.u^2*Y.v*Y.w*(Y.b - 1)) * Y.P2 0 4
  + (2*Y.b*Y.p^3*Y.s^3*Y.u^2*Y.v^4*(Y.b - 1)) * Y.P2 1 4
  + (-2*Y.p*Y.s*Y.u*Y.v*(K.ga*Y.b^2*Y.p^2*Y.s^2*Y.v - K.ga*Y.b^2*Y.p*Y.s*Y.w - K.ga*Y.b*Y.p^2*Y.s^2*Y.v + K.ga*Y.b*Y.p*Y.s*Y.w + K.ka*Y.b^2*Y.p^4*Y.s^3*Y.v^3 + K.ka*Y.b^2*Y.p^2*Y.s^3*Y.v^3 + 2*K.ka*Y.b^2*Y.p^2*Y.s*Y.v*Y.w + 2*K.ka*Y.b^2*Y.p^2*Y.s*Y.w - 6*K.ka*Y.b^2*Y.p*Y.s*Y.w - K.ka*Y.b*Y.p^4*Y.s^3*Y.v^3 - K.ka*Y.b*Y.p^2*Y.s^3*Y.v^3 - 2*K.ka*Y.b*Y.p^2*Y.s*Y.v*Y.w - 2*K.ka*Y.b*Y.p^2*Y.s*Y.w + 6*K.ka*Y.b*Y.p*Y.s*Y.w + K.nu*Y.b^2*Y.p^2*Y.s^2*Y.u*Y.v^2 - K.nu*Y.b*Y.p^2*Y.s^2*Y.u*Y.v^2 - Y.b^2*Y.u*Y.w + Y.b*Y.u*Y.w - 2*Y.u*Y.w)) * Y.P1 4
  + (-Y.b*Y.u^2*(Y.b - 1)*(Y.p^2*Y.s^2*Y.v^2 + Y.w^2)) * Y.P2 4 4
def X3 (K : Par) (Y : Pt) : ℝ :=
  (-2*K.cc*Y.p^2*Y.s^2*Y.u*Y.v*Y.w) * Y.P
  + (2*Y.e*Y.p^3*Y.s*Y.u^2*Y.v*Y.w*(Y.e - 1)) * Y.P2 0 5
  + (2*Y.e*Y.p^2*Y.s^2*Y.u^2*Y.v^2*(Y.e - 1)*(Y.s*Y.v^2 + Y.w)) * Y.P2 1 5
  + (-2*Y.e*Y.p^2*Y.s^2*Y.u^3*Y.v*Y.w*(Y.e - 1)) * Y.P2 2 5
  + (-2*Y.p^2*Y.s*Y.u*Y.v*(K.ga*Y.e^2*Y.s^2*Y.v - K.ga*Y.e^2*Y.s*Y.w - K.ga*Y.e*Y.s^2*Y.v + K.ga*Y.e*Y.s*Y.w + K.ka*Y.e^2*Y.p^2*Y.s^3*Y.v^3 + K.ka*Y.e^2*Y.p^2*Y.s^2*Y.v*Y.w - K.ka*Y.e^2*Y.p^2*Y.s*Y.v*Y.w - K.ka*Y.e^2*Y.p^2*Y.s*Y.w + K.ka*Y.e^2*Y.s^3*Y.v^3 + K.ka*Y.e^2*Y.s^2*Y.v*Y.w + K.ka*Y.e^2*Y.s*Y.v*Y.w - 3*K.ka*Y.e^2*Y.s*Y.w - K.ka*Y.e*Y.p^2*Y.s^3*Y.v^3 - K.ka*Y.e*Y.p^2*Y.s^2*Y.v*Y.w + K.ka*Y.e*Y.p^2*Y.s*Y.v*Y.w + K.ka*Y.e*Y.p^2*Y.s*Y.w - K.ka*Y.e*Y.s^3*Y.v^3 - K.ka*Y.e*Y.s^2*Y.v*Y.w - K.ka*Y.e*Y.s*Y.v*Y.w + 3*K.ka*Y.e*Y.s*Y.w - K.mu*Y.e^2*Y.s*Y.u*Y.w + K.mu*Y.e*Y.s*Y.u*Y.w + K.nu*Y.e^2*Y.s^2*Y.u*Y.v^2 - K.nu*Y.e*Y.s^2*Y.u*Y.v^2 - Y.e^2*Y.u*Y.w + Y.e*Y.u*Y.w - 2*Y.u*Y.w)) * Y.P1 5
  + (-Y.e*Y.p^2*Y.u^2*(Y.e - 1)*(Y.s^2*Y.v^2 + Y.w^2)) * Y.P2 5 5
def Y1 (K : Par) (Y : Pt) : ℝ :=
  (Y.p*Y.s^2*Y.v^2*(-Y.A^2*Y.w - 4*Y.B*Y.e^2 + 4*Y.B*Y.e - 4*Y.C*Y.b^2*Y.p^2 + 4*Y.C*Y.b*Y.p^2 + 4*Y.b^2*Y.p^2*Y.w - 8*Y.b*Y.e*Y.p*Y.w - 4*Y.b*Y.p^2*Y.w + 4*Y.b*Y.p*Y.w + 4*Y.e^2*Y.w + 4*Y.e*Y.p*Y.w - 4*Y.e*Y.w + Y.p^2*Y.w - 2*Y.p*Y.w + Y.w)/4) * Y.P2 4 5
def Y2 (K : Par) (Y : Pt) : ℝ :=
  (-Y.p*Y.w*(-Y.A^2*Y.s*Y.v + 4*Y.A*Y.C*Y.e - 2*Y.A*Y.C - 4*Y.A*Y.e^2*Y.s*Y.v + 4*Y.A*Y.e*Y.s*Y.v + 2*Y.B*Y.b*Y.p - 2*Y.B*Y.e - Y.B*Y.p + Y.B + 8*Y.C*Y.a^2*Y.e*Y.p^2 - 4*Y.C*Y.a^2*Y.p^2 - 8*Y.C*Y.a*Y.e*Y.p^2 + 4*Y.C*Y.a*Y.p^2 + 2*Y.C*Y.b*Y.p - 2*Y.C*Y.e - Y.C*Y.p + Y.C)/4) * Y.P2 3 5
def Y3 (K : Par) (Y : Pt) : ℝ :=
  (Y.w*(Y.A^2*Y.s*Y.v - 8*Y.A*Y.B*Y.a*Y.b + 4*Y.A*Y.B*Y.a + 4*Y.A*Y.B*Y.b - 2*Y.A*Y.B + 8*Y.A*Y.a*Y.b^2*Y.p*Y.s*Y.v - 8*Y.A*Y.a*Y.b*Y.p*Y.s*Y.v - 4*Y.A*Y.b^2*Y.p*Y.s*Y.v + 4*Y.A*Y.b*Y.p*Y.s*Y.v + 8*Y.B*Y.a^2*Y.b*Y.p - 4*Y.B*Y.a^2*Y.p - 8*Y.B*Y.a*Y.b*Y.p + 4*Y.B*Y.a*Y.p + 2*Y.B*Y.b*Y.p - 2*Y.B*Y.e - Y.B*Y.p + Y.B + 2*Y.C*Y.b*Y.p - 2*Y.C*Y.e - Y.C*Y.p + Y.C)/4) * Y.P2 3 4
def F1 (K : Par) (Y : Pt) : ℝ :=
  (-Y.B*Y.C*Y.s*(2*K.ka*Y.s*Y.v - 2*K.ka*Y.v - K.mu*Y.u)) * Y.P
  + (2*Y.B*Y.C*Y.u) * Y.P1 0
  + (Y.B*Y.C*Y.s*Y.u*Y.v) * Y.P1 1
  + (-Y.B*Y.C*Y.s*Y.u^2) * Y.P1 2
  + (-Y.B*Y.C*Y.u*(Y.a - 1)) * Y.P1 3
  + (-Y.C*Y.b*Y.s*Y.u*Y.v*(Y.b - 1)) * Y.P1 4
  + (Y.B*Y.e*Y.s*Y.u*Y.v*(Y.e - 1)) * Y.P1 5
def F2 (K : Par) (Y : Pt) : ℝ :=
  (Y.A*Y.s*(2*Y.b*Y.p - Y.p + 1)*(2*K.ka*Y.p^2*Y.s - 2*K.ka*Y.p^2 + 2*K.ka*Y.s - 2*K.ka - K.mu*Y.u + K.nu*Y.u)) * Y.P
  + (-Y.A*Y.p*Y.u*(2*Y.b*Y.p - Y.p + 1)) * Y.P1 0
  + (-2*Y.A*Y.s*Y.u*(2*Y.b*Y.p - Y.p + 1)) * Y.P1 1
  + (Y.A*Y.s*Y.u^2*(2*Y.b*Y.p - Y.p + 1)) * Y.P1 2
  + (Y.a*Y.p*Y.u*(Y.a - 1)*(2*Y.b*Y.p - Y.p + 1)) * Y.P1 3
  + (-Y.A*Y.b*Y.p*Y.u*(Y.b - 1)) * Y.P1 4
  + (-Y.A*Y.u*(Y.e - 1)*(2*Y.b*Y.p - Y.p + 1)) * Y.P1 5
def Q (K : Par) (Y : Pt) : ℝ :=
  (-Y.A*Y.B*Y.C) * X0 K Y
  + (-Y.B*Y.C) * X1 K Y
  + (-Y.A*Y.C) * X2 K Y
  + (-Y.A*Y.B) * X3 K Y
  + (-Y.A*Y.u^2) * Y1 K Y
  + (-Y.B*Y.u^2) * Y2 K Y
  + (-Y.C*Y.u^2) * Y3 K Y

def I01 (t : ℝ) : Prop := 0 ≤ t ∧ t ≤ 1
structure Cert (K : Par) (P : Poly) : Prop where
  pos : ∃ m > 0, ∀ {p y s a b e}, I01 p → I01 y → I01 s → I01 a → I01 b → I01 e → m ≤ (pt P p y s a b e).P
  res : ∀ {p y s a b e}, I01 p → I01 y → I01 s → I01 a → I01 b → I01 e → 0 ≤ Q K (pt P p y s a b e)
  f1 : ∀ {y s a b e}, I01 y → I01 s → I01 a → I01 b → I01 e → 0 ≤ F1 K (pt P 1 y s a b e) + F1 K (pt P 1 y s a e b)
  f2 : ∀ {p s a b e}, I01 p → I01 s → I01 a → I01 b → I01 e → 0 ≤ F2 K (pt P p 0 s a b e) + F2 K (pt P p 0 s b a e)
  c1 : ∀ {y s a b e}, I01 y → I01 s → I01 a → I01 b → I01 e → 0 ≤ (pt P 1 y s a b e).P - (pt P 1 y s a e b).P
  c2 : ∀ {p s a b e}, I01 p → I01 s → I01 a → I01 b → I01 e → 0 ≤ (pt P p 0 s a b e).P - (pt P p 0 s b a e).P
end He
end

/-! # Gradients and Laplacians of functions of the six distances -/
noncomputable section
namespace He
open Filter Topology
open scoped ContDiff

/-- The gradient of `log det`. -/
def cof (z : X) (m : ι) : ℝ := (z (m.1 + 1) (m.2 + 1) * z (m.1 + 2) (m.2 + 2) - z (m.1 + 1) (m.2 + 2) * z (m.1 + 2) (m.2 + 1)) / det z

/-- At `c • z`, in units of `c`, `f` has the value `v` and gradient `G`, and `Δ (det f) / det = L`. -/
structure Jet (c : ℝ) (z : X) (f : X → ℝ) (v : ℝ) (G : ι → ℝ) (L : ℝ) : Prop where
  sm : ∀ᶠ y in 𝓝 (c • z), ContDiffAt ℝ ∞ f y
  val : f (c • z) = v
  gr : ∀ m, D (c • ee m) f (c • z) = G m
  lap : ∑ m, (D (c • ee m) (D (c • ee m) f) (c • z) + 2 * cof z m * G m) = L

section jets
variable {c : ℝ} {z : X} {f g : X → ℝ} {v v' L L' : ℝ} {G G' : ι → ℝ}
lemma Jet.at (h : Jet c z f v G L) : ContDiffAt ℝ ∞ f (c • z) := h.sm.self_of_nhds
lemma Jet.cast (h : Jet c z f v G L) (a : v = v') (b : ∀ m, G m = G' m) (d : L = L') : Jet c z f v' G' L' := by
  rwa [← a, ← d, ← funext b]
lemma Jet.const (a : ℝ) : Jet c z (fun _ => a) a 0 0 :=
  ⟨.of_forall fun _ => contDiffAt_const, rfl, fun _ => D_const a, by
    --> ⊢ ∑ m, (D (c • ee m) (D (c • ee m) fun x => a) (c • z) + 2 * cof z m * 0 m) = 0
    simp [show ∀ v, D v (fun _ => a) = fun _ => 0 from fun v => funext fun _ => D_const a, D_const]⟩
lemma Jet.add (h : Jet c z f v G L) (k : Jet c z g v' G' L') : Jet c z (fun y => f y + g y) (v + v') (G + G') (L + L') := by
  refine ⟨(h.sm.and k.sm).mono fun y a => a.1.add a.2, by rw [h.val, k.val], fun m => by rw [D_add h.at k.at, h.gr, k.gr]; rfl, ?_⟩
  --> ⊢ ∑ m, (D (c • ee m) (D (c • ee m) fun y => f y + g y) (c • z) + 2 * cof z m * (G + G') m) = L + L'
  rw [← h.lap, ← k.lap, ← Finset.sum_add_distrib]
  --> ⊢ … = ∑ x, (D (c • ee x) (D (c • ee x) f) (c • z) + 2 * cof z x * G x + (D (c • ee x) (D (c • ee x) g) (c • z) + 2 * cof z x * G' x))
  refine Finset.sum_congr rfl fun m _ => ?_
  --> m : ι;  x✝ : m ∈ Finset.univ
  --> ⊢ … + 2 * cof z m * (G + G') m = D (c • ee m) (D (c • ee m) f) (c • z) + 2 * cof z m * G m + (D (c • ee m) (D (c • ee m) g) (c • z) + 2 * cof z m * G' m)
  rw [D_congr ((h.sm.and k.sm).mono fun y a => D_add a.1 a.2), D_add (D_smooth h.at) (D_smooth k.at), Pi.add_apply]; /-> ⊢ … + … + 2 * cof z m * (G m + G' m) = D (c • ee m) (D (c • ee m) f) (c • z) + 2 * cof z m * G m + (D (c • ee m) (D (c • ee m) g) (c • z) + 2 * cof z m * G' m) -/ ring
lemma Jet.mul (h : Jet c z f v G L) (k : Jet c z g v' G' L') :
    Jet c z (fun y => f y * g y) (v * v') (v' • G + v • G') (v' * L + v * L' + 2 * (G ⬝ᵥ G')) := by
  refine ⟨(h.sm.and k.sm).mono fun y a => a.1.mul a.2, by rw [h.val, k.val], fun m => by
    --> m : ι  ⊢ D (c • ee m) (fun y => f y * g y) (c • z) = (v' • G + v • G') m
    rw [D_mul h.at k.at, h.gr, k.gr, h.val, k.val, mul_comm]; rfl, ?_⟩
  --> ⊢ ∑ m, (D (c • ee m) (D (c • ee m) fun y => f y * g y) (c • z) + 2 * cof z m * (v' • G + v • G') m) = v' * L + v * L' + 2 * G ⬝ᵥ G'
  rw [← h.lap, ← k.lap]; simp only [dotProduct, Finset.mul_sum, ← Finset.sum_add_distrib]
  --> ⊢ … = ∑ x, (v' * (D (c • ee x) (D (c • ee x) f) (c • z) + 2 * cof z x * G x) + v * (D (c • ee x) (D (c • ee x) g) (c • z) + 2 * cof z x * G' x) + 2 * (G x * G' x))
  refine Finset.sum_congr rfl fun m _ => ?_
  --> m : ι;  x✝ : m ∈ Finset.univ
  --> ⊢ … + 2 * cof z m * (v' • G + v • G') m = v' * (D (c • ee m) (D (c • ee m) f) (c • z) + 2 * cof z m * G m) + v * (D (c • ee m) (D (c • ee m) g) (c • z) + 2 * cof z m * G' m) + 2 * (G m * G' m)
  rw [D_congr ((h.sm.and k.sm).mono fun y a => D_mul a.1 a.2), D_add ((D_smooth h.at).mul k.at) (h.at.mul (D_smooth k.at)),
    D_mul (D_smooth h.at) k.at, D_mul h.at (D_smooth k.at), h.gr, k.gr, h.val, k.val]
  --> ⊢ … * v' + G m * G' m + (G m * G' m + v * …) + 2 * cof z m * (v' • G + v • G') m = v' * (D (c • ee m) (D (c • ee m) f) (c • z) + 2 * cof z m * G m) + v * (D (c • ee m) (D (c • ee m) g) (c • z) + 2 * cof z m * G' m) + 2 * (G m * G' m)
  simp only [Pi.add_apply, Pi.smul_apply, smul_eq_mul]; /-> ⊢ … + 2 * cof z m * (v' * G m + v * G' m) = … -/ ring
lemma Jet.comp (h : Jet c z f v G L) {k k' : ℝ → ℝ} {k'' : ℝ} (a : ∀ᶠ t in 𝓝 v, ContDiffAt ℝ ∞ k t ∧ HasDerivAt k (k' t) t)
    (s : ContDiffAt ℝ ∞ k' v) (b : HasDerivAt k' k'' v) : Jet c z (fun y => k (f y)) (k v) (k' v • G) (k' v * L + k'' * (G ⬝ᵥ G)) := by
  obtain rfl := h.val
  --> h : Jet c z f (f (c • z)) G L
  --> a : ∀ᶠ (t : ℝ) in 𝓝 (f (c • z)), ContDiffAt ℝ ∞ k t ∧ HasDerivAt k (k' t) t
  --> s : ContDiffAt ℝ ∞ k' (f (c • z));  b : HasDerivAt k' k'' (f (c • z))
  --> ⊢ Jet c z (fun y => k (f y)) (k (f (c • z))) (k' (f (c • z)) • G) (k' (f (c • z)) * L + k'' * G ⬝ᵥ G)
  have e := h.sm.and (h.at.continuousAt.eventually a)
  --> e : ∀ᶠ (x : X) in 𝓝 (c • z), ContDiffAt ℝ ∞ f x ∧ ContDiffAt ℝ ∞ k (f x) ∧ HasDerivAt k (k' (f x)) (f x)
  refine ⟨e.mono fun y a => a.2.1.comp y a.1, rfl, fun m => by rw [D_comp h.at a.self_of_nhds.2, h.gr]; rfl, ?_⟩
  --> ⊢ ∑ m, (D (c • ee m) (D (c • ee m) fun y => k (f y)) (c • z) + 2 * cof z m * (k' (f (c • z)) • G) m) = k' (f (c • z)) * L + k'' * G ⬝ᵥ G
  rw [← h.lap]; simp only [dotProduct, Finset.mul_sum, ← Finset.sum_add_distrib]
  --> ⊢ … = ∑ x, (k' (f (c • z)) * (D (c • ee x) (D (c • ee x) f) (c • z) + 2 * cof z x * G x) + k'' * (G x * G x))
  refine Finset.sum_congr rfl fun m _ => ?_
  --> m : ι;  x✝ : m ∈ Finset.univ
  --> ⊢ … + … = k' (f (c • z)) * (D (c • ee m) (D (c • ee m) f) (c • z) + 2 * cof z m * G m) + k'' * (G m * G m)
  rw [D_congr (e.mono fun y a => D_comp a.1 a.2.2), D_mul (f := fun y => k' (f y)) (s.comp _ h.at) (D_smooth h.at), D_comp h.at b, h.gr]
  --> ⊢ k'' * G m * G m + k' (f (c • z)) * … + 2 * cof z m * (k' (f (c • z)) • G) m = k' (f (c • z)) * (D (c • ee m) (D (c • ee m) f) (c • z) + 2 * cof z m * G m) + k'' * (G m * G m)
  simp only [Pi.smul_apply, smul_eq_mul]; /-> ⊢ … + 2 * cof z m * (k' (f (c • z)) * G m) = … -/ ring
lemma Jet.smul (h : Jet c z f v G L) (a : ℝ) : Jet c z (fun y => a * f y) (a * v) (a • G) (a * L) := by
  simpa using (Jet.const a).mul h
lemma Jet.addc (h : Jet c z f v G L) (a : ℝ) : Jet c z (fun y => f y + a) (v + a) G L := by
  simpa using h.add (Jet.const a)
lemma Jet.sub (h : Jet c z f v G L) (k : Jet c z g v' G' L') : Jet c z (fun y => f y - g y) (v - v') (G - G') (L - L') := by
  simpa [sub_eq_add_neg] using h.add (k.smul (-1))
lemma Jet.log (h : Jet c z f v G L) (h0 : v ≠ 0) : Jet c z (fun y => Real.log (f y)) (Real.log v) (v⁻¹ • G) (v⁻¹ * L + -(v ^ 2)⁻¹ * (G ⬝ᵥ G)) :=
  h.comp (k' := fun t => t⁻¹) ((eventually_ne_nhds h0).mono fun _ a => ⟨Real.contDiffAt_log.2 a, Real.hasDerivAt_log a⟩) (contDiffAt_inv ℝ h0) (hasDerivAt_inv h0)
lemma Jet.div (h : Jet c z f v G L) (k : Jet c z g v' G' L') (h0 : v' ≠ 0) : Jet c z (fun y => f y / g y) (v / v')
    (v'⁻¹ • G - (v / v' ^ 2) • G') (L / v' - v * L' / v' ^ 2 + 2 * v * (G' ⬝ᵥ G') / v' ^ 3 - 2 * (G ⬝ᵥ G') / v' ^ 2) := by
  have := k.comp (k := fun t => t⁻¹) (k' := fun t => -(t ^ 2)⁻¹) ((eventually_ne_nhds h0).mono fun _ a => ⟨contDiffAt_inv ℝ a, hasDerivAt_inv a⟩)
    ((contDiffAt_id.pow 2).inv (pow_ne_zero 2 h0)).neg ((hasDerivAt_pow 2 v').inv (pow_ne_zero 2 h0)).neg
  --> this : Jet c z (fun y => (g y)⁻¹) v'⁻¹ (-(v' ^ 2)⁻¹ • G') (-(v' ^ 2)⁻¹ * L' + -(-(↑2 * v' ^ (2 - 1)) / (v' ^ 2) ^ 2) * G' ⬝ᵥ G')
  refine (h.mul this).cast rfl (fun m => by simp; ring) ?_
  --> ⊢ v'⁻¹ * L + v * (-(v' ^ 2)⁻¹ * L' + -(-(↑2 * v' ^ (2 - 1)) / (v' ^ 2) ^ 2) * G' ⬝ᵥ G') + 2 * G ⬝ᵥ -(v' ^ 2)⁻¹ • G' = … - 2 * G ⬝ᵥ G' / v' ^ 2
  simp; field_simp; /-> ⊢ v' ^ 2 * L + v * (-(v' * L') + 2 * G' ⬝ᵥ G') + -(v' * 2 * G ⬝ᵥ G') = v' * (v' * L - v * L') + v * 2 * G' ⬝ᵥ G' - v' * 2 * G ⬝ᵥ G' -/ ring
lemma Jet.sqrt (h : Jet c z f (v ^ 2) G L) (h0 : 0 < v) :
    Jet c z (fun y => √(f y)) v ((2 * v)⁻¹ • G) (L / (2 * v) - (G ⬝ᵥ G) / (4 * v ^ 3)) := by
  have n : v ^ 2 ≠ 0 := by positivity
  have n2 : 2 * √(v ^ 2) ≠ 0 := by positivity
  have := h.comp (k := fun t => √t) (k' := fun t => (2 * √t)⁻¹) ((eventually_ne_nhds n).mono fun _ a =>
    ⟨Real.contDiffAt_sqrt a, (Real.hasDerivAt_sqrt a).congr_deriv (one_div _)⟩)
    ((contDiffAt_const.mul (Real.contDiffAt_sqrt n)).inv n2) (((Real.hasDerivAt_sqrt n).const_mul 2).inv n2)
  --> this : Jet c z (fun y => √(f y)) (√(v ^ 2)) ((2 * √(v ^ 2))⁻¹ • G) ((2 * √(v ^ 2))⁻¹ * L + -(2 * (1 / (2 * √(v ^ 2)))) / (2 * √(v ^ 2)) ^ 2 * G ⬝ᵥ G)
  simp only [Real.sqrt_sq h0.le] at this
  --> this : Jet c z (fun y => √(f y)) v ((2 * v)⁻¹ • G) ((2 * v)⁻¹ * L + -(2 * (1 / (2 * v))) / (2 * v) ^ 2 * G ⬝ᵥ G)
  exact this.cast rfl (fun _ => rfl) (by field_simp; /-> ⊢ (2 * v ^ 2 * L + -(G ⬝ᵥ G)) * 4 = 2 * (v ^ 2 * L * 4 - 2 * G ⬝ᵥ G) -/ ring)

open MvPolynomial in
lemma pderiv_swap (k l : Fin 6) (P : Poly) : pderiv l (pderiv k P) = pderiv k (pderiv l P) := by
  induction P using MvPolynomial.induction_on with
  --> a : ℝ  ⊢ (pderiv l) ((pderiv k) (C a)) = (pderiv k) ((pderiv l) (C a))
  | C a => simp
  --> p q : MvPolynomial (Fin 6) ℝ;  a : (pderiv l) ((pderiv k) p) = (pderiv k) ((pderiv l) p)
  --> b : (pderiv l) ((pderiv k) q) = (pderiv k) ((pderiv l) q)
  --> ⊢ (pderiv l) ((pderiv k) (p + q)) = (pderiv k) ((pderiv l) (p + q))
  | add p q a b => simp [a, b]
  --> p : MvPolynomial (Fin 6) ℝ;  n : Fin 6;  a : (pderiv l) ((pderiv k) p) = (pderiv k) ((pderiv l) p)
  --> ⊢ (pderiv l) ((pderiv k) (p * MvPolynomial.X n)) = (pderiv k) ((pderiv l) (p * MvPolynomial.X n))
  | mul_X p n a => by_cases h : n = k <;> by_cases h' : n = l <;> simp_all [pderiv_X, Pi.single_apply] <;> ring

open MvPolynomial in
lemma Jet.poly {f : X → Fin 6 → ℝ} {y L : Fin 6 → ℝ} {G : Fin 6 → ι → ℝ} (h : ∀ k, Jet c z (f · k) (y k) (G k) (L k)) (P : Poly) :
    Jet c z (fun x => eval (f x) P) (eval y P) (∑ k, eval y (pderiv k P) • G k)
      (∑ k, eval y (pderiv k P) * L k + ∑ k, ∑ l, eval y (pderiv l (pderiv k P)) * (G k ⬝ᵥ G l)) := by
  induction P using MvPolynomial.induction_on with
  --> a : ℝ
  --> ⊢ Jet c z (fun x => (eval (f x)) (C a)) ((eval y) (C a)) (∑ k, (eval y) ((pderiv k) (C a)) • G k) (∑ k, (eval y) ((pderiv k) (C a)) * L k + ∑ k, ∑ l, (eval y) ((pderiv l) ((pderiv k) (C a))) * G k ⬝ᵥ G l)
  | C a => simpa using Jet.const a
  | add p q a b =>
    --> p q : MvPolynomial (Fin 6) ℝ
    --> a : Jet c z (fun x => (eval (f x)) p) ((eval y) p) (∑ k, (eval y) ((pderiv k) p) • G k) (∑ k, (eval y) ((pderiv k) p) * L k + ∑ k, ∑ l, (eval y) ((pderiv l) ((pderiv k) p)) * G k ⬝ᵥ G l)
    --> b : Jet c z (fun x => (eval (f x)) q) ((eval y) q) (∑ k, (eval y) ((pderiv k) q) • G k) (∑ k, (eval y) ((pderiv k) q) * L k + ∑ k, ∑ l, (eval y) ((pderiv l) ((pderiv k) q)) * G k ⬝ᵥ G l)
    --> ⊢ Jet c z (fun x => (eval (f x)) (p + q)) ((eval y) (p + q)) (∑ k, (eval y) ((pderiv k) (p + q)) • G k) (∑ k, (eval y) ((pderiv k) (p + q)) * L k + ∑ k, ∑ l, (eval y) ((pderiv l) ((pderiv k) (p + q))) * G k ⬝ᵥ G l)
    simp only [map_add, add_smul, add_mul, Finset.sum_add_distrib]
    --> ⊢ Jet c z (fun x => (eval (f x)) p + (eval (f x)) q) ((eval y) p + (eval y) q) (∑ x, (eval y) ((pderiv x) p) • G x + ∑ x, (eval y) ((pderiv x) q) • G x) (∑ x, (eval y) ((pderiv x) p) * L x + ∑ x, (eval y) ((pderiv x) q) * L x + (∑ x, ∑ x_1, (eval y) ((pderiv x_1) ((pderiv x) p)) * G x ⬝ᵥ G x_1 + ∑ x, ∑ x_1, (eval y) ((pderiv x_1) ((pderiv x) q)) * G x ⬝ᵥ G x_1))
    exact (a.add b).cast rfl (fun _ => rfl) (by ring)
  | mul_X p n a =>
    --> p : MvPolynomial (Fin 6) ℝ;  n : Fin 6
    --> a : Jet c z (fun x => (eval (f x)) p) ((eval y) p) (∑ k, (eval y) ((pderiv k) p) • G k) (∑ k, (eval y) ((pderiv k) p) * L k + ∑ k, ∑ l, (eval y) ((pderiv l) ((pderiv k) p)) * G k ⬝ᵥ G l)
    --> ⊢ Jet c z (fun x => (eval (f x)) (p * MvPolynomial.X n)) ((eval y) (p * MvPolynomial.X n)) (∑ k, (eval y) ((pderiv k) (p * MvPolynomial.X n)) • G k) (∑ k, (eval y) ((pderiv k) (p * MvPolynomial.X n)) * L k + ∑ k, ∑ l, (eval y) ((pderiv l) ((pderiv k) (p * MvPolynomial.X n))) * G k ⬝ᵥ G l)
    have e : ∀ k (p : Poly), pderiv k (p * MvPolynomial.X n) = pderiv k p * MvPolynomial.X n + if n = k then p else 0 := fun k p => by
      --> a : Jet c z (fun x => (eval (f x)) p✝) ((eval y) p✝) (∑ k, (eval y) ((pderiv k) p✝) • G k) (∑ k, (eval y) ((pderiv k) p✝) * L k + ∑ k, ∑ l, (eval y) ((pderiv l) ((pderiv k) p✝)) * G k ⬝ᵥ G l)
      --> k : Fin 6;  p : Poly
      --> ⊢ (pderiv k) (p * MvPolynomial.X n) = (pderiv k) p * MvPolynomial.X n + if n = k then p else 0
      rw [pderiv_mul]; /-> ⊢ (pderiv k) p * MvPolynomial.X n + p * (pderiv k) (MvPolynomial.X n) = … -/ by_cases h : n = k <;> simp [pderiv_X, h]
    have e1 : ∀ k, eval y (pderiv k (p * MvPolynomial.X n)) = y n * eval y (pderiv k p) + if n = k then eval y p else 0 := fun k => by
      --> k : Fin 6
      --> ⊢ (eval y) ((pderiv k) (p * MvPolynomial.X n)) = y n * (eval y) ((pderiv k) p) + if n = k then (eval y) p else 0
      rw [e]; /-> ⊢ (eval y) ((pderiv k) p * MvPolynomial.X n + if n = k then p else 0) = … -/ split_ifs <;> simp [mul_comm]
    have e2 : ∀ k l, eval y (pderiv l (pderiv k (p * MvPolynomial.X n))) = y n * eval y (pderiv l (pderiv k p))
        + (if n = l then eval y (pderiv k p) else 0) + if n = k then eval y (pderiv l p) else 0 := fun k l => by
      --> k l : Fin 6
      --> ⊢ … = (y n * (eval y) ((pderiv l) ((pderiv k) p)) + if n = l then (eval y) ((pderiv k) p) else 0) + if n = k then (eval y) ((pderiv l) p) else 0
      rw [e, map_add, e]; /-> ⊢ (eval y) (((pderiv l) ((pderiv k) p) * MvPolynomial.X n + if n = l then (pderiv k) p else 0) + (pderiv l) (if n = k then p else 0)) = … -/ split_ifs <;> simp [mul_comm]
    simp only [e1, e2, map_mul, eval_X]
    --> ⊢ Jet c z (fun x => (eval (f x)) p * f x n) ((eval y) p * y n) (∑ x, (y n * (eval y) ((pderiv x) p) + if n = x then (eval y) p else 0) • G x) (∑ x, (y n * (eval y) ((pderiv x) p) + if n = x then (eval y) p else 0) * L x + ∑ x, ∑ x_1, ((y n * (eval y) ((pderiv x_1) ((pderiv x) p)) + if n = x_1 then (eval y) ((pderiv x) p) else 0) + if n = x then (eval y) ((pderiv x_1) p) else 0) * G x ⬝ᵥ G x_1)
    refine (a.mul (h n)).cast rfl (fun m => ?_) ?_
    --> m : ι  ⊢ (y n • ∑ k, (eval y) ((pderiv k) p) • G k + (eval y) p • G n) m = … m
    · simp [add_mul, Finset.sum_add_distrib, Finset.mul_sum, mul_assoc]
    --> ⊢ y n * (∑ k, (eval y) ((pderiv k) p) * L k + ∑ k, ∑ l, (eval y) ((pderiv l) ((pderiv k) p)) * G k ⬝ᵥ G l) + (eval y) p * L n + 2 * (∑ k, (eval y) ((pderiv k) p) • G k) ⬝ᵥ G n = … + …
    · simp [add_mul, Finset.sum_add_distrib, ← Finset.mul_sum, mul_assoc, sum_dotProduct, dotProduct_comm (G n)]; /-> ⊢ … + 2 * ∑ x, (eval y) ((pderiv x) p) * G x ⬝ᵥ G n = y n * ∑ i, (eval y) ((pderiv i) p) * L i + (eval y) p * L n + (y n * ∑ i, ∑ i_1, (eval y) ((pderiv i_1) ((pderiv i) p)) * G i ⬝ᵥ G i_1 + ∑ x, (eval y) ((pderiv x) p) * G x ⬝ᵥ G n + ∑ x, (eval y) ((pderiv x) p) * G x ⬝ᵥ G n) -/ ring

def un (i k : Fin 3) : ι → ℝ := Pi.single (i, k) 1
lemma un_dot (i k j l : Fin 3) : un i k ⬝ᵥ un j l = if j = i ∧ l = k then 1 else 0 := by simp [un, Pi.single_apply]
lemma Jet.co (hc : 0 < c) (z : X) (i k : Fin 3) : Jet c z (fun y => y i k / c) (z i k) (un i k) (2 * cof z (i, k)) := by
  have e : ∀ m, D (c • ee m) (fun y => y i k / c) = fun _ => un i k m := fun m => funext fun x => by
    --> m : ι;  x : X  ⊢ D (c • ee m) (fun y => (y i).ofLp k / c) x = un i k m
    rw [D_comp (h := fun t => t / c) (co_smooth i k).contDiffAt ((hasDerivAt_id _).div_const c), D_co]
    --> ⊢ 1 / c * ((c • ee m) i).ofLp k = un i k m
    simp [ee_apply, un, Pi.single_apply, Prod.ext_iff, hc.ne', eq_comm]
  --> e : ∀ (m : ι), (D (c • ee m) fun y => (y i).ofLp k / c) = fun x => un i k m
  exact ⟨.of_forall fun _ => ((co_smooth i k).div_const c).contDiffAt, by simp [hc.ne'], fun m => by rw [e],
    by simp only [e, D_const]; /-> ⊢ ∑ x, (0 + 2 * cof z x * un i k x) = 2 * cof z (i, k) -/ simp [un, Pi.single_apply]⟩

lemma Jet.det (hc : 0 < c) (hz : det z ≠ 0) : Jet c z (fun y => Real.log (det y / c ^ 3)) (Real.log (det z)) (cof z) (cof z ⬝ᵥ cof z) := by
  have x := Jet.co hc z
  --> x : ∀ (i k : Fin 3), Jet c z (fun y => (y i).ofLp k / c) ((z i).ofLp k) (un i k) (2 * cof z (i, k))
  have t := fun i j k => (x 0 i).mul (((x 1 j).mul (x 2 k)).sub ((x 1 k).mul (x 2 j)))
  have : Jet c z (fun y => He.det y / c ^ 3) (He.det z) (He.det z • cof z) (2 * He.det z * (cof z ⬝ᵥ cof z)) := by
    convert ((t 0 1 2).add (t 1 2 0)).add (t 2 0 1) using 1
    --> ⊢ (fun y => He.det y / c ^ 3) = fun y => (y 0).ofLp 0 / c * ((y 1).ofLp 1 / c * ((y 2).ofLp 2 / c) - (y 1).ofLp 2 / c * ((y 2).ofLp 1 / c)) + (y 0).ofLp 1 / c * ((y 1).ofLp 2 / c * ((y 2).ofLp 0 / c) - (y 1).ofLp 0 / c * ((y 2).ofLp 2 / c)) + (y 0).ofLp 2 / c * ((y 1).ofLp 0 / c * ((y 2).ofLp 1 / c) - (y 1).ofLp 1 / c * ((y 2).ofLp 0 / c))
    · funext y; simp only [He.det]; /-> y : X  ⊢ ((y 0).ofLp 0 * ((y 1).ofLp 1 * (y 2).ofLp 2 - (y 1).ofLp 2 * (y 2).ofLp 1) + (y 0).ofLp 1 * ((y 1).ofLp 2 * (y 2).ofLp 0 - (y 1).ofLp 0 * (y 2).ofLp 2) + (y 0).ofLp 2 * ((y 1).ofLp 0 * (y 2).ofLp 1 - (y 1).ofLp 1 * (y 2).ofLp 0)) / c ^ 3 = … -/ ring
    --> ⊢ He.det z = (z 0).ofLp 0 * ((z 1).ofLp 1 * (z 2).ofLp 2 - (z 1).ofLp 2 * (z 2).ofLp 1) + (z 0).ofLp 1 * ((z 1).ofLp 2 * (z 2).ofLp 0 - (z 1).ofLp 0 * (z 2).ofLp 2) + (z 0).ofLp 2 * ((z 1).ofLp 0 * (z 2).ofLp 1 - (z 1).ofLp 1 * (z 2).ofLp 0)
    · rfl
    · funext ⟨i, k⟩; /-> i k : Fin 3  ⊢ (long) -/ fin_cases i <;> fin_cases k <;> simp [cof, un] <;> field_simp <;> ring
    · simp only [dotProduct_sub, dotProduct_add, dotProduct_smul, un_dot]
      simp [dotProduct, Fintype.sum_prod_type, Fin.sum_univ_three, cof]; field_simp; ring
  exact (this.log hz).cast rfl (fun m => by simp [hz]) (by simp; field_simp; /-> ⊢ cof z ⬝ᵥ cof z * (2 + -1) = cof z ⬝ᵥ cof z -/ ring)

def lin (w : Fin 3 → ℝ) (x : X) : Space := w 0 • x 0 + w 1 • x 1 + w 2 • x 2
def nv (w : Fin 3 → ℝ) (z : X) (m : ι) : ℝ := w m.1 * lin w z m.2 / ‖lin w z‖
lemma nsq (a : Space) : ‖a‖ ^ 2 = a 0 * a 0 + a 1 * a 1 + a 2 * a 2 := by
  rw [EuclideanSpace.norm_sq_eq]; simp [Fin.sum_univ_three, ← sq]
lemma lin_pos {w : Fin 3 → ℝ} (hw : w ≠ 0) (hz : det z ≠ 0) : 0 < ‖lin w z‖ := by
  refine norm_pos_iff.2 fun h => hz ?_
  --> h : lin w z = 0  ⊢ det z = 0
  have := (Matrix.exists_vecMul_eq_zero_iff (M := Matrix.of fun i k => z i k)).1 ⟨w, hw, funext fun k => by
    --> k : Fin 3  ⊢ Matrix.vecMul w (Matrix.of fun i k => (z i).ofLp k) k = 0 k
    simpa [Matrix.vecMul, dotProduct, Fin.sum_univ_three, lin] using congrArg (fun a : Space => a k) h⟩
  --> this : (Matrix.of fun i k => (z i).ofLp k).det = 0
  rw [← this, Matrix.det_fin_three]; simp [det]; ring

lemma Jet.dist (hc : 0 < c) (hz : He.det z ≠ 0) (w : Fin 3 → ℝ) (hw : w ≠ 0) :
    Jet c z (fun y => ‖lin w y‖ / c) ‖lin w z‖ (nv w z) (4 * (w 0 ^ 2 + w 1 ^ 2 + w 2 ^ 2) / ‖lin w z‖) := by
  have x := Jet.co hc z
  --> x : ∀ (i k : Fin 3), Jet c z (fun y => (y i).ofLp k / c) ((z i).ofLp k) (un i k) (2 * cof z (i, k))
  have l := fun k => (((x 0 k).smul (w 0)).add ((x 1 k).smul (w 1))).add ((x 2 k).smul (w 2))
  --> l : ∀ (k : Fin 3), Jet c z (fun y => w 0 * ((y 0).ofLp k / c) + w 1 * ((y 1).ofLp k / c) + w 2 * ((y 2).ofLp k / c)) (w 0 * (z 0).ofLp k + w 1 * (z 1).ofLp k + w 2 * (z 2).ofLp k) (w 0 • un 0 k + w 1 • un 1 k + w 2 • un 2 k) (w 0 * (2 * cof z (0, k)) + w 1 * (2 * cof z (1, k)) + w 2 * (2 * cof z (2, k)))
  have p := lin_pos hw hz
  --> p : 0 < ‖lin w z‖
  have : Jet c z (fun y => (‖lin w y‖ / c) ^ 2) (‖lin w z‖ ^ 2) (fun m => 2 * w m.1 * lin w z m.2) (10 * (w 0 ^ 2 + w 1 ^ 2 + w 2 ^ 2)) := by
    convert (((l 0).mul (l 0)).add ((l 1).mul (l 1))).add ((l 2).mul (l 2)) using 1
    · funext y; rw [div_pow, nsq]; simp [lin]; /-> y : X  ⊢ (long) -/ ring
    --> ⊢ ‖lin w z‖ ^ 2 = (w 0 * (z 0).ofLp 0 + w 1 * (z 1).ofLp 0 + w 2 * (z 2).ofLp 0) * (w 0 * (z 0).ofLp 0 + w 1 * (z 1).ofLp 0 + w 2 * (z 2).ofLp 0) + (w 0 * (z 0).ofLp 1 + w 1 * (z 1).ofLp 1 + w 2 * (z 2).ofLp 1) * (w 0 * (z 0).ofLp 1 + w 1 * (z 1).ofLp 1 + w 2 * (z 2).ofLp 1) + (w 0 * (z 0).ofLp 2 + w 1 * (z 1).ofLp 2 + w 2 * (z 2).ofLp 2) * (w 0 * (z 0).ofLp 2 + w 1 * (z 1).ofLp 2 + w 2 * (z 2).ofLp 2)
    · rw [nsq]; /-> ⊢ (lin w z).ofLp 0 * (lin w z).ofLp 0 + (lin w z).ofLp 1 * (lin w z).ofLp 1 + (lin w z).ofLp 2 * (lin w z).ofLp 2 = … -/ simp [lin]
    · funext ⟨i, k⟩; fin_cases i <;> fin_cases k <;> simp [lin, un] <;> ring
    · simp only [add_dotProduct, smul_dotProduct, dotProduct_add, dotProduct_smul, un_dot]
      simp [cof]; field_simp; simp only [He.det]; ring
  have d : (fun m : ι => 2 * w m.1 * lin w z m.2) ⬝ᵥ (fun m => 2 * w m.1 * lin w z m.2) = 4 * (w 0 ^ 2 + w 1 ^ 2 + w 2 ^ 2) * ‖lin w z‖ ^ 2 := by
    simp only [nsq, dotProduct, Fintype.sum_prod_type, Fin.sum_univ_three]; ring
  have := this.sqrt p
  --> this : Jet c z (fun y => √((‖lin w y‖ / c) ^ 2)) ‖lin w z‖ ((2 * ‖lin w z‖)⁻¹ • fun m => 2 * w m.1 * (lin w z).ofLp m.2) (10 * (w 0 ^ 2 + w 1 ^ 2 + w 2 ^ 2) / (2 * ‖lin w z‖) - (… ⬝ᵥ fun m => 2 * w m.1 * (lin w z).ofLp m.2) / (4 * ‖lin w z‖ ^ 3))
  simp only [Real.sqrt_sq (div_nonneg (norm_nonneg _) hc.le), d] at this
  --> this : Jet c z (fun y => ‖lin w y‖ / c) ‖lin w z‖ … (… - 4 * (w 0 ^ 2 + w 1 ^ 2 + w 2 ^ 2) * ‖lin w z‖ ^ 2 / (4 * ‖lin w z‖ ^ 3))
  exact this.cast rfl (fun m => by simp [nv]; ring) (by field_simp; /-> ⊢ (w 0 ^ 2 + w 1 ^ 2 + w 2 ^ 2) * (10 - 2) = (w 0 ^ 2 + w 1 ^ 2 + w 2 ^ 2) * 2 * 4 -/ ring)

lemma nv_dot (w w' : Fin 3 → ℝ) (z : X) : nv w z ⬝ᵥ nv w' z =
    (w 0 * w' 0 + w 1 * w' 1 + w 2 * w' 2) * (w 0 * w' 0 * ‖z 0‖ ^ 2 + w 1 * w' 1 * ‖z 1‖ ^ 2 + w 2 * w' 2 * ‖z 2‖ ^ 2
    + (w 0 * w' 1 + w 1 * w' 0) * (‖z 0‖ ^ 2 + ‖z 1‖ ^ 2 - ‖z 0 - z 1‖ ^ 2) / 2 + (w 0 * w' 2 + w 2 * w' 0) * (‖z 0‖ ^ 2 + ‖z 2‖ ^ 2 - ‖z 0 - z 2‖ ^ 2) / 2
    + (w 1 * w' 2 + w 2 * w' 1) * (‖z 1‖ ^ 2 + ‖z 2‖ ^ 2 - ‖z 1 - z 2‖ ^ 2) / 2) / (‖lin w z‖ * ‖lin w' z‖) := by
  simp only [nsq, nv, dotProduct, Fintype.sum_prod_type, Fin.sum_univ_three]
  generalize ‖lin w z‖ = a; generalize ‖lin w' z‖ = b
  --> a b : ℝ  ⊢ (long)
  simp [lin]; ring

/-- The angular coordinate of a pair of electrons, of which `i` is the inner one. -/
def tau (c : ℝ) (i j : Fin 3) (x : X) : ℝ := (‖x i - x j‖ / c - rr c j x + rr c i x) / (2 * rr c i x)
def Lt (r r' R t : ℝ) : ℝ := ((4 - 2 * t * (1 - t)) / R - 2 / r' - 2 * (2 * t - 1) / r) / r

/-- The inner products of the gradients of the three radii and the three angular coordinates. -/
def gram (r0 r1 r2 R0 R1 R2 a b e : ℝ) : Fin 6 → Fin 6 → ℝ :=
  let g03 := a * (1 - a) / R0; let g04 := b * (1 - b) / R1; let g15 := e * (1 - e) / R2
  let g13 := -g03 * r0 / r1; let g24 := -g04 * r0 / r2; let g25 := -g15 * r1 / r2
  let d := r1 * (2 * e - 1) - r0 * (2 * b - 1)
  let g34 := ((R0 ^ 2 - d * (R1 + R2)) / (2 * R0 * R1) - (2 * a - 1) * (2 * b - 1) - 2 * r0 * ((2 * a - 1) * g04 + (2 * b - 1) * g03)) / (4 * r0 ^ 2)
  let g35 := ((R0 ^ 2 + d * (R1 + R2)) / (2 * R0 * R2) - (2 * e - 1) - 2 * (2 * e - 1) * g13 * r0 - 2 * g15 * r1) / (4 * r0 * r1)
  let g45 := ((d ^ 2 - R0 ^ 2) / (2 * R1 * R2) - 2 * g24 * r0 - 2 * g25 * r1) / (4 * r0 * r1)
  ![![1, 0, 0, g03, g04, 0], ![0, 1, 0, g13, 0, g15], ![0, 0, 1, 0, g24, g25],
    ![g03, g13, 0, g03 * (r0 ^ 2 + r1 ^ 2) / (r0 ^ 2 * r1), g34, g35],
    ![g04, 0, g24, g34, g04 * (r0 ^ 2 + r2 ^ 2) / (r0 ^ 2 * r2), g45],
    ![0, g15, g25, g35, g45, g15 * (r1 ^ 2 + r2 ^ 2) / (r1 ^ 2 * r2)]]

lemma dists (hz : det z ≠ 0) : 0 < ‖z 0‖ ∧ 0 < ‖z 1‖ ∧ 0 < ‖z 2‖ ∧ 0 < ‖z 0 - z 1‖ ∧ 0 < ‖z 0 - z 2‖ ∧ 0 < ‖z 1 - z 2‖ := by
  have h := fun w hw => lin_pos (w := w) hw hz
  --> h : ∀ (w : Fin 3 → ℝ), w ≠ 0 → 0 < ‖lin w z‖
  simpa [lin, sub_eq_add_neg] using And.intro (h ![1, 0, 0] (by simp)) <| And.intro (h ![0, 1, 0] (by simp)) <| And.intro (h ![0, 0, 1] (by simp)) <|
    And.intro (h ![1, -1, 0] (by simp)) <| And.intro (h ![1, 0, -1] (by simp)) (h ![0, 1, -1] (by simp))

structure Frame (c : ℝ) (z : X) (r0 r1 r2 R0 R1 R2 a b e : ℝ) (t : Fin 6 → ι → ℝ) : Prop where
  pos : 0 < r0 ∧ 0 < r1 ∧ 0 < r2 ∧ 0 < R0 ∧ 0 < R1 ∧ 0 < R2
  ha : a = (R0 - r1 + r0) / (2 * r0)
  hb : b = (R1 - r2 + r0) / (2 * r0)
  he : e = (R2 - r2 + r1) / (2 * r1)
  dot : ∀ i j, t i ⬝ᵥ t j = gram r0 r1 r2 R0 R1 R2 a b e i j
  j0 : Jet c z (rr c 0) r0 (t 0) (4 / r0)
  j1 : Jet c z (rr c 1) r1 (t 1) (4 / r1)
  j2 : Jet c z (rr c 2) r2 (t 2) (4 / r2)
  j3 : Jet c z (tau c 0 1) a (t 3) (Lt r0 r1 R0 a)
  j4 : Jet c z (tau c 0 2) b (t 4) (Lt r0 r2 R1 b)
  j5 : Jet c z (tau c 1 2) e (t 5) (Lt r1 r2 R2 e)

macro "dots" "[" ts:Lean.Parser.Tactic.simpLemma,* "]" : tactic =>
  `(tactic| simp only [add_dotProduct, sub_dotProduct, smul_dotProduct, dotProduct_add, dotProduct_sub, dotProduct_smul,
    zero_dotProduct, dotProduct_zero, smul_eq_mul, Pi.add_apply, Pi.sub_apply, Pi.smul_apply, Pi.zero_apply, Matrix.cons_val, Matrix.cons_val_zero, Matrix.cons_val_one,
    mul_zero, zero_mul, add_zero, zero_add, sub_zero, mul_one, one_mul, $ts,*])

lemma all6 {P : Fin 6 → Prop} (a : P 0) (b : P 1) (c : P 2) (d : P 3) (e : P 4) (f : P 5) : ∀ i, P i := fun i => by
  fin_cases i <;> assumption

lemma frame (hc : 0 < c) (hz : det z ≠ 0) : ∃ a b e t, Frame c z ‖z 0‖ ‖z 1‖ ‖z 2‖ ‖z 0 - z 1‖ ‖z 0 - z 2‖ ‖z 1 - z 2‖ a b e t := by
  have l : (∀ x, lin ![1, 0, 0] x = x 0) ∧ (∀ x, lin ![0, 1, 0] x = x 1) ∧ (∀ x, lin ![0, 0, 1] x = x 2) ∧ (∀ x, lin ![1, -1, 0] x = x 0 - x 1)
    ∧ (∀ x, lin ![1, 0, -1] x = x 0 - x 2) ∧ ∀ x, lin ![0, 1, -1] x = x 1 - x 2 := by simp [lin, sub_eq_add_neg]
  have j0 := Jet.dist hc hz ![1, 0, 0] (by simp)
  --> j0 : Jet c z (fun y => ‖lin ![1, 0, 0] y‖ / c) ‖lin ![1, 0, 0] z‖ (nv ![1, 0, 0] z) (4 * (![1, 0, 0] 0 ^ 2 + ![1, 0, 0] 1 ^ 2 + ![1, 0, 0] 2 ^ 2) / ‖lin ![1, 0, 0] z‖)
  have j1 := Jet.dist hc hz ![0, 1, 0] (by simp)
  --> j1 : Jet c z (fun y => ‖lin ![0, 1, 0] y‖ / c) ‖lin ![0, 1, 0] z‖ (nv ![0, 1, 0] z) (4 * (![0, 1, 0] 0 ^ 2 + ![0, 1, 0] 1 ^ 2 + ![0, 1, 0] 2 ^ 2) / ‖lin ![0, 1, 0] z‖)
  have j2 := Jet.dist hc hz ![0, 0, 1] (by simp)
  --> j2 : Jet c z (fun y => ‖lin ![0, 0, 1] y‖ / c) ‖lin ![0, 0, 1] z‖ (nv ![0, 0, 1] z) (4 * (![0, 0, 1] 0 ^ 2 + ![0, 0, 1] 1 ^ 2 + ![0, 0, 1] 2 ^ 2) / ‖lin ![0, 0, 1] z‖)
  have j3 := Jet.dist hc hz ![1, -1, 0] (by simp)
  --> j3 : Jet c z (fun y => ‖lin ![1, -1, 0] y‖ / c) ‖lin ![1, -1, 0] z‖ (nv ![1, -1, 0] z) (4 * (![1, -1, 0] 0 ^ 2 + ![1, -1, 0] 1 ^ 2 + ![1, -1, 0] 2 ^ 2) / ‖lin ![1, -1, 0] z‖)
  have j4 := Jet.dist hc hz ![1, 0, -1] (by simp)
  --> j4 : Jet c z (fun y => ‖lin ![1, 0, -1] y‖ / c) ‖lin ![1, 0, -1] z‖ (nv ![1, 0, -1] z) (4 * (![1, 0, -1] 0 ^ 2 + ![1, 0, -1] 1 ^ 2 + ![1, 0, -1] 2 ^ 2) / ‖lin ![1, 0, -1] z‖)
  have j5 := Jet.dist hc hz ![0, 1, -1] (by simp)
  --> j5 : Jet c z (fun y => ‖lin ![0, 1, -1] y‖ / c) ‖lin ![0, 1, -1] z‖ (nv ![0, 1, -1] z) (4 * (![0, 1, -1] 0 ^ 2 + ![0, 1, -1] 1 ^ 2 + ![0, 1, -1] 2 ^ 2) / ‖lin ![0, 1, -1] z‖)
  simp only [l] at j0 j1 j2 j3 j4 j5
  --> j0 : Jet c z (fun y => ‖y 0‖ / c) ‖z 0‖ (nv ![1, 0, 0] z) (… / ‖z 0‖)
  --> j1 : Jet c z (fun y => ‖y 1‖ / c) ‖z 1‖ (nv ![0, 1, 0] z) (… / ‖z 1‖)
  --> j2 : Jet c z (fun y => ‖y 2‖ / c) ‖z 2‖ (nv ![0, 0, 1] z) (… / ‖z 2‖)
  --> j3 : Jet c z (fun y => ‖y 0 - y 1‖ / c) ‖z 0 - z 1‖ (nv ![1, -1, 0] z) (… / ‖z 0 - z 1‖)
  --> j4 : Jet c z (fun y => ‖y 0 - y 2‖ / c) ‖z 0 - z 2‖ (nv ![1, 0, -1] z) (… / ‖z 0 - z 2‖)
  --> j5 : Jet c z (fun y => ‖y 1 - y 2‖ / c) ‖z 1 - z 2‖ (nv ![0, 1, -1] z) (… / ‖z 1 - z 2‖)
  have ⟨p0, p1, p2, p3, p4, p5⟩ := dists hz
  --> p0 : 0 < ‖z 0‖;  p1 : 0 < ‖z 1‖;  p2 : 0 < ‖z 2‖;  p3 : 0 < ‖z 0 - z 1‖;  p4 : 0 < ‖z 0 - z 2‖
  --> p5 : 0 < ‖z 1 - z 2‖
  let g := fun (i j : Fin 3) (a b d : Fin 3 → ℝ) => (2 * ‖z i‖)⁻¹ • (nv d z - nv b z - ((‖z i - z j‖ - ‖z j‖) / ‖z i‖) • nv a z)
  refine ⟨_, _, _, ![nv ![1, 0, 0] z, nv ![0, 1, 0] z, nv ![0, 0, 1] z, g 0 1 ![1, 0, 0] ![0, 1, 0] ![1, -1, 0],
    g 0 2 ![1, 0, 0] ![0, 0, 1] ![1, 0, -1], g 1 2 ![0, 1, 0] ![0, 0, 1] ![0, 1, -1]], dists hz, rfl, rfl, rfl, ?_,
    j0.cast rfl (fun _ => rfl) (by simp), j1.cast rfl (fun _ => rfl) (by simp), j2.cast rfl (fun _ => rfl) (by simp),
    (((j3.sub j1).add j0).div (j0.smul 2) (by positivity)).cast rfl (fun m => ?_) ?_,
    (((j4.sub j2).add j0).div (j0.smul 2) (by positivity)).cast rfl (fun m => ?_) ?_,
    (((j5.sub j2).add j1).div (j1.smul 2) (by positivity)).cast rfl (fun m => ?_) ?_⟩
  on_goal 1 => apply all6 <;> apply all6
  all_goals
    dots [g, gram, Lt, nv_dot, l]
    try
      clear j0 j1 j2 j3 j4 j5 g l
      generalize ‖z 0‖ = r0, ‖z 1‖ = r1, ‖z 2‖ = r2, ‖z 0 - z 1‖ = R0, ‖z 0 - z 2‖ = R1, ‖z 1 - z 2‖ = R2 at *
      field_simp
      try ring
end jets
end He
end

/-! # The trial function `det * exp S * P`, and its local energy -/
noncomputable section
namespace He
open Filter Topology
open scoped ContDiff

def fp (c : ℝ) (x : X) : ℝ := rr c 0 x / rr c 1 x
def fv (c : ℝ) (x : X) : ℝ := (rr c 1 x + 1) / (rr c 2 x + 1)
def fs (c : ℝ) (x : X) : ℝ := rr c 1 x / (rr c 1 x + 1)
def coords (c : ℝ) (x : X) : Fin 6 → ℝ := ![fp c x, 1 - fv c x, fs c x, tau c 0 1 x, tau c 0 2 x, tau c 1 2 x]
def fS (K : Par) (c : ℝ) (x : X) : ℝ := -K.ga * (rr c 0 x + rr c 1 x + rr c 2 x)
  - K.ka * (rr c 1 x * (6 * fp c x + 3 - fp c x * fp c x - fv c x * (fp c x * fp c x + 1)))
  - K.nu * Real.log (rr c 2 x + 1) - K.mu * Real.log (rr c 1 x + 1)

def GY (p s u v : ℝ) (t : Fin 6 → ι → ℝ) : Fin 6 → ι → ℝ :=
  ![(u / s) • t 0 - (p * u / s) • t 1, (u * v ^ 2) • t 2 - (u * v) • t 1, (u ^ 2) • t 1, t 3, t 4, t 5]
def LY (p s u v w La Lb Le : ℝ) : Fin 6 → ℝ :=
  ![(4 / p + (s + u - 3) * p) * u ^ 2 / s ^ 2, 4 * u ^ 2 * v ^ 3 / w - 4 * u ^ 2 * v / s - 2 * u ^ 2 * v ^ 3, 4 * u ^ 3 / s - 2 * u ^ 3, La, Lb, Le]
def sg0 (K : Par) (p v : ℝ) : ℝ := -K.ga - K.ka * (6 - 2 * p - 2 * p * v)
def sg1 (K : Par) (p s u v : ℝ) : ℝ := -K.ga - K.ka * (3 + p ^ 2 - v * (1 - p ^ 2) - s * v * (1 + p ^ 2)) - K.mu * u
def sg2 (K : Par) (p s u v : ℝ) : ℝ := -K.ga - K.ka * s * v ^ 2 * (1 + p ^ 2) - K.nu * u * v
def GS (K : Par) (p s u v : ℝ) (t : Fin 6 → ι → ℝ) : ι → ℝ := sg0 K p v • t 0 + sg1 K p s u v • t 1 + sg2 K p s u v • t 2
def LS (K : Par) (p s u v w : ℝ) : ℝ := 4 * u * (sg0 K p v / (p * s) + sg1 K p s u v / s + sg2 K p s u v * v / w)
  + 2 * K.ka * u * ((1 + v) * (1 + p ^ 2) / s + v * (1 - p ^ 2) + s * v ^ 3 * (1 + p ^ 2)) + K.ka * u * v * (p ^ 2 + 1) * (s + u - 1) + K.mu * u ^ 2 + K.nu * u ^ 2 * v ^ 2
def Pt.GP (Y : Pt) (t : Fin 6 → ι → ℝ) : ι → ℝ := ∑ k, Y.P1 k • GY Y.p Y.s Y.u Y.v t k
def Pt.G (Y : Pt) (K : Par) (t : Fin 6 → ι → ℝ) : ι → ℝ := GS K Y.p Y.s Y.u Y.v t + Y.P⁻¹ • Y.GP t
def Pt.L (Y : Pt) (K : Par) (t : Fin 6 → ι → ℝ) (La Lb Le : ℝ) : ℝ := LS K Y.p Y.s Y.u Y.v Y.w
  + (Y.P⁻¹ * (∑ k, Y.P1 k * LY Y.p Y.s Y.u Y.v Y.w La Lb Le k + ∑ k, ∑ l, Y.P2 k l * (GY Y.p Y.s Y.u Y.v t k ⬝ᵥ GY Y.p Y.s Y.u Y.v t l))
  + -(Y.P ^ 2)⁻¹ * (Y.GP t ⬝ᵥ Y.GP t))

/-- The distances in terms of the coordinates. -/
structure Chart (Y : Pt) (r0 r1 r2 R0 R1 R2 : ℝ) : Prop where
  pos : 0 < Y.p ∧ 0 < Y.s ∧ 0 < Y.u ∧ 0 < Y.v ∧ 0 < Y.w ∧ 0 < Y.A ∧ 0 < Y.B ∧ 0 < Y.C
  eq : r0 = Y.p * Y.s / Y.u ∧ r1 = Y.s / Y.u ∧ r2 = Y.w / (Y.u * Y.v) ∧ R0 = Y.A * Y.s / Y.u ∧ R1 = Y.B / (Y.u * Y.v) ∧ R2 = Y.C / (Y.u * Y.v)

section algebra
variable {c : ℝ} {z : X} {r0 r1 r2 R0 R1 R2 a b e : ℝ} {t : Fin 6 → ι → ℝ} {Y : Pt} (K : Par)

lemma local_energy (h : Chart Y r0 r1 r2 R0 R1 R2) (dot : ∀ i j, t i ⬝ᵥ t j = gram r0 r1 r2 R0 R1 R2 Y.a Y.b Y.e i j)
    (sy : ∀ k l, Y.P2 k l = Y.P2 l k) (hP : 0 < Y.P) (hQ : 0 ≤ Q K Y) :
    Y.L K t (Lt r0 r1 R0 Y.a) (Lt r0 r2 R1 Y.b) (Lt r1 r2 R2 Y.e) + Y.G K t ⬝ᵥ Y.G K t
      ≤ 2 * (K.cc * (1 / R0 + 1 / R1 + 1 / R2) - K.zc * (1 / r0 + 1 / r1 + 1 / r2) - K.ec) := by
  obtain ⟨⟨hp, hs, hu, hv, hw, hA, hB, hC⟩, rfl, rfl, rfl, rfl, rfl, rfl⟩ := h
  --> hp : 0 < Y.p;  hs : 0 < Y.s;  hu : 0 < Y.u;  hv : 0 < Y.v;  hw : 0 < Y.w;  hA : 0 < Y.A;  hB : 0 < Y.B
  --> hC : 0 < Y.C
  --> dot : ∀ (i j : Fin 6), t i ⬝ᵥ t j = gram (Y.p * Y.s / Y.u) (Y.s / Y.u) (Y.w / (Y.u * Y.v)) (Y.A * Y.s / Y.u) (Y.B / (Y.u * Y.v)) (Y.C / (Y.u * Y.v)) Y.a Y.b Y.e i j
  --> ⊢ Y.L K t (Lt (Y.p * Y.s / Y.u) (Y.s / Y.u) (Y.A * Y.s / Y.u) Y.a) (Lt (Y.p * Y.s / Y.u) (Y.w / (Y.u * Y.v)) (Y.B / (Y.u * Y.v)) Y.b) (Lt (Y.s / Y.u) (Y.w / (Y.u * Y.v)) (Y.C / (Y.u * Y.v)) Y.e) + Y.G K t ⬝ᵥ Y.G K t ≤ 2 * (K.cc * (1 / (Y.A * Y.s / Y.u) + 1 / (Y.B / (Y.u * Y.v)) + 1 / (Y.C / (Y.u * Y.v))) - K.zc * (1 / (Y.p * Y.s / Y.u) + 1 / (Y.s / Y.u) + 1 / (Y.w / (Y.u * Y.v))) - K.ec)
  have sq : Y.G K t ⬝ᵥ Y.G K t = GS K Y.p Y.s Y.u Y.v t ⬝ᵥ GS K Y.p Y.s Y.u Y.v t + 2 / Y.P * (GS K Y.p Y.s Y.u Y.v t ⬝ᵥ Y.GP t)
      + (Y.P ^ 2)⁻¹ * (Y.GP t ⬝ᵥ Y.GP t) := by
    dots [Pt.G, dotProduct_comm (Y.GP t) (GS K Y.p Y.s Y.u Y.v t)]; /-> ⊢ … + Y.P⁻¹ * GS K Y.p Y.s Y.u Y.v t ⬝ᵥ Y.GP t + Y.P⁻¹ * (GS K Y.p Y.s Y.u Y.v t ⬝ᵥ Y.GP t + Y.P⁻¹ * Y.GP t ⬝ᵥ Y.GP t) = GS K Y.p Y.s Y.u Y.v t ⬝ᵥ GS K Y.p Y.s Y.u Y.v t + … + (Y.P ^ 2)⁻¹ * Y.GP t ⬝ᵥ Y.GP t -/ ring
  rw [sq, Pt.L, ← sub_nonneg]
  generalize Y.GP t ⬝ᵥ Y.GP t = n
  --> n : ℝ  ⊢ (long)
  refine (div_nonneg hQ (show 0 ≤ Y.p ^ 2 * Y.s ^ 2 * Y.w * Y.A * Y.B * Y.C * Y.P by positivity)).trans_eq ?_
  clear hQ sq
  dots [Pt.GP, Fin.sum_univ_six, GS, GY, LY, LS, Lt, dot, gram, sg0, sg1, sg2, Q, X0, X1, X2, X3, Y1, Y2, Y3,
    sy 1 0, sy 2 0, sy 3 0, sy 4 0, sy 5 0, sy 2 1, sy 3 1, sy 4 1, sy 5 1, sy 3 2, sy 4 2, sy 5 2, sy 4 3, sy 5 3, sy 5 4]
  clear dot sy
  obtain ⟨p, s, a, b, e, u, v, w, A, B, C, P, P1, P2⟩ := Y
  --> p s a b e u v w A B C P : ℝ;  P1 : Fin 6 → ℝ;  P2 : Fin 6 → Fin 6 → ℝ
  --> hP : 0 < { p := p, s := s, a := a, b := b, e := e, u := u, v := v, w := w, A := A, B := B, C := C, P := P, P1 := P1, P2 := P2 }.P
  --> hp : 0 < { p := p, s := s, a := a, b := b, e := e, u := u, v := v, w := w, A := A, B := B, C := C, P := P, P1 := P1, P2 := P2 }.p
  --> hs : 0 < { p := p, s := s, a := a, b := b, e := e, u := u, v := v, w := w, A := A, B := B, C := C, P := P, P1 := P1, P2 := P2 }.s
  --> hu : 0 < { p := p, s := s, a := a, b := b, e := e, u := u, v := v, w := w, A := A, B := B, C := C, P := P, P1 := P1, P2 := P2 }.u
  --> hv : 0 < { p := p, s := s, a := a, b := b, e := e, u := u, v := v, w := w, A := A, B := B, C := C, P := P, P1 := P1, P2 := P2 }.v
  --> hw : 0 < { p := p, s := s, a := a, b := b, e := e, u := u, v := v, w := w, A := A, B := B, C := C, P := P, P1 := P1, P2 := P2 }.w
  --> hA : 0 < { p := p, s := s, a := a, b := b, e := e, u := u, v := v, w := w, A := A, B := B, C := C, P := P, P1 := P1, P2 := P2 }.A
  --> hB : 0 < { p := p, s := s, a := a, b := b, e := e, u := u, v := v, w := w, A := A, B := B, C := C, P := P, P1 := P1, P2 := P2 }.B
  --> hC : 0 < { p := p, s := s, a := a, b := b, e := e, u := u, v := v, w := w, A := A, B := B, C := C, P := P, P1 := P1, P2 := P2 }.C
  --> ⊢ (long)
  dsimp only at *
  --> hP : 0 < P;  hp : 0 < p;  hs : 0 < s;  hu : 0 < u;  hv : 0 < v;  hw : 0 < w;  hA : 0 < A;  hB : 0 < B
  --> hC : 0 < C  ⊢ (long)
  field_simp
  ring

lemma flux1 (h : Chart Y r0 r1 r2 R0 R1 R2) (dot : ∀ i j, t i ⬝ᵥ t j = gram r0 r1 r2 R0 R1 R2 Y.a Y.b Y.e i j)
    (hP : 0 < Y.P) (e1 : Y.p = 1) (e2 : Y.A = 2 * Y.a) : Y.G K t ⬝ᵥ (t 1 - t 0) = -F1 K Y / (Y.s * Y.B * Y.C * Y.P) := by
  obtain ⟨⟨hp, hs, hu, hv, hw, hA, hB, hC⟩, rfl, rfl, rfl, rfl, rfl, rfl⟩ := h
  --> hp : 0 < Y.p;  hs : 0 < Y.s;  hu : 0 < Y.u;  hv : 0 < Y.v;  hw : 0 < Y.w;  hA : 0 < Y.A;  hB : 0 < Y.B
  --> hC : 0 < Y.C
  --> dot : ∀ (i j : Fin 6), t i ⬝ᵥ t j = gram (Y.p * Y.s / Y.u) (Y.s / Y.u) (Y.w / (Y.u * Y.v)) (Y.A * Y.s / Y.u) (Y.B / (Y.u * Y.v)) (Y.C / (Y.u * Y.v)) Y.a Y.b Y.e i j
  have ha : 0 < Y.a := by linarith
  dots [Pt.G, Pt.GP, Fin.sum_univ_six, GS, GY, dot, gram, sg0, sg1, sg2, F1, e1, e2]
  field_simp; ring

lemma flux2 (h : Chart Y r0 r1 r2 R0 R1 R2) (dot : ∀ i j, t i ⬝ᵥ t j = gram r0 r1 r2 R0 R1 R2 Y.a Y.b Y.e i j)
    (hP : 0 < Y.P) (e1 : Y.v = 1) (e2 : Y.w = Y.s) (e3 : Y.C = 2 * Y.s * Y.e) (e4 : Y.B = Y.s * (2 * Y.b * Y.p - Y.p + 1)) :
    Y.G K t ⬝ᵥ (t 2 - t 1) = -F2 K Y / (Y.A * Y.B * Y.P) := by
  obtain ⟨⟨hp, hs, hu, hv, hw, hA, hB, hC⟩, rfl, rfl, rfl, rfl, rfl, rfl⟩ := h
  --> hp : 0 < Y.p;  hs : 0 < Y.s;  hu : 0 < Y.u;  hv : 0 < Y.v;  hw : 0 < Y.w;  hA : 0 < Y.A;  hB : 0 < Y.B
  --> hC : 0 < Y.C
  --> dot : ∀ (i j : Fin 6), t i ⬝ᵥ t j = gram (Y.p * Y.s / Y.u) (Y.s / Y.u) (Y.w / (Y.u * Y.v)) (Y.A * Y.s / Y.u) (Y.B / (Y.u * Y.v)) (Y.C / (Y.u * Y.v)) Y.a Y.b Y.e i j
  have he : Y.e ≠ 0 := fun h => by simp [e3, h] at hC
  dots [Pt.G, Pt.GP, Fin.sum_univ_six, GS, GY, dot, gram, sg0, sg1, sg2, F2, e1, e2, e3]
  field_simp; rw [e4]; ring

def ptr (P : Poly) (r0 r1 r2 a b e : ℝ) : Pt := pt P (r0 / r1) (1 - (r1 + 1) / (r2 + 1)) (r1 / (r1 + 1)) a b e

lemma Frame.atoms (F : Frame c z r0 r1 r2 R0 R1 R2 a b e t) (P : Poly) (h : Y = ptr P r0 r1 r2 a b e) :
    Y.p = r0 / r1 ∧ Y.s = r1 / (r1 + 1) ∧ Y.u = 1 / (r1 + 1) ∧ Y.v = (r1 + 1) / (r2 + 1) ∧ Y.w = r2 / (r2 + 1) ∧
    Y.A = R0 / r1 ∧ Y.B = R1 / (r2 + 1) ∧ Y.C = R2 / (r2 + 1) := by
  have ⟨p0, p1, p2, p3, p4, p5⟩ := F.pos
  --> p0 : 0 < r0;  p1 : 0 < r1;  p2 : 0 < r2;  p3 : 0 < R0;  p4 : 0 < R1;  p5 : 0 < R2
  subst h
  --> ⊢ (ptr P r0 r1 r2 a b e).p = r0 / r1 ∧ (ptr P r0 r1 r2 a b e).s = r1 / (r1 + 1) ∧ (ptr P r0 r1 r2 a b e).u = 1 / (r1 + 1) ∧ (ptr P r0 r1 r2 a b e).v = (r1 + 1) / (r2 + 1) ∧ (ptr P r0 r1 r2 a b e).w = r2 / (r2 + 1) ∧ (ptr P r0 r1 r2 a b e).A = R0 / r1 ∧ (ptr P r0 r1 r2 a b e).B = R1 / (r2 + 1) ∧ (ptr P r0 r1 r2 a b e).C = R2 / (r2 + 1)
  refine ⟨rfl, rfl, ?_, ?_, ?_, ?_, ?_, ?_⟩ <;> simp only [ptr, pt, F.ha, F.hb, F.he] <;> field_simp <;> ring

lemma Frame.chart (F : Frame c z r0 r1 r2 R0 R1 R2 a b e t) (P : Poly) : Chart (ptr P r0 r1 r2 a b e) r0 r1 r2 R0 R1 R2 := by
  have ⟨p0, p1, p2, p3, p4, p5⟩ := F.pos
  --> p0 : 0 < r0;  p1 : 0 < r1;  p2 : 0 < r2;  p3 : 0 < R0;  p4 : 0 < R1;  p5 : 0 < R2
  constructor <;> simp only [F.atoms P rfl] <;> and_intros <;> first | positivity | field_simp

/-- The logarithm of the trial function over `det`.  Outside the sector `P` may vanish, so `l` stands in for `log`. -/
def fW (K : Par) (c : ℝ) (P : Poly) (l : ℝ → ℝ) (x : X) : ℝ := fS K c x + l (MvPolynomial.eval (coords c x) P)

lemma Frame.jet (F : Frame c z r0 r1 r2 R0 R1 R2 a b e t) (P : Poly) (h : Y = ptr P r0 r1 r2 a b e) {l : ℝ → ℝ} (hl : ContDiff ℝ ∞ l) :
    ContDiffAt ℝ ∞ (fW K c P l) (c • z) ∧ (0 < Y.P → l =ᶠ[𝓝 Y.P] Real.log →
      ∃ v, Jet c z (fW K c P l) v (Y.G K t) (Y.L K t (Lt r0 r1 R0 a) (Lt r0 r2 R1 b) (Lt r1 r2 R2 e))) := by
  have ⟨p0, p1, p2, p3, p4, p5⟩ := F.pos
  --> p0 : 0 < r0;  p1 : 0 < r1;  p2 : 0 < r2;  p3 : 0 < R0;  p4 : 0 < R1;  p5 : 0 < R2
  have A := F.atoms P h
  --> A : Y.p = r0 / r1 ∧ Y.s = r1 / (r1 + 1) ∧ Y.u = 1 / (r1 + 1) ∧ Y.v = (r1 + 1) / (r2 + 1) ∧ Y.w = r2 / (r2 + 1) ∧ Y.A = R0 / r1 ∧ Y.B = R1 / (r2 + 1) ∧ Y.C = R2 / (r2 + 1)
  have jp := F.j0.div F.j1 p1.ne'
  --> jp : Jet c z (fun y => rr c 0 y / rr c 1 y) (r0 / r1) (r1⁻¹ • t 0 - (r0 / r1 ^ 2) • t 1) (4 / r0 / r1 - r0 * (4 / r1) / r1 ^ 2 + 2 * r0 * t 1 ⬝ᵥ t 1 / r1 ^ 3 - 2 * t 0 ⬝ᵥ t 1 / r1 ^ 2)
  have jv := (F.j1.addc 1).div (F.j2.addc 1) (by positivity)
  --> jv : Jet c z (fun y => (rr c 1 y + 1) / (rr c 2 y + 1)) ((r1 + 1) / (r2 + 1)) ((r2 + 1)⁻¹ • t 1 - ((r1 + 1) / (r2 + 1) ^ 2) • t 2) (4 / r1 / (r2 + 1) - (r1 + 1) * (4 / r2) / (r2 + 1) ^ 2 + 2 * (r1 + 1) * t 2 ⬝ᵥ t 2 / (r2 + 1) ^ 3 - 2 * t 1 ⬝ᵥ t 2 / (r2 + 1) ^ 2)
  have js := F.j1.div (F.j1.addc 1) (by positivity)
  --> js : Jet c z (fun y => rr c 1 y / (rr c 1 y + 1)) (r1 / (r1 + 1)) ((r1 + 1)⁻¹ • t 1 - (r1 / (r1 + 1) ^ 2) • t 1) (4 / r1 / (r1 + 1) - r1 * (4 / r1) / (r1 + 1) ^ 2 + 2 * r1 * t 1 ⬝ᵥ t 1 / (r1 + 1) ^ 3 - 2 * t 1 ⬝ᵥ t 1 / (r1 + 1) ^ 2)
  have jY : ∀ k, Jet c z (coords c · k) (![r0 / r1, 1 - (r1 + 1) / (r2 + 1), r1 / (r1 + 1), a, b, e] k) (GY Y.p Y.s Y.u Y.v t k)
      (LY Y.p Y.s Y.u Y.v Y.w (Lt r0 r1 R0 a) (Lt r0 r2 R1 b) (Lt r1 r2 R2 e) k) := by
    refine all6 (jp.cast rfl (fun m => ?_) ?_) (((Jet.const 1).sub jv).cast rfl (fun m => ?_) ?_) (js.cast rfl (fun m => ?_) ?_) F.j3 F.j4 F.j5
    --> m : ι  ⊢ (r1⁻¹ • t 0 - (r0 / r1 ^ 2) • t 1) m = GY Y.p Y.s Y.u Y.v t 0 m
    all_goals (dots [GY, LY, F.dot, gram, A]; field_simp; try ring)
  obtain ⟨v, jS⟩ : ∃ v, Jet c z (fS K c) v (GS K Y.p Y.s Y.u Y.v t) (LS K Y.p Y.s Y.u Y.v Y.w) := by
    refine ⟨_, ((((((F.j0.add F.j1).add F.j2).smul (-K.ga)).sub ((F.j1.mul ((((jp.smul 6).addc 3).sub (jp.mul jp)).sub
      (jv.mul ((jp.mul jp).addc 1)))).smul K.ka)).sub (((F.j2.addc 1).log (by positivity)).smul K.nu)).sub
      (((F.j1.addc 1).log (by positivity)).smul K.mu)).cast rfl (fun m => ?_) ?_⟩
    --> m : ι  ⊢ (long)
    all_goals (dots [GS, LS, sg0, sg1, sg2, F.dot, gram, A]; field_simp; ring)
  have jP := Jet.poly jY P
  refine ⟨jS.at.add (hl.contDiffAt.comp _ jP.at), fun h0 hl' => ?_⟩
  --> h0 : 0 < Y.P;  hl' : l =ᶠ[𝓝 Y.P] Real.log
  --> ⊢ ∃ v, Jet c z (fW K c P l) v (Y.G K t) (Y.L K t (Lt r0 r1 R0 a) (Lt r0 r2 R1 b) (Lt r1 r2 R2 e))
  subst h
  --> A : (ptr P r0 r1 r2 a b e).p = r0 / r1 ∧ (ptr P r0 r1 r2 a b e).s = r1 / (r1 + 1) ∧ (ptr P r0 r1 r2 a b e).u = 1 / (r1 + 1) ∧ (ptr P r0 r1 r2 a b e).v = (r1 + 1) / (r2 + 1) ∧ (ptr P r0 r1 r2 a b e).w = r2 / (r2 + 1) ∧ (ptr P r0 r1 r2 a b e).A = R0 / r1 ∧ (ptr P r0 r1 r2 a b e).B = R1 / (r2 + 1) ∧ (ptr P r0 r1 r2 a b e).C = R2 / (r2 + 1)
  --> jY : ∀ (k : Fin 6), Jet c z (fun x => coords c x k) … (GY (ptr P r0 r1 r2 a b e).p (ptr P r0 r1 r2 a b e).s (ptr P r0 r1 r2 a b e).u (ptr P r0 r1 r2 a b e).v t k) (LY (ptr P r0 r1 r2 a b e).p (ptr P r0 r1 r2 a b e).s (ptr P r0 r1 r2 a b e).u (ptr P r0 r1 r2 a b e).v (ptr P r0 r1 r2 a b e).w (Lt r0 r1 R0 a) (Lt r0 r2 R1 b) (Lt r1 r2 R2 e) k)
  --> jS : Jet c z (fS K c) v (GS K (ptr P r0 r1 r2 a b e).p (ptr P r0 r1 r2 a b e).s (ptr P r0 r1 r2 a b e).u (ptr P r0 r1 r2 a b e).v t) (LS K (ptr P r0 r1 r2 a b e).p (ptr P r0 r1 r2 a b e).s (ptr P r0 r1 r2 a b e).u (ptr P r0 r1 r2 a b e).v (ptr P r0 r1 r2 a b e).w)
  --> h0 : 0 < (ptr P r0 r1 r2 a b e).P;  hl' : l =ᶠ[𝓝 (ptr P r0 r1 r2 a b e).P] Real.log
  --> ⊢ ∃ v, Jet c z (fW K c P l) v ((ptr P r0 r1 r2 a b e).G K t) ((ptr P r0 r1 r2 a b e).L K t (Lt r0 r1 R0 a) (Lt r0 r2 R1 b) (Lt r1 r2 R2 e))
  exact ⟨_, jS.add (jP.comp (k' := fun t => t⁻¹) (((eventually_ne_nhds h0.ne').and hl'.eventually_nhds).mono fun _ a =>
    ⟨hl.contDiffAt, (Real.hasDerivAt_log a.1).congr_of_eventuallyEq a.2⟩) (contDiffAt_inv ℝ h0.ne') (hasDerivAt_inv h0.ne'))⟩

lemma I01.div {a b : ℝ} (h : 0 ≤ a) (k : a ≤ b) : I01 (a / b) := ⟨div_nonneg h (h.trans k), div_le_one_of_le₀ k (h.trans k)⟩

lemma Frame.cube (F : Frame c z ‖z 0‖ ‖z 1‖ ‖z 2‖ ‖z 0 - z 1‖ ‖z 0 - z 2‖ ‖z 1 - z 2‖ a b e t) (h : ‖z 0‖ ≤ ‖z 1‖) (k : ‖z 1‖ ≤ ‖z 2‖) :
    I01 (‖z 0‖ / ‖z 1‖) ∧ I01 (1 - (‖z 1‖ + 1) / (‖z 2‖ + 1)) ∧ I01 (‖z 1‖ / (‖z 1‖ + 1)) ∧ I01 a ∧ I01 b ∧ I01 e := by
  have v : I01 ((‖z 1‖ + 1) / (‖z 2‖ + 1)) := .div (by positivity) (by linarith)
  have tr : ∀ x y : Space, I01 ((‖x - y‖ - ‖y‖ + ‖x‖) / (2 * ‖x‖)) := fun x y =>
    .div (by linarith [norm_sub_norm_le y x, norm_sub_rev x y]) (by linarith [norm_sub_le x y])
  exact ⟨.div (norm_nonneg _) h, ⟨by linarith [v.2], by linarith [v.1]⟩, .div (norm_nonneg _) (by linarith), F.ha ▸ tr _ _, F.hb ▸ tr _ _, F.he ▸ tr _ _⟩

lemma jet_rr (hc : 0 < c) (hz : det z ≠ 0) (i : Fin 3) : 0 < ‖z i‖ ∧ ∃ L, Jet c z (rr c i) ‖z i‖ (fun m => if m.1 = i then z i m.2 / ‖z i‖ else 0) L := by
  have l : ∀ x, lin (Pi.single i 1) x = x i := fun x => by fin_cases i <;> simp [lin]
  have j := Jet.dist hc hz (Pi.single i 1) (by simp)
  --> j : Jet c z (fun y => ‖lin (Pi.single i 1) y‖ / c) ‖lin (Pi.single i 1) z‖ (nv (Pi.single i 1) z) (4 * (Pi.single i 1 0 ^ 2 + Pi.single i 1 1 ^ 2 + Pi.single i 1 2 ^ 2) / ‖lin (Pi.single i 1) z‖)
  simp only [l] at j
  --> j : Jet c z (fun y => ‖y i‖ / c) ‖z i‖ (nv (Pi.single i 1) z) (… / ‖z i‖)
  exact ⟨l z ▸ lin_pos (by simp) hz, _, j.cast rfl (fun m => by by_cases h : m.1 = i <;> simp [nv, l, h]) rfl⟩

lemma cof_rr (hc : 0 < c) (hz : det z ≠ 0) {i : Fin 3} {v L : ℝ} {G : ι → ℝ} (j : Jet c z (rr c i) v G L) : cof z ⬝ᵥ G = 1 / ‖z i‖ := by
  obtain ⟨p, _, k⟩ := jet_rr hc hz i
  --> p : 0 < ‖z i‖;  k : Jet c z (rr c i) ‖z i‖ (fun m => if m.1 = i then (z i).ofLp m.2 / ‖z i‖ else 0) w✝
  simp only [dotProduct, ← j.gr, k.gr, Fintype.sum_prod_type, Fin.sum_univ_three]
  generalize ‖z i‖ = r at p
  --> r : ℝ;  p : 0 < r  ⊢ (long)
  fin_cases i <;> simp [cof] <;> field_simp <;> simp only [det] <;> ring
end algebra

lemma safe_log {m : ℝ} (hm : 0 < m) : ∃ l : ℝ → ℝ, ContDiff ℝ ∞ l ∧ ∀ t, m ≤ t → l =ᶠ[𝓝 t] Real.log := by
  have s : ContDiff ℝ ∞ fun t => Real.smoothTransition (2 * t / m) := Real.smoothTransition.contDiff.comp (by fun_prop)
  refine ⟨fun t => Real.log ((t - 1) * Real.smoothTransition (2 * t / m) + 1),
    (((contDiff_id.sub contDiff_const).mul s).add contDiff_const).log fun t => ?_, fun t h => ?_⟩
  --> t : ℝ  ⊢ (id t - 1) * (2 * t / m).smoothTransition + 1 ≠ 0
  · rcases le_or_gt t 0 with h | h
    --> h : t ≤ 0
    · simp [Real.smoothTransition.zero_of_nonpos (div_nonpos_of_nonpos_of_nonneg (show 2 * t ≤ 0 by linarith) hm.le)]
    --> h : 0 < t
    · have a := Real.smoothTransition.le_one (2 * t / m)
      --> a : (2 * t / m).smoothTransition ≤ 1
      rcases (Real.smoothTransition.nonneg (2 * t / m)).eq_or_lt with b | b
      --> b : 0 = (2 * t / m).smoothTransition
      · simp [← b]
      --> b : 0 < (2 * t / m).smoothTransition
      · exact ne_of_gt (by simp only [id]; /-> ⊢ 0 < (t - 1) * (2 * t / m).smoothTransition + 1 -/ nlinarith [mul_pos h b])
  --> t : ℝ;  h : m ≤ t
  --> ⊢ (fun t => Real.log ((t - 1) * (2 * t / m).smoothTransition + 1)) =ᶠ[𝓝 t] Real.log
  · filter_upwards [lt_mem_nhds (show m / 2 < t by linarith)] with y hy
    --> y : ℝ;  hy : m / 2 < y  ⊢ Real.log ((y - 1) * (2 * y / m).smoothTransition + 1) = Real.log y
    simp [Real.smoothTransition.one_of_one_le ((one_le_div hm).2 (show m ≤ 2 * y by linarith))]

theorem lower {K : Par} {P : Poly} (C : Cert K P) (hc : 0 < K.cc) {en : ℝ} (hZ : Z * K.cc ≤ K.zc) (hE : en * K.cc ^ 2 ≤ K.ec) : Claim en := by
  obtain ⟨m, hm, pos⟩ := C.pos
  --> m : ℝ;  hm : m > 0
  --> pos : ∀ {p y s a b e : ℝ}, I01 p → I01 y → I01 s → I01 a → I01 b → I01 e → m ≤ (pt P p y s a b e).P
  obtain ⟨l, hl, ll⟩ := safe_log hm
  --> l : ℝ → ℝ;  hl : ContDiff ℝ ∞ l;  ll : ∀ (t : ℝ), m ≤ t → l =ᶠ[𝓝 t] Real.log
  generalize ec : K.cc = c at hc hZ hE
  --> c : ℝ;  ec : K.cc = c;  hc : 0 < c;  hZ : Z * c ≤ K.zc;  hE : en * c ^ 2 ≤ K.ec
  have sc : ∀ {R : X → Prop}, (∀ z, det z ≠ 0 → R (c • z)) → ∀ x, det x ≠ 0 → R x := fun {R} h x hx => by
    --> R : X → Prop;  h : ∀ (z : X), det z ≠ 0 → R (c • z);  x : X;  hx : det x ≠ 0  ⊢ R x
    have := h (c⁻¹ • x) (by rw [show det (c⁻¹ • x) = c⁻¹ ^ 3 * det x by simp [det]; ring]; /-> ⊢ c⁻¹ ^ 3 * det x ≠ 0 -/ positivity)
    --> this : R (c • c⁻¹ • x)
    rwa [smul_inv_smul₀ hc.ne'] at this
  have rz : ∀ i (z : X), rr c i (c • z) = ‖z i‖ := fun i z => by simp [rr, norm_smul, abs_of_pos hc, hc.ne']
  let Λ := fun y => Real.log (det y / c ^ 3) + fW K c P l y
  let N := fun i j : Fin 3 => al (c • ee ·) (fun m => D (c • ee m) Λ) fun y => rr c j y - rr c i y
  have key : ∀ z, det z ≠ 0 → ‖z 0‖ ≤ ‖z 1‖ → ‖z 1‖ ≤ ‖z 2‖ → ∀ {a b e t} (F : Frame c z ‖z 0‖ ‖z 1‖ ‖z 2‖ ‖z 0 - z 1‖ ‖z 0 - z 2‖ ‖z 1 - z 2‖ a b e t) {Y},
      Y = ptr P ‖z 0‖ ‖z 1‖ ‖z 2‖ a b e → 0 < Y.P ∧
      ∑ m, (D (c • ee m) (D (c • ee m) Λ) (c • z) + D (c • ee m) Λ (c • z) ^ 2) ≤ 2 * c ^ 2 * (V Z (c • z) - en) ∧
      (‖z 1‖ = ‖z 0‖ → N 0 1 (c • z) = -F1 K Y / (Y.s * Y.B * Y.C * Y.P)) ∧ (‖z 2‖ = ‖z 1‖ → N 1 2 (c • z) = -F2 K Y / (Y.A * Y.B * Y.P)) := by
    rintro z hz h k a b e t F Y rfl
    --> z : X;  hz : det z ≠ 0;  h : ‖z 0‖ ≤ ‖z 1‖;  k : ‖z 1‖ ≤ ‖z 2‖;  a b e : ℝ;  t : Fin 6 → ι → ℝ
    --> F : Frame c z ‖z 0‖ ‖z 1‖ ‖z 2‖ ‖z 0 - z 1‖ ‖z 0 - z 2‖ ‖z 1 - z 2‖ a b e t  ⊢ (long)
    have ⟨c0, c1, c2, c3, c4, c5⟩ := F.cube h k
    --> c0 : I01 (‖z 0‖ / ‖z 1‖);  c1 : I01 (1 - (‖z 1‖ + 1) / (‖z 2‖ + 1));  c2 : I01 (‖z 1‖ / (‖z 1‖ + 1))
    --> c3 : I01 a;  c4 : I01 b;  c5 : I01 e  ⊢ (long)
    have ⟨p0, p1, p2, p3, p4, p5⟩ := F.pos
    --> p0 : 0 < ‖z 0‖;  p1 : 0 < ‖z 1‖;  p2 : 0 < ‖z 2‖;  p3 : 0 < ‖z 0 - z 1‖;  p4 : 0 < ‖z 0 - z 2‖
    --> p5 : 0 < ‖z 1 - z 2‖  ⊢ (long)
    have mP : m ≤ (ptr P ‖z 0‖ ‖z 1‖ ‖z 2‖ a b e).P := pos c0 c1 c2 c3 c4 c5
    have hP := hm.trans_le mP
    --> hP : 0 < (ptr P ‖z 0‖ ‖z 1‖ ‖z 2‖ a b e).P  ⊢ (long)
    obtain ⟨v, j⟩ := (F.jet K P rfl hl).2 hP (ll _ mP)
    --> v : ℝ
    --> j : Jet c z (fW K c P l) v ((ptr P ‖z 0‖ ‖z 1‖ ‖z 2‖ a b e).G K t) ((ptr P ‖z 0‖ ‖z 1‖ ‖z 2‖ a b e).L K t (Lt ‖z 0‖ ‖z 1‖ ‖z 0 - z 1‖ a) (Lt ‖z 0‖ ‖z 2‖ ‖z 0 - z 2‖ b) (Lt ‖z 1‖ ‖z 2‖ ‖z 1 - z 2‖ e))
    --> ⊢ (long)
    have j : Jet c z Λ _ _ _ := (Jet.det hc hz).add j
    --> j : Jet c z Λ (Real.log (det z) + v) (cof z + (ptr P ‖z 0‖ ‖z 1‖ ‖z 2‖ a b e).G K t) (cof z ⬝ᵥ cof z + (ptr P ‖z 0‖ ‖z 1‖ ‖z 2‖ a b e).L K t (Lt ‖z 0‖ ‖z 1‖ ‖z 0 - z 1‖ a) (Lt ‖z 0‖ ‖z 2‖ ‖z 0 - z 2‖ b) (Lt ‖z 1‖ ‖z 2‖ ‖z 1 - z 2‖ e))
    --> ⊢ (long)
    refine ⟨hP, ?_, fun q => ?_, fun q => ?_⟩
    --> ⊢ ∑ m, (D (c • ee m) (D (c • ee m) Λ) (c • z) + D (c • ee m) Λ (c • z) ^ 2) ≤ 2 * c ^ 2 * (V Z (c • z) - en)
    · refine le_trans (le_of_eq ?_) ((local_energy K (F.chart P) F.dot (fun k l => by simp only [ptr, pt, pderiv_swap k l P]) hP (C.res c0 c1 c2 c3 c4 c5)).trans ?_)
      --> ⊢ … = (ptr P ‖z 0‖ ‖z 1‖ ‖z 2‖ a b e).L K t (Lt ‖z 0‖ ‖z 1‖ ‖z 0 - z 1‖ (ptr P ‖z 0‖ ‖z 1‖ ‖z 2‖ a b e).a) (Lt ‖z 0‖ ‖z 2‖ ‖z 0 - z 2‖ (ptr P ‖z 0‖ ‖z 1‖ ‖z 2‖ a b e).b) (Lt ‖z 1‖ ‖z 2‖ ‖z 1 - z 2‖ (ptr P ‖z 0‖ ‖z 1‖ ‖z 2‖ a b e).e) + (ptr P ‖z 0‖ ‖z 1‖ ‖z 2‖ a b e).G K t ⬝ᵥ (ptr P ‖z 0‖ ‖z 1‖ ‖z 2‖ a b e).G K t
      · refine add_left_cancel (a := cof z ⬝ᵥ cof z) ?_
        --> ⊢ cof z ⬝ᵥ cof z + … = cof z ⬝ᵥ cof z + (… + …)
        rw [← add_assoc]; erw [← j.lap]
        --> ⊢ … = ∑ m, (D (c • ee m) (D (c • ee m) Λ) (c • z) + 2 * cof z m * (cof z + …) m) + … ⬝ᵥ (ptr P ‖z 0‖ ‖z 1‖ ‖z 2‖ a b e).G K t
        simp only [j.gr, dotProduct, ← Finset.sum_add_distrib, Pi.add_apply]
        --> ⊢ ∑ x, (cof z x * cof z x + (D (c • ee x) (D (c • ee x) Λ) (c • z) + (cof z x + (ptr P ‖z 0‖ ‖z 1‖ ‖z 2‖ a b e).G K t x) ^ 2)) = ∑ x, (D (c • ee x) (D (c • ee x) Λ) (c • z) + 2 * cof z x * (cof z x + (ptr P ‖z 0‖ ‖z 1‖ ‖z 2‖ a b e).G K t x) + (ptr P ‖z 0‖ ‖z 1‖ ‖z 2‖ a b e).G K t x * (ptr P ‖z 0‖ ‖z 1‖ ‖z 2‖ a b e).G K t x)
        exact Finset.sum_congr rfl fun _ _ => by ring
      --> ⊢ 2 * (K.cc * (1 / ‖z 0 - z 1‖ + 1 / ‖z 0 - z 2‖ + 1 / ‖z 1 - z 2‖) - K.zc * (1 / ‖z 0‖ + 1 / ‖z 1‖ + 1 / ‖z 2‖) - K.ec) ≤ 2 * c ^ 2 * (V Z (c • z) - en)
      · have : c ^ 2 * V Z (c • z) = c * (1 / ‖z 0 - z 1‖ + 1 / ‖z 0 - z 2‖ + 1 / ‖z 1 - z 2‖) - Z * c * (1 / ‖z 0‖ + 1 / ‖z 1‖ + 1 / ‖z 2‖) := by
          simp only [V, Pi.smul_apply, ← smul_sub, norm_smul, Real.norm_of_nonneg hc.le]; /-> ⊢ c ^ 2 * (1 / (c * ‖z 0 - z 1‖) + 1 / (c * ‖z 0 - z 2‖) + 1 / (c * ‖z 1 - z 2‖) - Z * (1 / (c * ‖z 0‖) + 1 / (c * ‖z 1‖) + 1 / (c * ‖z 2‖))) = … -/ field_simp
        rw [ec]; /-> ⊢ 2 * (c * … - … - K.ec) ≤ 2 * c ^ 2 * (V Z (c • z) - en) -/ linarith [mul_le_mul_of_nonneg_right hZ (show 0 ≤ 1 / ‖z 0‖ + 1 / ‖z 1‖ + 1 / ‖z 2‖ by positivity)]
    --> q : ‖z 1‖ = ‖z 0‖
    --> ⊢ N 0 1 (c • z) = -F1 K (ptr P ‖z 0‖ ‖z 1‖ ‖z 2‖ a b e) / ((ptr P ‖z 0‖ ‖z 1‖ ‖z 2‖ a b e).s * (ptr P ‖z 0‖ ‖z 1‖ ‖z 2‖ a b e).B * (ptr P ‖z 0‖ ‖z 1‖ ‖z 2‖ a b e).C * (ptr P ‖z 0‖ ‖z 1‖ ‖z 2‖ a b e).P)
    · rw [← flux1 K (F.chart P) F.dot hP (by simp only [ptr, pt, q, div_self p0.ne']) (by simp only [ptr, pt, q, div_self p0.ne']; /-> ⊢ 1 + 1 * (2 * a - 1) = 2 * a -/ ring)]
      --> ⊢ N 0 1 (c • z) = (ptr P ‖z 0‖ ‖z 1‖ ‖z 2‖ a b e).G K t ⬝ᵥ (t 1 - t 0)
      simp only [N, al, j.gr, (F.j1.sub F.j0).gr]
      --> ⊢ ∑ x, (cof z + …) x * (t 1 - t 0) x = (ptr P ‖z 0‖ ‖z 1‖ ‖z 2‖ a b e).G K t ⬝ᵥ (t 1 - t 0)
      rw [← dotProduct, add_dotProduct, dotProduct_sub, cof_rr hc hz F.j0, cof_rr hc hz F.j1, q, sub_self, zero_add]
    --> q : ‖z 2‖ = ‖z 1‖
    --> ⊢ N 1 2 (c • z) = -F2 K (ptr P ‖z 0‖ ‖z 1‖ ‖z 2‖ a b e) / ((ptr P ‖z 0‖ ‖z 1‖ ‖z 2‖ a b e).A * (ptr P ‖z 0‖ ‖z 1‖ ‖z 2‖ a b e).B * (ptr P ‖z 0‖ ‖z 1‖ ‖z 2‖ a b e).P)
    · have o : (‖z 1‖ + 1) / (‖z 2‖ + 1) = 1 := by rw [q, div_self (by positivity)]
      rw [← flux2 K (F.chart P) F.dot hP]
      --> ⊢ N 1 2 (c • z) = (ptr P ‖z 0‖ ‖z 1‖ ‖z 2‖ a b e).G K t ⬝ᵥ (t 2 - t 1)
      · simp only [N, al, j.gr, (F.j2.sub F.j1).gr]
        --> ⊢ ∑ x, (cof z + …) x * (t 2 - t 1) x = (ptr P ‖z 0‖ ‖z 1‖ ‖z 2‖ a b e).G K t ⬝ᵥ (t 2 - t 1)
        rw [← dotProduct, add_dotProduct, dotProduct_sub, cof_rr hc hz F.j2, cof_rr hc hz F.j1, q, sub_self, zero_add]
      --> ⊢ (ptr P ‖z 0‖ ‖z 1‖ ‖z 2‖ a b e).v = 1
      all_goals (simp only [ptr, pt, o]; ring)
  have fin : ∀ {f f' d d' p p' : ℝ}, 0 < d → 0 < p → d' = d → 0 ≤ p - p' → 0 ≤ p' - p → 0 ≤ f + f' → -f / (d * p) + -f' / (d' * p') ≤ 0 := by
    rintro f f' d d' p p' a b rfl x y h
    --> f f' d' p p' : ℝ;  b : 0 < p;  a : 0 < d';  x : 0 ≤ p - p';  y : 0 ≤ p' - p;  h : 0 ≤ f + f'
    --> ⊢ -f / (d' * p) + -f' / (d' * p') ≤ 0
    rw [show p' = p by linarith, ← add_div]; /-> ⊢ (-f + -f') / (d' * p) ≤ 0 -/ exact div_nonpos_of_nonpos_of_nonneg (by linarith) (by positivity)
  refine barta (F := fun m => D (c • ee m) Λ) hc ⟨fun m => sc fun z hz => ?_, sc fun z hz => ?_, sc fun z hz => ?_, sc fun z hz => ?_,
    fun i => sc fun z hz => (jet_rr hc hz i).2.choose_spec.at, fun i j => sc fun z hz => ?_⟩
  --> hm : m✝ > 0
  --> pos : ∀ {p y s a b e : ℝ}, I01 p → I01 y → I01 s → I01 a → I01 b → I01 e → m✝ ≤ (pt P p y s a b e).P
  --> ll : ∀ (t : ℝ), m✝ ≤ t → l =ᶠ[𝓝 t] Real.log;  m : ι;  z : X;  hz : det z ≠ 0
  --> ⊢ ContDiffAt ℝ ∞ (D (c • ee m) Λ) (c • z)
  all_goals obtain ⟨a, b, e, t, F⟩ := frame hc hz
  --> a b e : ℝ;  t : Fin 6 → ι → ℝ
  --> F : Frame c z ‖z 0‖ ‖z 1‖ ‖z 2‖ ‖z 0 - z 1‖ ‖z 0 - z 2‖ ‖z 1 - z 2‖ a b e t
  · exact D_smooth ((Jet.det hc hz).at.add (F.jet K P rfl hl).1)
  --> m : ℝ;  hm : m > 0
  --> pos : ∀ {p y s a b e : ℝ}, I01 p → I01 y → I01 s → I01 a → I01 b → I01 e → m ≤ (pt P p y s a b e).P
  --> ll : ∀ (t : ℝ), m ≤ t → l =ᶠ[𝓝 t] Real.log;  a b e : ℝ;  t : Fin 6 → ι → ℝ
  --> F : Frame c z ‖z 0‖ ‖z 1‖ ‖z 2‖ ‖z 0 - z 1‖ ‖z 0 - z 2‖ ‖z 1 - z 2‖ a b e t
  --> ⊢ rr c 0 (c • z) < rr c 1 (c • z) → rr c 1 (c • z) < rr c 2 (c • z) → ∑ m, (D (c • ee m) (D (c • ee m) Λ) (c • z) + D (c • ee m) Λ (c • z) ^ 2) ≤ 2 * c ^ 2 * (V Z (c • z) - en)
  · simp only [rz]; /-> ⊢ ‖z 0‖ < ‖z 1‖ → ‖z 1‖ < ‖z 2‖ → … -/ exact fun h k => (key z hz h.le k.le F rfl).2.1
  --> m : ℝ;  hm : m > 0
  --> pos : ∀ {p y s a b e : ℝ}, I01 p → I01 y → I01 s → I01 a → I01 b → I01 e → m ≤ (pt P p y s a b e).P
  --> ll : ∀ (t : ℝ), m ≤ t → l =ᶠ[𝓝 t] Real.log;  a b e : ℝ;  t : Fin 6 → ι → ℝ
  --> F : Frame c z ‖z 0‖ ‖z 1‖ ‖z 2‖ ‖z 0 - z 1‖ ‖z 0 - z 2‖ ‖z 1 - z 2‖ a b e t
  --> ⊢ rr c 1 (c • z) = rr c 0 (c • z) → rr c 1 (c • z) < rr c 2 (c • z) → al (fun x => c • ee x) (fun m => D (c • ee m) Λ) (fun y => rr c 1 y - rr c 0 y) (c • z) + al (fun x => c • ee x) (fun m => D (c • ee m) Λ) (fun y => rr c 1 y - rr c 0 y) ((c • z) ∘ ⇑(Equiv.swap 0 1)) ≤ 0
  · simp only [rz]; intro h k
    --> h : ‖z 1‖ = ‖z 0‖;  k : ‖z 1‖ < ‖z 2‖
    have hz' : det (z ∘ Equiv.swap 0 1) ≠ 0 := by simpa [det_swap]
    obtain ⟨a', b', e', t', F'⟩ := frame hc hz'
    --> a' b' e' : ℝ;  t' : Fin 6 → ι → ℝ
    --> F' : Frame c (z ∘ ⇑(Equiv.swap 0 1)) ‖(z ∘ ⇑(Equiv.swap 0 1)) 0‖ ‖(z ∘ ⇑(Equiv.swap 0 1)) 1‖ ‖(z ∘ ⇑(Equiv.swap 0 1)) 2‖ ‖(z ∘ ⇑(Equiv.swap 0 1)) 0 - (z ∘ ⇑(Equiv.swap 0 1)) 1‖ ‖(z ∘ ⇑(Equiv.swap 0 1)) 0 - (z ∘ ⇑(Equiv.swap 0 1)) 2‖ ‖(z ∘ ⇑(Equiv.swap 0 1)) 1 - (z ∘ ⇑(Equiv.swap 0 1)) 2‖ a' b' e' t'
    have ⟨hP, _, n, _⟩ := key z hz h.ge k.le F rfl
    --> hP : 0 < (ptr P ‖z 0‖ ‖z 1‖ ‖z 2‖ a b e).P
    --> left✝ : ∑ m, (D (c • ee m) (D (c • ee m) Λ) (c • z) + D (c • ee m) Λ (c • z) ^ 2) ≤ 2 * c ^ 2 * (V Z (c • z) - en)
    --> n : ‖z 1‖ = ‖z 0‖ → N 0 1 (c • z) = -F1 K (ptr P ‖z 0‖ ‖z 1‖ ‖z 2‖ a b e) / ((ptr P ‖z 0‖ ‖z 1‖ ‖z 2‖ a b e).s * (ptr P ‖z 0‖ ‖z 1‖ ‖z 2‖ a b e).B * (ptr P ‖z 0‖ ‖z 1‖ ‖z 2‖ a b e).C * (ptr P ‖z 0‖ ‖z 1‖ ‖z 2‖ a b e).P)
    --> right✝ : ‖z 2‖ = ‖z 1‖ → N 1 2 (c • z) = -F2 K (ptr P ‖z 0‖ ‖z 1‖ ‖z 2‖ a b e) / ((ptr P ‖z 0‖ ‖z 1‖ ‖z 2‖ a b e).A * (ptr P ‖z 0‖ ‖z 1‖ ‖z 2‖ a b e).B * (ptr P ‖z 0‖ ‖z 1‖ ‖z 2‖ a b e).P)
    have n' := (key _ hz' h.le (h.ge.trans k.le) F' rfl).2.2.1 h.symm
    have ⟨c0, c1, c2, c3, c4, c5⟩ := F.cube h.ge k.le
    --> c0 : I01 (‖z 0‖ / ‖z 1‖);  c1 : I01 (1 - (‖z 1‖ + 1) / (‖z 2‖ + 1));  c2 : I01 (‖z 1‖ / (‖z 1‖ + 1))
    --> c3 : I01 a;  c4 : I01 b;  c5 : I01 e
    have ⟨_, hs, _, _, _, _, hB, hC⟩ := (F.chart P).pos
    --> left✝⁴ : 0 < (ptr P ‖z 0‖ ‖z 1‖ ‖z 2‖ a b e).p;  hs : 0 < (ptr P ‖z 0‖ ‖z 1‖ ‖z 2‖ a b e).s
    --> left✝³ : 0 < (ptr P ‖z 0‖ ‖z 1‖ ‖z 2‖ a b e).u;  left✝² : 0 < (ptr P ‖z 0‖ ‖z 1‖ ‖z 2‖ a b e).v
    --> left✝¹ : 0 < (ptr P ‖z 0‖ ‖z 1‖ ‖z 2‖ a b e).w;  left✝ : 0 < (ptr P ‖z 0‖ ‖z 1‖ ‖z 2‖ a b e).A
    --> hB : 0 < (ptr P ‖z 0‖ ‖z 1‖ ‖z 2‖ a b e).B;  hC : 0 < (ptr P ‖z 0‖ ‖z 1‖ ‖z 2‖ a b e).C
    have ea : a' = a := by rw [F.ha, F'.ha]; /-> ⊢ (‖(z ∘ ⇑(Equiv.swap 0 1)) 0 - (z ∘ ⇑(Equiv.swap 0 1)) 1‖ - ‖(z ∘ ⇑(Equiv.swap 0 1)) 1‖ + ‖(z ∘ ⇑(Equiv.swap 0 1)) 0‖) / (2 * ‖(z ∘ ⇑(Equiv.swap 0 1)) 0‖) = (‖z 0 - z 1‖ - ‖z 1‖ + ‖z 0‖) / (2 * ‖z 0‖) -/ simp [h, norm_sub_rev (z 1)]
    have eb : b' = e := F'.hb.trans F.he.symm
    have ee : e' = b := F'.he.trans F.hb.symm
    have e1 : ptr P ‖z 0‖ ‖z 1‖ ‖z 2‖ a b e = pt P 1 (1 - (‖z 1‖ + 1) / (‖z 2‖ + 1)) (‖z 1‖ / (‖z 1‖ + 1)) a b e := by
      simp only [ptr, h, div_self F.pos.1.ne']
    have e2 : ptr P ‖z 1‖ ‖z 0‖ ‖z 2‖ a' b' e' = pt P 1 (1 - (‖z 1‖ + 1) / (‖z 2‖ + 1)) (‖z 1‖ / (‖z 1‖ + 1)) a e b := by
      simp only [ptr, h, div_self F.pos.1.ne', ea, eb, ee]
    erw [e2] at n'; rw [e1] at n hP hs hB hC
    --> hP : 0 < (pt P 1 (1 - (‖z 1‖ + 1) / (‖z 2‖ + 1)) (‖z 1‖ / (‖z 1‖ + 1)) a b e).P
    --> n : ‖z 1‖ = ‖z 0‖ → N 0 1 (c • z) = -F1 K (pt P 1 (1 - (‖z 1‖ + 1) / (‖z 2‖ + 1)) (‖z 1‖ / (‖z 1‖ + 1)) a b e) / ((pt P 1 (1 - (‖z 1‖ + 1) / (‖z 2‖ + 1)) (‖z 1‖ / (‖z 1‖ + 1)) a b e).s * (pt P 1 (1 - (‖z 1‖ + 1) / (‖z 2‖ + 1)) (‖z 1‖ / (‖z 1‖ + 1)) a b e).B * (pt P 1 (1 - (‖z 1‖ + 1) / (‖z 2‖ + 1)) (‖z 1‖ / (‖z 1‖ + 1)) a b e).C * (pt P 1 (1 - (‖z 1‖ + 1) / (‖z 2‖ + 1)) (‖z 1‖ / (‖z 1‖ + 1)) a b e).P)
    --> n' : N 0 1 (c • z ∘ ⇑(Equiv.swap 0 1)) = -F1 K (pt P 1 (1 - (‖z 1‖ + 1) / (‖z 2‖ + 1)) (‖z 1‖ / (‖z 1‖ + 1)) a e b) / ((pt P 1 (1 - (‖z 1‖ + 1) / (‖z 2‖ + 1)) (‖z 1‖ / (‖z 1‖ + 1)) a e b).s * (pt P 1 (1 - (‖z 1‖ + 1) / (‖z 2‖ + 1)) (‖z 1‖ / (‖z 1‖ + 1)) a e b).B * (pt P 1 (1 - (‖z 1‖ + 1) / (‖z 2‖ + 1)) (‖z 1‖ / (‖z 1‖ + 1)) a e b).C * (pt P 1 (1 - (‖z 1‖ + 1) / (‖z 2‖ + 1)) (‖z 1‖ / (‖z 1‖ + 1)) a e b).P)
    --> hs : 0 < (pt P 1 (1 - (‖z 1‖ + 1) / (‖z 2‖ + 1)) (‖z 1‖ / (‖z 1‖ + 1)) a b e).s
    --> hB : 0 < (pt P 1 (1 - (‖z 1‖ + 1) / (‖z 2‖ + 1)) (‖z 1‖ / (‖z 1‖ + 1)) a b e).B
    --> hC : 0 < (pt P 1 (1 - (‖z 1‖ + 1) / (‖z 2‖ + 1)) (‖z 1‖ / (‖z 1‖ + 1)) a b e).C
    exact (congrArg₂ (· + ·) (n h) n').trans_le (fin (by positivity) hP (by simp only [pt]; ring)
      (C.c1 c1 c2 c3 c4 c5) (C.c1 c1 c2 c3 c5 c4) (C.f1 c1 c2 c3 c4 c5))
  --> m : ℝ;  hm : m > 0
  --> pos : ∀ {p y s a b e : ℝ}, I01 p → I01 y → I01 s → I01 a → I01 b → I01 e → m ≤ (pt P p y s a b e).P
  --> ll : ∀ (t : ℝ), m ≤ t → l =ᶠ[𝓝 t] Real.log;  a b e : ℝ;  t : Fin 6 → ι → ℝ
  --> F : Frame c z ‖z 0‖ ‖z 1‖ ‖z 2‖ ‖z 0 - z 1‖ ‖z 0 - z 2‖ ‖z 1 - z 2‖ a b e t
  --> ⊢ rr c 2 (c • z) = rr c 1 (c • z) → rr c 0 (c • z) < rr c 1 (c • z) → al (fun x => c • ee x) (fun m => D (c • ee m) Λ) (fun y => rr c 2 y - rr c 1 y) (c • z) + al (fun x => c • ee x) (fun m => D (c • ee m) Λ) (fun y => rr c 2 y - rr c 1 y) ((c • z) ∘ ⇑(Equiv.swap 1 2)) ≤ 0
  · simp only [rz]; intro h k
    --> h : ‖z 2‖ = ‖z 1‖;  k : ‖z 0‖ < ‖z 1‖
    have hz' : det (z ∘ Equiv.swap 1 2) ≠ 0 := by simpa [det_swap]
    obtain ⟨a', b', e', t', F'⟩ := frame hc hz'
    --> a' b' e' : ℝ;  t' : Fin 6 → ι → ℝ
    --> F' : Frame c (z ∘ ⇑(Equiv.swap 1 2)) ‖(z ∘ ⇑(Equiv.swap 1 2)) 0‖ ‖(z ∘ ⇑(Equiv.swap 1 2)) 1‖ ‖(z ∘ ⇑(Equiv.swap 1 2)) 2‖ ‖(z ∘ ⇑(Equiv.swap 1 2)) 0 - (z ∘ ⇑(Equiv.swap 1 2)) 1‖ ‖(z ∘ ⇑(Equiv.swap 1 2)) 0 - (z ∘ ⇑(Equiv.swap 1 2)) 2‖ ‖(z ∘ ⇑(Equiv.swap 1 2)) 1 - (z ∘ ⇑(Equiv.swap 1 2)) 2‖ a' b' e' t'
    have ⟨hP, _, _, n⟩ := key z hz k.le h.ge F rfl
    --> hP : 0 < (ptr P ‖z 0‖ ‖z 1‖ ‖z 2‖ a b e).P
    --> left✝¹ : ∑ m, (D (c • ee m) (D (c • ee m) Λ) (c • z) + D (c • ee m) Λ (c • z) ^ 2) ≤ 2 * c ^ 2 * (V Z (c • z) - en)
    --> left✝ : ‖z 1‖ = ‖z 0‖ → N 0 1 (c • z) = -F1 K (ptr P ‖z 0‖ ‖z 1‖ ‖z 2‖ a b e) / ((ptr P ‖z 0‖ ‖z 1‖ ‖z 2‖ a b e).s * (ptr P ‖z 0‖ ‖z 1‖ ‖z 2‖ a b e).B * (ptr P ‖z 0‖ ‖z 1‖ ‖z 2‖ a b e).C * (ptr P ‖z 0‖ ‖z 1‖ ‖z 2‖ a b e).P)
    --> n : ‖z 2‖ = ‖z 1‖ → N 1 2 (c • z) = -F2 K (ptr P ‖z 0‖ ‖z 1‖ ‖z 2‖ a b e) / ((ptr P ‖z 0‖ ‖z 1‖ ‖z 2‖ a b e).A * (ptr P ‖z 0‖ ‖z 1‖ ‖z 2‖ a b e).B * (ptr P ‖z 0‖ ‖z 1‖ ‖z 2‖ a b e).P)
    have n' := (key _ hz' (k.le.trans h.ge) h.le F' rfl).2.2.2 h.symm
    have ⟨c0, c1, c2, c3, c4, c5⟩ := F.cube k.le h.ge
    --> c0 : I01 (‖z 0‖ / ‖z 1‖);  c1 : I01 (1 - (‖z 1‖ + 1) / (‖z 2‖ + 1));  c2 : I01 (‖z 1‖ / (‖z 1‖ + 1))
    --> c3 : I01 a;  c4 : I01 b;  c5 : I01 e
    have ⟨_, _, _, _, _, hA, hB, _⟩ := (F.chart P).pos
    --> left✝⁴ : 0 < (ptr P ‖z 0‖ ‖z 1‖ ‖z 2‖ a b e).p;  left✝³ : 0 < (ptr P ‖z 0‖ ‖z 1‖ ‖z 2‖ a b e).s
    --> left✝² : 0 < (ptr P ‖z 0‖ ‖z 1‖ ‖z 2‖ a b e).u;  left✝¹ : 0 < (ptr P ‖z 0‖ ‖z 1‖ ‖z 2‖ a b e).v
    --> left✝ : 0 < (ptr P ‖z 0‖ ‖z 1‖ ‖z 2‖ a b e).w;  hA : 0 < (ptr P ‖z 0‖ ‖z 1‖ ‖z 2‖ a b e).A
    --> hB : 0 < (ptr P ‖z 0‖ ‖z 1‖ ‖z 2‖ a b e).B;  right✝ : 0 < (ptr P ‖z 0‖ ‖z 1‖ ‖z 2‖ a b e).C
    have ee : e' = e := by rw [F.he, F'.he]; /-> ⊢ (‖(z ∘ ⇑(Equiv.swap 1 2)) 1 - (z ∘ ⇑(Equiv.swap 1 2)) 2‖ - ‖(z ∘ ⇑(Equiv.swap 1 2)) 2‖ + ‖(z ∘ ⇑(Equiv.swap 1 2)) 1‖) / (2 * ‖(z ∘ ⇑(Equiv.swap 1 2)) 1‖) = (‖z 1 - z 2‖ - ‖z 2‖ + ‖z 1‖) / (2 * ‖z 1‖) -/ simp [h, norm_sub_rev (z 2)]
    have ea : a' = b := F'.ha.trans F.hb.symm
    have eb : b' = a := F'.hb.trans F.ha.symm
    have o : 1 - (‖z 1‖ + 1) / (‖z 1‖ + 1) = 0 := by rw [div_self (by positivity), sub_self]
    have e1 : ptr P ‖z 0‖ ‖z 1‖ ‖z 2‖ a b e = pt P (‖z 0‖ / ‖z 1‖) 0 (‖z 1‖ / (‖z 1‖ + 1)) a b e := by simp only [ptr, h, o]
    have e2 : ptr P ‖z 0‖ ‖z 2‖ ‖z 1‖ a' b' e' = pt P (‖z 0‖ / ‖z 1‖) 0 (‖z 1‖ / (‖z 1‖ + 1)) b a e := by simp only [ptr, h, o, ea, eb, ee]
    erw [e2] at n'; rw [e1] at n hP hA hB
    --> hP : 0 < (pt P (‖z 0‖ / ‖z 1‖) 0 (‖z 1‖ / (‖z 1‖ + 1)) a b e).P
    --> n : ‖z 2‖ = ‖z 1‖ → N 1 2 (c • z) = -F2 K (pt P (‖z 0‖ / ‖z 1‖) 0 (‖z 1‖ / (‖z 1‖ + 1)) a b e) / ((pt P (‖z 0‖ / ‖z 1‖) 0 (‖z 1‖ / (‖z 1‖ + 1)) a b e).A * (pt P (‖z 0‖ / ‖z 1‖) 0 (‖z 1‖ / (‖z 1‖ + 1)) a b e).B * (pt P (‖z 0‖ / ‖z 1‖) 0 (‖z 1‖ / (‖z 1‖ + 1)) a b e).P)
    --> n' : N 1 2 (c • z ∘ ⇑(Equiv.swap 1 2)) = -F2 K (pt P (‖z 0‖ / ‖z 1‖) 0 (‖z 1‖ / (‖z 1‖ + 1)) b a e) / ((pt P (‖z 0‖ / ‖z 1‖) 0 (‖z 1‖ / (‖z 1‖ + 1)) b a e).A * (pt P (‖z 0‖ / ‖z 1‖) 0 (‖z 1‖ / (‖z 1‖ + 1)) b a e).B * (pt P (‖z 0‖ / ‖z 1‖) 0 (‖z 1‖ / (‖z 1‖ + 1)) b a e).P)
    --> hA : 0 < (pt P (‖z 0‖ / ‖z 1‖) 0 (‖z 1‖ / (‖z 1‖ + 1)) a b e).A
    --> hB : 0 < (pt P (‖z 0‖ / ‖z 1‖) 0 (‖z 1‖ / (‖z 1‖ + 1)) a b e).B
    exact (congrArg₂ (· + ·) (n h) n').trans_le (fin (by positivity) hP (by simp only [pt]; /-> ⊢ (1 + ‖z 0‖ / ‖z 1‖ * (2 * b - 1)) * (0 + ‖z 1‖ / (‖z 1‖ + 1) * (1 - 0) * (1 + ‖z 0‖ / ‖z 1‖ * (2 * a - 1))) = (1 + ‖z 0‖ / ‖z 1‖ * (2 * a - 1)) * (0 + ‖z 1‖ / (‖z 1‖ + 1) * (1 - 0) * (1 + ‖z 0‖ / ‖z 1‖ * (2 * b - 1))) -/ ring)
      (C.c2 c0 c2 c3 c4 c5) (C.c2 c0 c2 c4 c3 c5) (C.f2 c0 c2 c3 c4 c5))
  --> m : ℝ;  hm : m > 0
  --> pos : ∀ {p y s a b e : ℝ}, I01 p → I01 y → I01 s → I01 a → I01 b → I01 e → m ≤ (pt P p y s a b e).P
  --> ll : ∀ (t : ℝ), m ≤ t → l =ᶠ[𝓝 t] Real.log;  i j : Fin 3;  a b e : ℝ;  t : Fin 6 → ι → ℝ
  --> F : Frame c z ‖z 0‖ ‖z 1‖ ‖z 2‖ ‖z 0 - z 1‖ ‖z 0 - z 2‖ ‖z 1 - z 2‖ a b e t
  --> ⊢ ∑ m, D (c • ee m) (rr c i) (c • z) * D (c • ee m) (rr c j) (c • z) = if i = j then 1 else 0
  · obtain ⟨p, _, a⟩ := jet_rr hc hz i
    --> F : Frame c z ‖z 0‖ ‖z 1‖ ‖z 2‖ ‖z 0 - z 1‖ ‖z 0 - z 2‖ ‖z 1 - z 2‖ a✝ b e t;  p : 0 < ‖z i‖
    --> a : Jet c z (rr c i) ‖z i‖ (fun m => if m.1 = i then (z i).ofLp m.2 / ‖z i‖ else 0) w✝
    obtain ⟨_, _, b⟩ := jet_rr hc hz j
    --> F : Frame c z ‖z 0‖ ‖z 1‖ ‖z 2‖ ‖z 0 - z 1‖ ‖z 0 - z 2‖ ‖z 1 - z 2‖ a✝ b✝ e t
    --> a : Jet c z (rr c i) ‖z i‖ (fun m => if m.1 = i then (z i).ofLp m.2 / ‖z i‖ else 0) w✝¹
    --> left✝ : 0 < ‖z j‖
    --> b : Jet c z (rr c j) ‖z j‖ (fun m => if m.1 = j then (z j).ofLp m.2 / ‖z j‖ else 0) w✝
    simp only [a.gr, b.gr, Fintype.sum_prod_type]
    --> ⊢ (∑ x, ∑ x_1, (if x = i then (z i).ofLp x_1 / ‖z i‖ else 0) * if x = j then (z j).ofLp x_1 / ‖z j‖ else 0) = if i = j then 1 else 0
    by_cases h : i = j
    --> h : i = j
    · subst h; simp; simp only [Fin.sum_univ_three]; field_simp; rw [nsq]; /-> b : Jet c z (rr c i) ‖z i‖ (fun m => if m.1 = i then (z i).ofLp m.2 / ‖z i‖ else 0) w✝  ⊢ (z i).ofLp 0 ^ 2 + (z i).ofLp 1 ^ 2 + (z i).ofLp 2 ^ 2 = (z i).ofLp 0 * (z i).ofLp 0 + (z i).ofLp 1 * (z i).ofLp 1 + (z i).ofLp 2 * (z i).ofLp 2 -/ ring
    --> h : ¬i = j
    · simp [h, Ne.symm h]
end He
end

/-! # The upper bound, from `det` times correlated Gaussians -/
noncomputable section
namespace He
open Filter Topology
open scoped ContDiff

/-- A symmetric matrix, with the entries 00, 11, 22, 01, 02 and 12. -/
structure M6 where
  (a b c d e f : ℝ)
def qf (A : M6) (u v w : ℝ) : ℝ := A.a * u * u + A.b * v * v + A.c * w * w + 2 * (A.d * u * v + A.e * u * w + A.f * v * w)
def qq (A : M6) (x : X) : ℝ := qf A (x 0 0) (x 1 0) (x 2 0) + qf A (x 0 1) (x 1 1) (x 2 1) + qf A (x 0 2) (x 1 2) (x 2 2)
def adj (A : M6) : M6 := ⟨A.b * A.c - A.f * A.f, A.a * A.c - A.e * A.e, A.a * A.b - A.d * A.d, A.e * A.f - A.d * A.c, A.d * A.f - A.e * A.b, A.d * A.e - A.a * A.f⟩
def dt (A : M6) : ℝ := A.a * (adj A).a + A.d * (adj A).d + A.e * (adj A).e
def PD (A : M6) : Prop := 0 < A.a ∧ 0 < A.a * A.b - A.d * A.d ∧ 0 < dt A
def plus (A B : M6) : M6 := ⟨A.a + B.a, A.b + B.b, A.c + B.c, A.d + B.d, A.e + B.e, A.f + B.f⟩
def line (A B : M6) (t : ℝ) : M6 := ⟨A.a + t * B.a, A.b + t * B.b, A.c + t * B.c, A.d + t * B.d, A.e + t * B.e, A.f + t * B.f⟩
def outer (u v w : ℝ) : M6 := ⟨u * u, v * v, w * w, u * v, u * w, v * w⟩
def one : M6 := ⟨1, 1, 1, 0, 0, 0⟩
def gs (A : M6) (x : X) : ℝ := Real.exp (-qq A x)

section gauss
variable {A B : M6} {f g : X → ℝ}
lemma PD.chol (h : PD A) : ∃ a b c d e f : ℝ, 0 < a ∧ 0 < b ∧ 0 < c ∧ A = ⟨a ^ 2, d ^ 2 + b ^ 2, e ^ 2 + f ^ 2 + c ^ 2, a * d, a * e, d * e + b * f⟩ := by
  obtain ⟨A, B, C, D, E, F⟩ := A
  --> A B C D E F : ℝ;  h : PD { a := A, b := B, c := C, d := D, e := E, f := F }
  --> ⊢ ∃ a b c d e f, 0 < a ∧ 0 < b ∧ 0 < c ∧ { a := A, b := B, c := C, d := D, e := E, f := F } = …
  simp only [PD, dt, adj] at h
  --> h : 0 < A ∧ 0 < A * B - D * D ∧ 0 < A * (B * C - F * F) + D * (E * F - D * C) + E * (D * F - E * B)
  obtain ⟨h0, h1, h2⟩ := h
  --> h0 : 0 < A;  h1 : 0 < A * B - D * D
  --> h2 : 0 < A * (B * C - F * F) + D * (E * F - D * C) + E * (D * F - E * B)
  have rt : ∀ x y : ℝ, 0 < x - y → ∃ a > 0, x = y + a ^ 2 := fun x y h => ⟨_, Real.sqrt_pos.2 h, by rw [Real.sq_sqrt h.le]; /-> x y : ℝ;  h : 0 < x - y  ⊢ x = y + (x - y) -/ ring⟩
  obtain ⟨a, ha, rfl⟩ := rt A 0 (by linarith)
  --> a : ℝ;  ha : a > 0;  h0 : 0 < 0 + a ^ 2;  h1 : 0 < (0 + a ^ 2) * B - D * D
  --> h2 : 0 < (0 + a ^ 2) * (B * C - F * F) + D * (E * F - D * C) + E * (D * F - E * B)
  --> ⊢ ∃ a_1 b c d e f, 0 < a_1 ∧ 0 < b ∧ 0 < c ∧ { a := 0 + a ^ 2, b := B, c := C, d := D, e := E, f := F } = { a := a_1 ^ 2, b := d ^ 2 + b ^ 2, c := e ^ 2 + f ^ 2 + c ^ 2, d := a_1 * d, e := a_1 * e, f := d * e + b * f }
  obtain ⟨d, rfl⟩ : ∃ d, D = a * d := ⟨D / a, by field_simp⟩
  --> ⊢ ∃ a_1 b c d_1 e f, 0 < a_1 ∧ 0 < b ∧ 0 < c ∧ { a := 0 + a ^ 2, b := B, c := C, d := a * d, e := E, f := F } = { a := a_1 ^ 2, b := d_1 ^ 2 + b ^ 2, c := e ^ 2 + f ^ 2 + c ^ 2, d := a_1 * d_1, e := a_1 * e, f := d_1 * e + b * f }
  obtain ⟨e, rfl⟩ : ∃ d, E = a * d := ⟨E / a, by field_simp⟩
  --> ⊢ ∃ a_1 b c d_1 e_1 f, 0 < a_1 ∧ 0 < b ∧ 0 < c ∧ { a := 0 + a ^ 2, b := B, c := C, d := a * d, e := a * e, f := F } = { a := a_1 ^ 2, b := d_1 ^ 2 + b ^ 2, c := e_1 ^ 2 + f ^ 2 + c ^ 2, d := a_1 * d_1, e := a_1 * e_1, f := d_1 * e_1 + b * f }
  obtain ⟨b, hb, rfl⟩ := rt B (d ^ 2) (pos_of_mul_pos_right (by linarith) (sq_nonneg a))
  --> b : ℝ;  hb : b > 0;  h1 : 0 < (0 + a ^ 2) * (d ^ 2 + b ^ 2) - a * d * (a * d)
  --> h2 : 0 < (0 + a ^ 2) * ((d ^ 2 + b ^ 2) * C - F * F) + a * d * (a * e * F - a * d * C) + a * e * (a * d * F - a * e * (d ^ 2 + b ^ 2))
  --> ⊢ ∃ a_1 b_1 c d_1 e_1 f, 0 < a_1 ∧ 0 < b_1 ∧ 0 < c ∧ { a := 0 + a ^ 2, b := d ^ 2 + b ^ 2, c := C, d := a * d, e := a * e, f := F } = { a := a_1 ^ 2, b := d_1 ^ 2 + b_1 ^ 2, c := e_1 ^ 2 + f ^ 2 + c ^ 2, d := a_1 * d_1, e := a_1 * e_1, f := d_1 * e_1 + b_1 * f }
  obtain ⟨f, rfl⟩ : ∃ f, F = d * e + b * f := ⟨(F - d * e) / b, by field_simp; /-> ⊢ F = d * e + (F - d * e) -/ ring⟩
  --> ⊢ ∃ a_1 b_1 c d_1 e_1 f_1, 0 < a_1 ∧ 0 < b_1 ∧ 0 < c ∧ { a := 0 + a ^ 2, b := d ^ 2 + b ^ 2, c := C, d := a * d, e := a * e, f := d * e + b * f } = { a := a_1 ^ 2, b := d_1 ^ 2 + b_1 ^ 2, c := e_1 ^ 2 + f_1 ^ 2 + c ^ 2, d := a_1 * d_1, e := a_1 * e_1, f := d_1 * e_1 + b_1 * f_1 }
  obtain ⟨c, hc, rfl⟩ := rt C (e ^ 2 + f ^ 2) (pos_of_mul_pos_right (by linarith) (sq_nonneg (a * b)))
  --> c : ℝ;  hc : c > 0
  --> h2 : 0 < (0 + a ^ 2) * ((d ^ 2 + b ^ 2) * (e ^ 2 + f ^ 2 + c ^ 2) - (d * e + b * f) * (d * e + b * f)) + a * d * (a * e * (d * e + b * f) - a * d * (e ^ 2 + f ^ 2 + c ^ 2)) + …
  --> ⊢ ∃ a_1 b_1 c_1 d_1 e_1 f_1, 0 < a_1 ∧ 0 < b_1 ∧ 0 < c_1 ∧ { a := 0 + a ^ 2, b := d ^ 2 + b ^ 2, c := e ^ 2 + f ^ 2 + c ^ 2, d := a * d, e := a * e, f := d * e + b * f } = { a := a_1 ^ 2, b := d_1 ^ 2 + b_1 ^ 2, c := e_1 ^ 2 + f_1 ^ 2 + c_1 ^ 2, d := a_1 * d_1, e := a_1 * e_1, f := d_1 * e_1 + b_1 * f_1 }
  exact ⟨a, b, c, d, e, f, ha, hb, hc, by simp⟩

lemma PD.nonneg (h : PD A) (u v w : ℝ) : 0 ≤ qf A u v w := by
  obtain ⟨a, b, c, d, e, f, -, -, -, rfl⟩ := h.chol
  --> a b c d e f : ℝ
  --> h : PD { a := a ^ 2, b := d ^ 2 + b ^ 2, c := e ^ 2 + f ^ 2 + c ^ 2, d := a * d, e := a * e, f := d * e + b * f }
  --> ⊢ 0 ≤ qf { a := a ^ 2, b := d ^ 2 + b ^ 2, c := e ^ 2 + f ^ 2 + c ^ 2, d := a * d, e := a * e, f := d * e + b * f } u v w
  simp only [qf]; /-> ⊢ 0 ≤ a ^ 2 * u * u + (d ^ 2 + b ^ 2) * v * v + (e ^ 2 + f ^ 2 + c ^ 2) * w * w + 2 * (a * d * u * v + a * e * u * w + (d * e + b * f) * v * w) -/ linarith [sq_nonneg (a * u + d * v + e * w), sq_nonneg (b * v + f * w), sq_nonneg (c * w)]
lemma PD.near (h : PD A) (B : M6) : ∀ᶠ t in 𝓝 0, PD (line A B t) := by
  have : IsOpen {t | PD (line A B t)} := by
    simp only [PD, line, dt, adj]
    --> ⊢ IsOpen {t | 0 < A.a + t * B.a ∧ 0 < (A.a + t * B.a) * (A.b + t * B.b) - (A.d + t * B.d) * (A.d + t * B.d) ∧ 0 < (A.a + t * B.a) * ((A.b + t * B.b) * (A.c + t * B.c) - (A.f + t * B.f) * (A.f + t * B.f)) + (A.d + t * B.d) * ((A.e + t * B.e) * (A.f + t * B.f) - (A.d + t * B.d) * (A.c + t * B.c)) + (A.e + t * B.e) * ((A.d + t * B.d) * (A.f + t * B.f) - (A.e + t * B.e) * (A.b + t * B.b))}
    exact (isOpen_lt (by fun_prop) (by fun_prop)).and ((isOpen_lt (by fun_prop) (by fun_prop)).and (isOpen_lt (by fun_prop) (by fun_prop)))
  exact this.eventually_mem (x := 0) (by simpa [line] using h)
lemma PD.lower (h : PD A) : ∃ ε > 0, ∀ u v w, ε * (u ^ 2 + v ^ 2 + w ^ 2) ≤ qf A u v w := by
  obtain ⟨t, a, b⟩ := (h.near one).exists_lt
  --> t : ℝ;  a : t < 0;  b : PD (line A one t)
  refine ⟨-t, by linarith, fun u v w => ?_⟩
  --> u v w : ℝ  ⊢ -t * (u ^ 2 + v ^ 2 + w ^ 2) ≤ qf A u v w
  have := b.nonneg u v w
  --> this : 0 ≤ qf (line A one t) u v w
  simp only [qf, line, one] at this ⊢; /-> this : 0 ≤ (A.a + t * 1) * u * u + (A.b + t * 1) * v * v + (A.c + t * 1) * w * w + 2 * ((A.d + t * 0) * u * v + (A.e + t * 0) * u * w + (A.f + t * 0) * v * w)  ⊢ -t * (u ^ 2 + v ^ 2 + w ^ 2) ≤ A.a * u * u + A.b * v * v + A.c * w * w + 2 * (A.d * u * v + A.e * u * w + A.f * v * w) -/ linarith
lemma PD.mono (h : PD A) (k : ∀ u v w, qf A u v w ≤ qf B u v w) : PD B := by
  obtain ⟨ε, e, l⟩ := h.lower
  --> ε : ℝ;  e : ε > 0;  l : ∀ (u v w : ℝ), ε * (u ^ 2 + v ^ 2 + w ^ 2) ≤ qf A u v w
  have p : ∀ u v w, 0 < u ^ 2 + v ^ 2 + w ^ 2 → 0 < qf B u v w := fun u v w h => ((mul_pos e h).trans_le (l u v w)).trans_le (k u v w)
  have a : 0 < B.a := by simpa [qf] using p 1 0 0
  have b : 0 < B.a * B.b - B.d * B.d := pos_of_mul_pos_right ((p (-B.d) B.a 0 (by positivity)).trans_eq (by unfold qf; ring)) a.le
  exact ⟨a, b, pos_of_mul_pos_right ((p (adj B).e (adj B).f (B.a * B.b - B.d * B.d) (by positivity)).trans_eq (by simp only [qf, dt, adj]; ring)) b.le⟩
lemma PD.plus (h : PD A) (k : PD B) : PD (plus A B) := h.mono fun u v w => by
  --> ⊢ qf A u v w ≤ qf (He.plus A B) u v w
  have := k.nonneg u v w
  --> this : 0 ≤ qf B u v w
  simp only [qf, He.plus] at this ⊢; /-> this : 0 ≤ B.a * u * u + B.b * v * v + B.c * w * w + 2 * (B.d * u * v + B.e * u * w + B.f * v * w)  ⊢ A.a * u * u + A.b * v * v + A.c * w * w + 2 * (A.d * u * v + A.e * u * w + A.f * v * w) ≤ (A.a + B.a) * u * u + (A.b + B.b) * v * v + (A.c + B.c) * w * w + 2 * ((A.d + B.d) * u * v + (A.e + B.e) * u * w + (A.f + B.f) * v * w) -/ linarith

lemma qq_one (x : X) : qq one x = ∑ i, ‖x i‖ ^ 2 := by simp only [Fin.sum_univ_three, nsq, qq, qf, one]; ring
lemma qq_nonneg (x : X) : 0 ≤ qq one x := by rw [qq_one]; /-> ⊢ 0 ≤ ∑ i, ‖x i‖ ^ 2 -/ positivity
lemma qq_sm (A : M6) : ContDiff ℝ ∞ (qq A) := by
  have t := fun (a : ℝ) i j k => ((contDiff_const (c := a)).mul (co_smooth i k)).mul (co_smooth j k)
  --> t : ∀ (a : ℝ) (i j k : Fin 3), ContDiff ℝ ∞ fun x => a * (x i).ofLp k * (x j).ofLp k
  have q := fun k => (((t A.a 0 0 k).add (t A.b 1 1 k)).add (t A.c 2 2 k)).add
    ((contDiff_const (c := (2 : ℝ))).mul (((t A.d 0 1 k).add (t A.e 0 2 k)).add (t A.f 1 2 k)))
  --> q : ∀ (k : Fin 3), ContDiff ℝ ∞ fun x => A.a * (x 0).ofLp k * (x 0).ofLp k + A.b * (x 1).ofLp k * (x 1).ofLp k + A.c * (x 2).ofLp k * (x 2).ofLp k + 2 * (A.d * (x 0).ofLp k * (x 1).ofLp k + A.e * (x 0).ofLp k * (x 2).ofLp k + A.f * (x 1).ofLp k * (x 2).ofLp k)
  exact ((q 0).add (q 1)).add (q 2)

/-- Smooth, with Gaussian decay. -/
def Dec (f : X → ℝ) : Prop := ContDiff ℝ ∞ f ∧ ∃ C, ∃ ε > 0, ∀ x, |f x| ≤ C * Real.exp (-ε * qq one x)
lemma Dec.int (h : Dec f) : Integrable f := by
  obtain ⟨s, C, ε, e, b⟩ := h
  --> s : ContDiff ℝ ∞ f;  C ε : ℝ;  e : ε > 0;  b : ∀ (x : X), |f x| ≤ C * Real.exp (-ε * qq one x)
  refine Integrable.mono' (Integrable.const_mul ?_ C) s.continuous.aestronglyMeasurable (.of_forall b)
  --> ⊢ Integrable (fun x => Real.exp (-ε * qq one x)) volume
  simp only [qq_one, Finset.mul_sum, Real.exp_sum]
  --> ⊢ Integrable (fun x => ∏ x_1, Real.exp (-ε * ‖x x_1‖ ^ 2)) volume
  refine Integrable.fintype_prod (f := fun (_ : Fin 3) (a : Space) => Real.exp (-ε * ‖a‖ ^ 2)) fun _ => .of_integral_ne_zero ?_
  --> x✝ : Fin 3  ⊢ ∫ (a : Space), Real.exp (-ε * ‖a‖ ^ 2) ≠ 0
  rw [GaussianFourier.integral_rexp_neg_mul_sq_norm e]; /-> ⊢ (Real.pi / ε) ^ (↑(Module.finrank ℝ Space) / 2) ≠ 0 -/ positivity
lemma PD.dec (h : PD A) : Dec (gs A) := by
  obtain ⟨ε, e, l⟩ := h.lower
  --> ε : ℝ;  e : ε > 0;  l : ∀ (u v w : ℝ), ε * (u ^ 2 + v ^ 2 + w ^ 2) ≤ qf A u v w
  refine ⟨(qq_sm A).neg.exp, 1, ε, e, fun x => ?_⟩
  --> x : X  ⊢ |gs A x| ≤ 1 * Real.exp (-ε * qq one x)
  rw [gs, Real.abs_exp, one_mul, Real.exp_le_exp, qq_one, qq]; simp only [Fin.sum_univ_three, nsq]
  linarith [l (x 0 0) (x 1 0) (x 2 0), l (x 0 1) (x 1 1) (x 2 1), l (x 0 2) (x 1 2) (x 2 2)]
lemma Dec.add (h : Dec f) (k : Dec g) : Dec fun x => f x + g x := by
  obtain ⟨s, C, ε, e, b⟩ := h
  --> s : ContDiff ℝ ∞ f;  C ε : ℝ;  e : ε > 0;  b : ∀ (x : X), |f x| ≤ C * Real.exp (-ε * qq one x)
  obtain ⟨s', C', ε', e', b'⟩ := k
  --> s' : ContDiff ℝ ∞ g;  C' ε' : ℝ;  e' : ε' > 0;  b' : ∀ (x : X), |g x| ≤ C' * Real.exp (-ε' * qq one x)
  refine ⟨s.add s', |C| + |C'|, min ε ε', lt_min e e', fun x => (abs_add_le _ _).trans ((add_le_add (b x) (b' x)).trans ?_)⟩
  --> x : X
  --> ⊢ C * Real.exp (-ε * qq one x) + C' * Real.exp (-ε' * qq one x) ≤ (|C| + |C'|) * Real.exp (-min ε ε' * qq one x)
  have := qq_nonneg x
  --> this : 0 ≤ qq one x
  rw [add_mul]; /-> ⊢ … ≤ |C| * Real.exp (-min ε ε' * qq one x) + |C'| * Real.exp (-min ε ε' * qq one x) -/ gcongr <;> simp [le_abs_self]
lemma Dec.mul (h : Dec f) (k : Dec g) : Dec fun x => f x * g x := by
  obtain ⟨s, C, ε, e, b⟩ := h
  --> s : ContDiff ℝ ∞ f;  C ε : ℝ;  e : ε > 0;  b : ∀ (x : X), |f x| ≤ C * Real.exp (-ε * qq one x)
  obtain ⟨s', C', ε', e', b'⟩ := k
  --> s' : ContDiff ℝ ∞ g;  C' ε' : ℝ;  e' : ε' > 0;  b' : ∀ (x : X), |g x| ≤ C' * Real.exp (-ε' * qq one x)
  refine ⟨s.mul s', C * C', ε + ε', by positivity, fun x => (norm_mul_le_of_le (a₁ := f x) (a₂ := g x) (b x) (b' x)).trans_eq ?_⟩
  --> x : X
  --> ⊢ C * Real.exp (-ε * qq one x) * (C' * Real.exp (-ε' * qq one x)) = C * C' * Real.exp (-(ε + ε') * qq one x)
  rw [neg_add, add_mul, Real.exp_add]; /-> ⊢ … = C * C' * (Real.exp (-ε * qq one x) * Real.exp (-ε' * qq one x)) -/ ring
def Tame (g : X → ℝ) : Prop := ∀ f, Dec f → Dec fun x => g x * f x
lemma Tame.const (a : ℝ) : Tame fun _ => a := fun f ⟨s, C, ε, e, b⟩ =>
  ⟨contDiff_const.mul s, |a| * C, ε, e, fun x => by rw [abs_mul, mul_assoc]; gcongr; /-> ⊢ |f x| ≤ C * Real.exp (-ε * qq one x) -/ exact b x⟩
lemma Tame.co (i k : Fin 3) : Tame fun x => x i k := fun f ⟨s, C, ε, e, b⟩ => by
  --> ⊢ Dec fun x => (fun x => (x i).ofLp k) x * f x
  refine ⟨(co_smooth i k).mul s, (1 + 2 / ε) * C, ε / 2, by positivity, fun x => ?_⟩
  --> x : X
  --> ⊢ |(fun x => (fun x => (x i).ofLp k) x * f x) x| ≤ (1 + 2 / ε) * C * Real.exp (-(ε / 2) * qq one x)
  have h : x i k ^ 2 ≤ qq one x := by
    rw [qq_one]
    --> ⊢ (x i).ofLp k ^ 2 ≤ ∑ i, ‖x i‖ ^ 2
    exact (sq_le_sq.2 (by simpa using PiLp.norm_apply_le (x i) k)).trans (Finset.single_le_sum (f := fun i => ‖x i‖ ^ 2) (fun _ _ => sq_nonneg _) (Finset.mem_univ i))
  have q := qq_nonneg x
  --> q : 0 ≤ qq one x
  have : |x i k| ≤ (1 + 2 / ε) * Real.exp (ε / 2 * qq one x) := by
    refine le_trans ?_ (mul_le_mul_of_nonneg_left (Real.add_one_le_exp _) (by positivity))
    --> ⊢ |(x i).ofLp k| ≤ (1 + 2 / ε) * (ε / 2 * qq one x + 1)
    rw [show (1 + 2 / ε) * (ε / 2 * qq one x + 1) = 1 + qq one x + (2 / ε + ε / 2 * qq one x) by field_simp; /-> ⊢ (ε + 2) * (ε * qq one x + 2) = 2 * ε * (1 + qq one x) + (2 ^ 2 + ε ^ 2 * qq one x) -/ ring]
    --> ⊢ |(x i).ofLp k| ≤ 1 + qq one x + (2 / ε + ε / 2 * qq one x)
    exact le_add_of_le_of_nonneg (by nlinarith [sq_abs (x i k), sq_nonneg (|x i k| - 1)]) (by positivity)
  refine (norm_mul_le_of_le (a₁ := x i k) (a₂ := f x) this (b x)).trans_eq ?_
  --> ⊢ (1 + 2 / ε) * Real.exp (ε / 2 * qq one x) * (C * Real.exp (-ε * qq one x)) = …
  rw [mul_mul_mul_comm, ← Real.exp_add]; congr 2; /-> ⊢ ε / 2 * qq one x + -ε * qq one x = -(ε / 2) * qq one x -/ ring
lemma Tame.add (h : Tame f) (k : Tame g) : Tame fun x => f x + g x := fun u d => by simpa only [add_mul] using (h u d).add (k u d)
lemma Tame.mul (h : Tame f) (k : Tame g) : Tame fun x => f x * g x := fun u d => by simpa only [mul_assoc] using h _ (k u d)
lemma Tame.sub (h : Tame f) (k : Tame g) : Tame fun x => f x - g x := by simpa [sub_eq_add_neg] using h.add ((Tame.const (-1)).mul k)
macro "tame" : tactic => `(tactic| repeat' with_reducible first | exact Tame.const _ | exact Tame.co _ _ | apply Tame.add | apply Tame.mul | apply Tame.sub)
lemma Dec.sum {α} (s : Finset α) {f : α → X → ℝ} (h : ∀ i ∈ s, Dec (f i)) : Dec fun x => ∑ i ∈ s, f i x := by
  rw [← Finset.sum_fn]
  --> ⊢ Dec (∑ c ∈ s, f c)
  exact Finset.sum_induction _ Dec (fun _ _ => Dec.add) ⟨contDiff_const, 0, 1, one_pos, by simp⟩ h

def Has (f : X → ℝ) (r : ℝ) : Prop := Integrable f ∧ ∫ x, f x = r
lemma Has.add {r s} (h : Has f r) (k : Has g s) : Has (fun x => f x + g x) (r + s) := ⟨h.1.add k.1, by rw [integral_add h.1 k.1, h.2, k.2]⟩
lemma Has.smul {r} (h : Has f r) (a : ℝ) : Has (fun x => a * f x) (a * r) := ⟨h.1.const_mul a, by rw [integral_const_mul, h.2]⟩
lemma Has.cast {r s} (h : Has f r) (a : ∀ x, f x = g x) (b : r = s) : Has g s := by rwa [← b, ← funext a]
lemma Has.sum {α} (s : Finset α) {f : α → X → ℝ} {r : α → ℝ} (h : ∀ i ∈ s, Has (f i) (r i)) : Has (fun x => ∑ i ∈ s, f i x) (∑ i ∈ s, r i) :=
  ⟨integrable_finsetSum _ fun i k => (h i k).1, by rw [integral_finsetSum _ fun i k => (h i k).1]; /-> ⊢ ∑ i ∈ s, ∫ (a : X), f i a = ∑ i ∈ s, r i -/ exact Finset.sum_congr rfl fun i k => (h i k).2⟩

def rho (A : M6) (x : X) : ℝ := det x * det x * gs A x
lemma PD.rho (h : PD A) : Dec (rho A) := (show Tame fun x => det x * det x by unfold det; tame) _ h.dec
lemma rho_nonneg (A : M6) (x : X) : 0 ≤ rho A x := mul_nonneg (mul_self_nonneg _) (Real.exp_pos _).le
def K0 : ℝ := ∫ x, rho one x
lemma PD.one : PD one := by simp [PD, He.one, dt, adj]
lemma K0_pos : 0 < K0 := integral_pos_of_integrable_nonneg_nonzero (x := fun i => EuclideanSpace.single i 1) PD.one.rho.1.continuous PD.one.rho.int (rho_nonneg _)
  (by simp [rho, gs, det])
def ov (d : ℝ) : ℝ := K0 / (d * d * √d)

open Kronecker in
lemma PD.overlap (h : PD A) : Has (He.rho A) (ov (dt A)) := by
  refine ⟨h.rho.int, ?_⟩
  --> ⊢ ∫ (x : X), He.rho A x = ov (dt A)
  obtain ⟨a, b, c, d, e, f, ha, hb, hc, hA⟩ := h.chol
  --> a b c d e f : ℝ;  ha : 0 < a;  hb : 0 < b;  hc : 0 < c
  --> hA : A = { a := a ^ 2, b := d ^ 2 + b ^ 2, c := e ^ 2 + f ^ 2 + c ^ 2, d := a * d, e := a * e, f := d * e + b * f }
  let E : (ι → ℝ) ≃ₗ[ℝ] X := ⟨⟨⟨fun v i => WithLp.toLp 2 fun k => v (i, k), fun _ _ => rfl⟩, fun _ _ => rfl⟩, fun x m => x m.1 m.2, fun _ => rfl, fun _ => rfl⟩
  let M : Matrix (Fin 3) (Fin 3) ℝ := !![a, d, e; 0, b, f; 0, 0, c]
  let T : X →ₗ[ℝ] X := E.toLinearMap ∘ₗ Matrix.toLin' (M ⊗ₖ (1 : Matrix (Fin 3) (Fin 3) ℝ)) ∘ₗ E.symm.toLinearMap
  have dT : LinearMap.det T = (a * b * c) ^ 3 := by
    rw [LinearMap.det_conj, LinearMap.det_toLin', Matrix.det_kronecker, Matrix.det_one]; /-> ⊢ M.det ^ Fintype.card (Fin 3) * 1 ^ Fintype.card (Fin 3) = (a * b * c) ^ 3 -/ simp [M, Matrix.det_fin_three]
  have eT : ∀ x i k, T x i k = ∑ j, M i j * x j k := fun x i k => by
    --> x : X;  i k : Fin 3  ⊢ (T x i).ofLp k = ∑ j, M i j * (x j).ofLp k
    change ∑ m : ι, M i m.1 * (1 : Matrix (Fin 3) (Fin 3) ℝ) k m.2 * x m.1 m.2 = _
    --> ⊢ ∑ m, M i m.1 * 1 k m.2 * (x m.1).ofLp m.2 = ∑ j, M i j * (x j).ofLp k
    simp [Fintype.sum_prod_type, Matrix.one_apply]
  have r : ∀ x, He.rho He.one (T x) = (a * b * c) ^ 2 * He.rho A x := fun x => by
    --> x : X  ⊢ He.rho He.one (T x) = (a * b * c) ^ 2 * He.rho A x
    have q : qq He.one (T x) = qq A x := by simp only [qq, eT]; simp [M, Fin.sum_univ_three, qf, hA, He.one]; ring
    have p : det (T x) = a * b * c * det x := by simp only [det, eT]; simp [M, Fin.sum_univ_three]; ring
    simp only [He.rho, gs, q, p]; /-> ⊢ a * b * c * det x * (a * b * c * det x) * Real.exp (-qq A x) = (a * b * c) ^ 2 * (det x * det x * Real.exp (-qq A x)) -/ ring
  have := integral_map (μ := volume) T.continuous_of_finiteDimensional.aemeasurable PD.one.rho.1.continuous.aestronglyMeasurable
  --> this : ∫ (y : X), He.rho He.one y ∂Measure.map (⇑T) volume = ∫ (x : X), He.rho He.one (T x)
  rw [Measure.map_linearMap_addHaar_eq_smul_addHaar _ (by rw [dT]; positivity), integral_smul_measure, dT,
    abs_of_pos (by positivity), ENNReal.toReal_ofReal (by positivity)] at this
  --> this : ((a * b * c) ^ 3)⁻¹ • ∫ (x : X), He.rho He.one x ∂volume = ∫ (x : X), He.rho He.one (T x)
  simp only [r, integral_const_mul, smul_eq_mul] at this
  --> this : ((a * b * c) ^ 3)⁻¹ * ∫ (x : X), He.rho He.one x ∂volume = (a * b * c) ^ 2 * ∫ (a : X), He.rho A a
  rw [ov, show dt A = (a * b * c) ^ 2 by simp only [hA, dt, adj]; ring, Real.sqrt_sq (by positivity), K0, (inv_mul_eq_iff_eq_mul₀ (by positivity)).1 this]
  --> ⊢ ∫ (x : X), He.rho A x = (a * b * c) ^ 3 * ((a * b * c) ^ 2 * ∫ (a : X), He.rho A a) / ((a * b * c) ^ 2 * (a * b * c) ^ 2 * (a * b * c))
  field_simp

lemma dt_line (A : M6) (u v w t : ℝ) : dt (line A (outer u v w) t) = dt A + t * qf (adj A) u v w := by simp only [dt, line, outer, adj, qf]; ring
lemma rho_line (A B : M6) (t : ℝ) (x : X) : rho (line A B t) x = rho A x * Real.exp (-qq B x * t) := by
  simp only [rho, gs, mul_assoc, ← Real.exp_add]; congr 3; simp only [qq, qf, line]; ring

lemma PD.moment (h : PD A) (u v w : ℝ) : Has (fun x => qq (outer u v w) x * He.rho A x) (5 / 2 * qf (adj A) u v w / dt A * ov (dt A)) := by
  have i := ((show Tame (qq (outer u v w)) by unfold qq qf; tame) _ h.rho).int
  --> i : Integrable (fun x => qq (outer u v w) x * He.rho A x) volume
  refine ⟨i, ?_⟩
  --> ⊢ ∫ (x : X), (fun x => qq (outer u v w) x * He.rho A x) x = 5 / 2 * qf (adj A) u v w / dt A * ov (dt A)
  have hm : Has _ _ := ⟨i, rfl⟩
  --> hm : Has (fun x => qq (outer u v w) x * He.rho A x) (∫ (x : X), qq (outer u v w) x * He.rho A x)
  generalize ∫ x, qq (outer u v w) x * He.rho A x = m at hm
  --> m : ℝ;  hm : Has (fun x => qq (outer u v w) x * He.rho A x) m
  --> ⊢ m = 5 / 2 * qf (adj A) u v w / dt A * ov (dt A)
  have lm : IsLocalMin (fun t => ov (dt A + t * qf (adj A) u v w) + t * m) 0 := (h.near (outer u v w)).mono fun t k => by
    --> t : ℝ;  k : PD (line A (outer u v w) t)
    --> ⊢ (fun t => ov (dt A + t * qf (adj A) u v w) + t * m) 0 ≤ (fun t => ov (dt A + t * qf (adj A) u v w) + t * m) t
    have a := k.overlap.add (hm.smul t)
    --> a : Has (fun x => He.rho (line A (outer u v w) t) x + t * (qq (outer u v w) x * He.rho A x)) (ov (dt (line A (outer u v w) t)) + t * m)
    simp only [zero_mul, add_zero]
    --> ⊢ ov (dt A) ≤ ov (dt A + t * qf (adj A) u v w) + t * m
    rw [← dt_line, ← a.2, ← h.overlap.2]
    --> ⊢ ∫ (x : X), He.rho A x ≤ ∫ (x : X), (fun x => He.rho (line A (outer u v w) t) x + t * (qq (outer u v w) x * He.rho A x)) x
    refine integral_mono h.overlap.1 a.1 fun x => ?_
    --> x : X  ⊢ He.rho A x ≤ He.rho (line A (outer u v w) t) x + t * (qq (outer u v w) x * He.rho A x)
    simp only [rho_line]; /-> ⊢ He.rho A x ≤ He.rho A x * Real.exp (-qq (outer u v w) x * t) + t * (qq (outer u v w) x * He.rho A x) -/ linarith [mul_le_mul_of_nonneg_left (Real.add_one_le_exp (-qq (outer u v w) x * t)) (rho_nonneg A x)]
  have p := h.2.2
  --> p : 0 < dt A
  have l : HasDerivAt (fun t => dt A + t * qf (adj A) u v w) _ 0 := (hasDerivAt_mul_const _).const_add _
  --> l : HasDerivAt (fun t => dt A + t * qf (adj A) u v w) (qf (adj A) u v w) 0
  have := lm.hasDerivAt_eq_zero (((hasDerivAt_const 0 K0).div ((l.mul l).mul (l.sqrt (by simpa using p.ne'))) (by simp only [Pi.mul_apply, zero_mul, add_zero]; positivity)).add (hasDerivAt_mul_const m))
  rw [eq_neg_of_add_eq_zero_right this]
  obtain ⟨s, s0, e⟩ : ∃ s > 0, dt A = s ^ 2 := ⟨_, Real.sqrt_pos.2 p, (Real.sq_sqrt p.le).symm⟩
  simp only [Pi.mul_apply, zero_mul, add_zero, ov, e, Real.sqrt_sq s0.le]; field_simp; /-> ⊢ -(0 * 2 - K0 * qf (adj A) u v w * s ^ 3 * ((1 + 1) * 2 + 1)) = K0 * qf (adj A) u v w * s ^ 3 * 5 -/ ring

lemma tail {d a : ℝ} (hd : 0 < d) (ha : 0 < a) : ∫ t in Set.Ioi 0, ov (d + t ^ 2 * a) = 2 / 3 * √(d / a) * ov d := by
  let G := fun y : ℝ => K0 / d ^ 2 * (y - a * y ^ 3 / 3)
  have k := K0_pos
  --> k : 0 < K0
  rw [integral_Ioi_of_hasDerivAt_of_nonneg' (g := fun t => G (t / √(d + t ^ 2 * a))) (l := G (1 / √a))]
  --> ⊢ G (1 / √a) - G (0 / √(d + 0 ^ 2 * a)) = 2 / 3 * √(d / a) * ov d
  · simp only [G, ov, Real.sqrt_div hd.le]
    --> ⊢ K0 / d ^ 2 * (1 / √a - a * (1 / √a) ^ 3 / 3) - K0 / d ^ 2 * (0 / √(d + 0 ^ 2 * a) - a * (0 / √(d + 0 ^ 2 * a)) ^ 3 / 3) = 2 / 3 * (√d / √a) * (K0 / (d * d * √d))
    obtain ⟨s, s0, rfl⟩ : ∃ s > 0, a = s ^ 2 := ⟨_, Real.sqrt_pos.2 ha, (Real.sq_sqrt ha.le).symm⟩
    --> ⊢ K0 / d ^ 2 * (1 / √(s ^ 2) - s ^ 2 * (1 / √(s ^ 2)) ^ 3 / 3) - K0 / d ^ 2 * (0 / √(d + 0 ^ 2 * s ^ 2) - s ^ 2 * (0 / √(d + 0 ^ 2 * s ^ 2)) ^ 3 / 3) = 2 / 3 * (√d / √(s ^ 2)) * (K0 / (d * d * √d))
    rw [Real.sqrt_sq s0.le]; simp; field_simp; /-> ⊢ 3 - 1 = 2 -/ ring
  --> ⊢ ∀ x ∈ Set.Ici 0, HasDerivAt (fun t => G (t / √(d + t ^ 2 * a))) (ov (d + x ^ 2 * a)) x
  · intro t _
    --> t : ℝ;  a✝ : t ∈ Set.Ici 0  ⊢ HasDerivAt (fun t => G (t / √(d + t ^ 2 * a))) (ov (d + t ^ 2 * a)) t
    have p : 0 < d + t ^ 2 * a := by positivity
    have l := (hasDerivAt_id' t).div ((((hasDerivAt_pow 2 t).mul_const a).const_add d).sqrt p.ne') (by positivity)
    --> l : HasDerivAt ((fun x => x) / fun y => √(d + y ^ 2 * a)) ((1 * √(d + t ^ 2 * a) - t * (↑2 * t ^ (2 - 1) * a / (2 * √(d + t ^ 2 * a)))) / √(d + t ^ 2 * a) ^ 2) t
    refine ((l.sub (((l.pow 3).const_mul a).div_const 3)).const_mul (K0 / d ^ 2)).congr_deriv ?_
    --> ⊢ K0 / d ^ 2 * ((1 * √(d + t ^ 2 * a) - t * (↑2 * t ^ (2 - 1) * a / (2 * √(d + t ^ 2 * a)))) / √(d + t ^ 2 * a) ^ 2 - a * (↑3 * ((fun x => x) / fun y => √(d + y ^ 2 * a)) t ^ (3 - 1) * ((1 * √(d + t ^ 2 * a) - t * (↑2 * t ^ (2 - 1) * a / (2 * √(d + t ^ 2 * a)))) / √(d + t ^ 2 * a) ^ 2)) / 3) = ov (d + t ^ 2 * a)
    obtain ⟨s, s0, e⟩ : ∃ s > 0, d + t ^ 2 * a = s ^ 2 := ⟨_, Real.sqrt_pos.2 p, (Real.sq_sqrt p.le).symm⟩
    simp only [ov, Pi.div_apply, e, Real.sqrt_sq s0.le]; norm_num; field_simp
    --> ⊢ (s ^ 2 - t ^ 2 * a) ^ 2 = d ^ 2
    rw [eq_sub_of_add_eq e]
  --> ⊢ ∀ x ∈ Set.Ioi 0, 0 ≤ ov (d + x ^ 2 * a)
  · intro t _; unfold ov; /-> t : ℝ;  a✝ : t ∈ Set.Ioi 0  ⊢ 0 ≤ K0 / ((d + t ^ 2 * a) * (d + t ^ 2 * a) * √(d + t ^ 2 * a)) -/ positivity
  --> ⊢ Tendsto (fun t => G (t / √(d + t ^ 2 * a))) atTop (𝓝 (G (1 / √a)))
  · refine ((show Continuous G by fun_prop).tendsto _).comp ?_
    --> ⊢ Tendsto (fun t => t / √(d + t ^ 2 * a)) atTop (𝓝 (1 / √a))
    have := (tendsto_const_nhds (x := (1 : ℝ))).div (((tendsto_pow_atTop two_ne_zero).const_div_atTop d).add_const a).sqrt (by positivity)
    --> this : Tendsto ((fun x => 1) / fun x => √(d / x ^ 2 + a)) atTop (𝓝 (1 / √(0 + a)))
    rw [zero_add] at this
    --> this : Tendsto ((fun x => 1) / fun x => √(d / x ^ 2 + a)) atTop (𝓝 (1 / √a))
    refine this.congr' ((eventually_gt_atTop 0).mono fun t h => ?_)
    --> t : ℝ;  h : 0 < t  ⊢ ((fun x => 1) / fun x => √(d / x ^ 2 + a)) t = (fun t => t / √(d + t ^ 2 * a)) t
    simp only [Pi.div_apply]
    --> ⊢ 1 / √(d / t ^ 2 + a) = t / √(d + t ^ 2 * a)
    rw [show d + t ^ 2 * a = t ^ 2 * (d / t ^ 2 + a) by field_simp, Real.sqrt_mul (sq_nonneg t), Real.sqrt_sq h.le, ← div_div, div_self h.ne']

lemma PD.coulomb (h : PD A) (u v w : ℝ) (n : 0 < u ^ 2 + v ^ 2 + w ^ 2) (r : X → Space) (hr : ∀ x, qq (outer u v w) x = ‖r x‖ ^ 2) :
    Has (fun x => He.rho A x / ‖r x‖) (4 / (3 * √Real.pi) * √(dt A / qf (adj A) u v w) * ov (dt A)) := by
  have p := h.2.2
  --> p : 0 < dt A
  have k0 := K0_pos
  --> k0 : 0 < K0
  have a : 0 < qf (adj A) u v w := by
    obtain ⟨ε, e, l⟩ := PD.lower (A := adj A) (by
      --> ⊢ PD (adj A)
      obtain ⟨a, b, c, d, e, f, ha, hb, hc, rfl⟩ := h.chol
      --> a b c d e f : ℝ;  ha : 0 < a;  hb : 0 < b;  hc : 0 < c
      --> h : PD { a := a ^ 2, b := d ^ 2 + b ^ 2, c := e ^ 2 + f ^ 2 + c ^ 2, d := a * d, e := a * e, f := d * e + b * f }
      --> p : 0 < dt { a := a ^ 2, b := d ^ 2 + b ^ 2, c := e ^ 2 + f ^ 2 + c ^ 2, d := a * d, e := a * e, f := d * e + b * f }
      --> ⊢ PD (adj { a := a ^ 2, b := d ^ 2 + b ^ 2, c := e ^ 2 + f ^ 2 + c ^ 2, d := a * d, e := a * e, f := d * e + b * f })
      refine ⟨(show 0 < (b * c) ^ 2 + (d * c) ^ 2 + (d * f - b * e) ^ 2 by positivity).trans_eq ?_,
        (show 0 < (a * b * c) ^ 2 * (e ^ 2 + f ^ 2 + c ^ 2) by positivity).trans_eq ?_, (show 0 < (a * b * c) ^ 4 by positivity).trans_eq ?_⟩ <;>
        simp only [dt, adj] <;> ring)
    --> ε : ℝ;  e : ε > 0;  l : ∀ (u v w : ℝ), ε * (u ^ 2 + v ^ 2 + w ^ 2) ≤ qf (adj A) u v w
    exact (mul_pos e n).trans_le (l u v w)
  have o := fun t : ℝ => (h.mono (B := line A (outer u v w) (t ^ 2)) fun x y z => by
    --> t x y z : ℝ  ⊢ qf A x y z ≤ qf (line A (outer u v w) (t ^ 2)) x y z
    simp only [qf, line, outer]; linarith [sq_nonneg (t * (u * x + v * y + w * z))]).overlap
  --> o : ∀ (t : ℝ), Has (He.rho (line A (outer u v w) (t ^ 2))) (ov (dt (line A (outer u v w) (t ^ 2))))
  simp only [dt_line] at o
  --> o : ∀ (t : ℝ), Has (He.rho (line A (outer u v w) (t ^ 2))) (ov (dt A + t ^ 2 * qf (adj A) u v w))
  have i : Integrable (Function.uncurry fun (t : ℝ) (x : X) => He.rho (line A (outer u v w) (t ^ 2)) x) ((volume.restrict (Set.Ioi 0)).prod volume) := by
    refine (integrable_prod_iff (Continuous.aestronglyMeasurable ?_)).2 ⟨.of_forall fun t => (o t).1, .of_integral_ne_zero ?_⟩
    --> ⊢ Continuous (Function.uncurry fun t x => He.rho (line A (outer u v w) (t ^ 2)) x)
    · have := h.rho.1.continuous
      --> this : Continuous (He.rho A)
      have := (qq_sm (outer u v w)).continuous
      --> this : Continuous (qq (outer u v w))
      simp only [rho_line]; /-> ⊢ Continuous (Function.uncurry fun t x => He.rho A x * Real.exp (-qq (outer u v w) x * t ^ 2)) -/ fun_prop
    --> ⊢ ∫ (a : ℝ) in Set.Ioi 0, ∫ (y : X), ‖Function.uncurry (fun t x => …) (a, y)‖ ≠ 0
    · simp only [Function.uncurry, Real.norm_of_nonneg (rho_nonneg _ _), (o _).2]; rw [tail p a, ov]; /-> ⊢ 2 / 3 * √(dt A / qf (adj A) u v w) * (K0 / (dt A * dt A * √(dt A))) ≠ 0 -/ positivity
  have s := integral_integral_swap i
  --> s : ∫ (x : ℝ) in Set.Ioi 0, ∫ (y : X), He.rho (line A (outer u v w) (x ^ 2)) y = ∫ (y : X), ∫ (x : ℝ) in Set.Ioi 0, He.rho (line A (outer u v w) (x ^ 2)) y
  simp only [(o _).2] at s
  --> s : ∫ (x : ℝ) in Set.Ioi 0, ov (dt A + x ^ 2 * qf (adj A) u v w) = …
  refine (Has.smul ⟨i.integral_prod_right, s.symm⟩ (2 / √Real.pi)).cast (fun x => ?_) (by rw [tail p a]; /-> ⊢ 2 / √Real.pi * (2 / 3 * √(dt A / qf (adj A) u v w) * ov (dt A)) = … * ov (dt A) -/ ring)
  --> x : X
  --> ⊢ 2 / √Real.pi * ∫ (x_1 : ℝ) in Set.Ioi 0, Function.uncurry (fun t x => He.rho (line A (outer u v w) (t ^ 2)) x) (x_1, x) = He.rho A x / ‖r x‖
  simp only [Function.uncurry, rho_line]
  --> ⊢ 2 / √Real.pi * ∫ (x_1 : ℝ) in Set.Ioi 0, He.rho A x * Real.exp (-qq (outer u v w) x * x_1 ^ 2) = He.rho A x / ‖r x‖
  rw [integral_const_mul, integral_gaussian_Ioi, hr, Real.sqrt_div Real.pi_pos.le, Real.sqrt_sq (norm_nonneg _)]
  --> ⊢ 2 / √Real.pi * (He.rho A x * (√Real.pi / ‖r x‖ / 2)) = He.rho A x / ‖r x‖
  field_simp

def cf (z : X) (m : ι) : ℝ := z (m.1 + 1) (m.2 + 1) * z (m.1 + 2) (m.2 + 2) - z (m.1 + 1) (m.2 + 2) * z (m.1 + 2) (m.2 + 1)
def mat (A : M6) : Fin 3 → Fin 3 → ℝ := ![![A.a, A.d, A.e], ![A.d, A.b, A.f], ![A.e, A.f, A.c]]
def ax (A : M6) (x : X) (m : ι) : ℝ := mat A m.1 0 * x 0 m.2 + mat A m.1 1 * x 1 m.2 + mat A m.1 2 * x 2 m.2
def w0 (A : M6) (x : X) : ℝ := det x * gs A x
def w1 (A : M6) (m : ι) (x : X) : ℝ := (cf x m - 2 * det x * ax A x m) * gs A x
def w2 (A : M6) (m : ι) (x : X) : ℝ := (4 * (det x * ax A x m - cf x m) * ax A x m - 2 * det x * mat A m.1 m.1) * gs A x
lemma PD.w0 (h : PD A) : Dec (w0 A) := (show Tame _ by unfold det; tame : Tame det) _ h.dec
lemma PD.w1 (h : PD A) (m : ι) : Dec (w1 A m) := (show Tame fun x => cf x m - 2 * det x * ax A x m by unfold det cf ax; tame) _ h.dec
lemma PD.w2 (h : PD A) (m : ι) : Dec (w2 A m) :=
  (show Tame fun x => 4 * (det x * ax A x m - cf x m) * ax A x m - 2 * det x * mat A m.1 m.1 by unfold det cf ax; tame) _ h.dec

lemma along (A : M6) (x : X) (m : ι) (t : ℝ) : qq A (x + t • ee m) = qq A x + t * (2 * ax A x m + t * mat A m.1 m.1) ∧ ax A (x + t • ee m) m = ax A x m + t * mat A m.1 m.1 := by
  obtain ⟨i, k⟩ := m
  --> i k : Fin 3
  --> ⊢ qq A (x + t • ee (i, k)) = qq A x + t * (2 * ax A x (i, k) + t * mat A (i, k).1 (i, k).1) ∧ ax A (x + t • ee (i, k)) (i, k) = ax A x (i, k) + t * mat A (i, k).1 (i, k).1
  fin_cases i <;> fin_cases k <;> constructor <;> simp [qq, qf, ax, mat, ee_apply] <;> ring
lemma along' (x : X) (m : ι) (t : ℝ) : det (x + t • ee m) = det x + t * cf x m ∧ cf (x + t • ee m) m = cf x m := by
  obtain ⟨i, k⟩ := m
  --> i k : Fin 3
  --> ⊢ det (x + t • ee (i, k)) = det x + t * cf x (i, k) ∧ cf (x + t • ee (i, k)) (i, k) = cf x (i, k)
  fin_cases i <;> fin_cases k <;> simp [det, cf, ee_apply] <;> ring
lemma D_line (h : ContDiff ℝ ∞ f) {x v : X} {d : ℝ} (k : HasDerivAt (fun t : ℝ => f (x + t • v)) d 0) : D v f x = d :=
  ((dif h.contDiffAt).hasFDerivAt.hasLineDerivAt v).unique k
lemma aff (a b : ℝ) : HasDerivAt (fun t => a + t * b) b 0 := (hasDerivAt_mul_const b).const_add a
lemma quad (a b c : ℝ) : HasDerivAt (fun t => a + t * (b + t * c)) b 0 := (((hasDerivAt_id' 0).mul (aff b c)).const_add a).congr_deriv (by simp)
lemma D_qq (m : ι) (x : X) : D (ee m) (qq A) x = 2 * ax A x m := D_line (qq_sm A) (by simp only [along]; /-> ⊢ HasDerivAt (fun t => qq A x + t * (2 * ax A x m + t * mat A m.1 m.1)) (2 * ax A x m) 0 -/ exact quad ..)
lemma PD.D0 (h : PD A) (m : ι) (x : X) : D (ee m) (He.w0 A) x = He.w1 A m x := D_line h.w0.1 (by
  --> ⊢ HasDerivAt (fun t => He.w0 A (x + t • ee m)) (He.w1 A m x) 0
  simp only [He.w0, He.w1, gs, along, along']
  --> ⊢ HasDerivAt (fun t => (det x + t * cf x m) * Real.exp (-(qq A x + t * (2 * ax A x m + t * mat A m.1 m.1)))) ((cf x m - 2 * det x * ax A x m) * Real.exp (-qq A x)) 0
  exact ((aff _ _).mul (quad _ _ _).neg.exp).congr_deriv (by simp; /-> ⊢ cf x m * Real.exp (-qq A x) + -(det x * (Real.exp (-qq A x) * (2 * ax A x m))) = (cf x m - 2 * det x * ax A x m) * Real.exp (-qq A x) -/ ring))
lemma PD.D1 (h : PD A) (m : ι) (x : X) : D (ee m) (He.w1 A m) x = He.w2 A m x := D_line (h.w1 m).1 (by
  --> ⊢ HasDerivAt (fun t => He.w1 A m (x + t • ee m)) (He.w2 A m x) 0
  simp only [He.w2, He.w1, gs, along, along']
  --> ⊢ HasDerivAt (fun t => (cf x m - 2 * (det x + t * cf x m) * (ax A x m + t * mat A m.1 m.1)) * Real.exp (-(qq A x + t * (2 * ax A x m + t * mat A m.1 m.1)))) ((4 * (det x * ax A x m - cf x m) * ax A x m - 2 * det x * mat A m.1 m.1) * Real.exp (-qq A x)) 0
  exact (((((aff _ _).const_mul 2).mul (aff _ _)).const_sub _).mul (quad _ _ _).neg.exp).congr_deriv (by simp; /-> ⊢ (-(2 * det x * mat A m.1 m.1) + -(2 * cf x m * ax A x m)) * Real.exp (-qq A x) + -((cf x m - 2 * det x * ax A x m) * (Real.exp (-qq A x) * (2 * ax A x m))) = … * Real.exp (-qq A x) -/ ring))

/-- The matrix element of `H - en` between two Gaussians, over `K0`. -/
def elem (z en : ℝ) (A B : M6) : ℝ :=
  let k := adj (plus A B); let d := dt (plus A B)
  (5 * (B.a + B.b + B.c - (qf k B.a B.d B.e + qf k B.d B.b B.f + qf k B.e B.f B.c) / d)
    + 4 / (3 * √Real.pi) * (√(d / (k.a + k.b - 2 * k.d)) + √(d / (k.a + k.c - 2 * k.e)) + √(d / (k.b + k.c - 2 * k.f))
      - z * (√(d / k.a) + √(d / k.b) + √(d / k.c))) - en) / (d * d * √d)

lemma element (z en : ℝ) (h : PD A) (k : PD B) :
    Has (fun x => ∑ m, w1 A m x * w1 B m x / 2 + (V z x - en) * (w0 A x * w0 B x)) (K0 * elem z en A B) := by
  have p := h.plus k
  --> p : PD (plus A B)
  have a := Has.sum Finset.univ fun m _ => show Has (fun x => w1 A m x * w1 B m x + w0 A x * w2 B m x) 0 by
    have e : D (ee m) (fun x => w0 A x * w1 B m x) = fun x => w1 A m x * w1 B m x + w0 A x * w2 B m x :=
      funext fun x => by rw [D_mul h.w0.1.contDiffAt (k.w1 m).1.contDiffAt, h.D0, k.D1]
    have i := (((h.w1 m).mul (k.w1 m)).add (h.w0.mul (k.w2 m))).int
    --> i : Integrable (fun x => w1 A m x * w1 B m x + w0 A x * w2 B m x) volume
    rw [← e] at i ⊢
    --> i : Integrable (D (ee m) fun x => w0 A x * w1 B m x) volume
    --> ⊢ Has (D (ee m) fun x => w0 A x * w1 B m x) 0
    exact ⟨i, int_D _ (h.w0.mul (k.w1 m)).1 (h.w0.mul (k.w1 m)).int i⟩
  --> a : Has (fun x => ∑ i, (w1 A i x * w1 B i x + w0 A x * w2 B i x)) (∑ i, 0)
  have c0 := p.coulomb 1 0 0 (by simp) (fun x => x 0) fun x => by simp [nsq, qq, qf, outer]
  --> c0 : Has (fun x => rho (plus A B) x / ‖x 0‖) (4 / (3 * √Real.pi) * √(dt (plus A B) / qf (adj (plus A B)) 1 0 0) * ov (dt (plus A B)))
  have c1 := p.coulomb 0 1 0 (by simp) (fun x => x 1) fun x => by simp [nsq, qq, qf, outer]
  --> c1 : Has (fun x => rho (plus A B) x / ‖x 1‖) (4 / (3 * √Real.pi) * √(dt (plus A B) / qf (adj (plus A B)) 0 1 0) * ov (dt (plus A B)))
  have c2 := p.coulomb 0 0 1 (by simp) (fun x => x 2) fun x => by simp [nsq, qq, qf, outer]
  --> c2 : Has (fun x => rho (plus A B) x / ‖x 2‖) (4 / (3 * √Real.pi) * √(dt (plus A B) / qf (adj (plus A B)) 0 0 1) * ov (dt (plus A B)))
  have c3 := p.coulomb 1 (-1) 0 (by simp) (fun x => x 0 - x 1) fun x => by simp [nsq, qq, qf, outer]; /-> x : X  ⊢ (long) -/ ring
  --> c3 : Has (fun x => rho (plus A B) x / ‖x 0 - x 1‖) (4 / (3 * √Real.pi) * √(dt (plus A B) / qf (adj (plus A B)) 1 (-1) 0) * ov (dt (plus A B)))
  have c4 := p.coulomb 1 0 (-1) (by simp) (fun x => x 0 - x 2) fun x => by simp [nsq, qq, qf, outer]; ring
  --> c4 : Has (fun x => rho (plus A B) x / ‖x 0 - x 2‖) (4 / (3 * √Real.pi) * √(dt (plus A B) / qf (adj (plus A B)) 1 0 (-1)) * ov (dt (plus A B)))
  have c5 := p.coulomb 0 1 (-1) (by simp) (fun x => x 1 - x 2) fun x => by simp [nsq, qq, qf, outer]; ring
  --> c5 : Has (fun x => rho (plus A B) x / ‖x 1 - x 2‖) (4 / (3 * √Real.pi) * √(dt (plus A B) / qf (adj (plus A B)) 0 1 (-1)) * ov (dt (plus A B)))
  refine (((((a.smul (1 / 2)).add (p.overlap.smul (5 * (B.a + B.b + B.c) - en))).add
    ((((p.moment B.a B.d B.e).add (p.moment B.d B.b B.f)).add (p.moment B.e B.f B.c)).smul (-2))).add
    ((c3.add c4).add c5)).add (((c0.add c1).add c2).smul (-z))).cast (fun x => ?_) ?_
  --> x : X  ⊢ (long)
  · have e : gs (plus A B) x = gs A x * gs B x := by simp only [gs, ← Real.exp_add]; congr 1; simp only [qq, qf, plus]; ring
    have l : ∑ m, w2 B m x = (4 * (qq (outer B.a B.d B.e) x + qq (outer B.d B.b B.f) x + qq (outer B.e B.f B.c) x) - 10 * (B.a + B.b + B.c)) * w0 B x := by
      simp [Fintype.sum_prod_type, Fin.sum_univ_three, w2, w0, qq, qf, outer, ax, mat, cf, det]; ring
    simp only [Finset.sum_add_distrib, ← Finset.mul_sum, ← Finset.sum_div, l, rho, e, w0, V]; ring
  · have e : ∀ k, qf k 1 0 0 = k.a ∧ qf k 0 1 0 = k.b ∧ qf k 0 0 1 = k.c ∧ qf k 1 (-1) 0 = k.a + k.b - 2 * k.d
        ∧ qf k 1 0 (-1) = k.a + k.c - 2 * k.e ∧ qf k 0 1 (-1) = k.b + k.c - 2 * k.f := fun k => by unfold qf; /-> k : M6  ⊢ (long) -/ and_intros <;> ring
    simp only [e, elem, ov, Finset.sum_const_zero]; ring

def pm (A : M6) : Fin 6 → M6 := ![A, ⟨A.b, A.a, A.c, A.d, A.f, A.e⟩, ⟨A.a, A.c, A.b, A.e, A.d, A.f⟩, ⟨A.c, A.b, A.a, A.f, A.e, A.d⟩,
  ⟨A.b, A.c, A.a, A.f, A.d, A.e⟩, ⟨A.c, A.a, A.b, A.e, A.f, A.d⟩]
lemma sum_pm (f : M6 → ℝ) (A : M6) : ∀ r, ∑ q, f (pm (pm A q) r) = ∑ q, f (pm A q) := by
  apply all6 <;> simp [Fin.sum_univ_six, pm] <;> ring
lemma elem_pm (z en : ℝ) (A B : M6) : ∀ r, elem z en (pm A r) (pm B r) = elem z en A B := by
  have a : ∀ r, plus (pm A r) (pm B r) = pm (plus A B) r := by apply all6 <;> rfl
  have b : ∀ C r, adj (pm C r) = pm (adj C) r := fun C => by apply all6 <;> simp [pm, adj, mul_comm]
  have c : ∀ C r, dt (pm C r) = dt C := fun C => by apply all6 <;> simp [pm, adj, dt] <;> ring
  simp only [elem, a, b, c]
  generalize adj (plus A B) = k, dt (plus A B) = d
  --> k : M6;  d : ℝ  ⊢ (long)
  apply all6 <;> simp only [pm, Matrix.cons_val, add_comm k.b k.a, add_comm k.c] <;> congr 1 <;> simp only [qf] <;> ring
lemma qq_swap (i j : Fin 3) : ∃ r, ∀ A (x : X), qq A (x ∘ Equiv.swap i j) = qq (pm A r) x := by
  refine ⟨![![0, 1, 3], ![1, 0, 2], ![3, 2, 0]] i j, fun A x => ?_⟩
  --> A : M6;  x : X
  --> ⊢ qq A (x ∘ ⇑(Equiv.swap i j)) = qq (pm A (![![0, 1, 3], ![1, 0, 2], ![3, 2, 0]] i j)) x
  fin_cases i <;> fin_cases j <;> simp [qq, qf, pm, Equiv.swap_apply_def] <;> ring

lemma mirrored {n : Space} (h : ‖n‖ = 1) (x : X) : det (mirror n ∘ x) = -det x ∧ ∀ A, qq A (mirror n ∘ x) = qq A x := by
  have e := nsq n
  --> e : ‖n‖ ^ 2 = n.ofLp 0 * n.ofLp 0 + n.ofLp 1 * n.ofLp 1 + n.ofLp 2 * n.ofLp 2
  rw [h] at e
  --> e : 1 ^ 2 = n.ofLp 0 * n.ofLp 0 + n.ofLp 1 * n.ofLp 1 + n.ofLp 2 * n.ofLp 2
  let d := fun i => x i 0 * n 0 + x i 1 * n 1 + x i 2 * n 2
  have m : ∀ i k, (mirror n ∘ x) i k = x i k - 2 * d i * n k := fun i k => by simp [mirror, PiLp.inner_apply, Fin.sum_univ_three, d]
  refine ⟨?_, fun A => ?_⟩
  --> ⊢ det (mirror n ∘ x) = -det x
  · linear_combination (norm := (simp only [det, m, d]; ring1)) 2 * det x * e
  --> A : M6
  · linear_combination (norm := (simp only [qq, qf, m, d]; ring1)) -4 * qf A (d 0) (d 1) (d 2) * e

lemma kin_eq (u : X → ℝ) (x : X) : kinetic u x = ∑ m, D (ee m) u x * D (ee m) u x / 2 := by simp only [kinetic, Fintype.sum_prod_type, D, ee, sq]

lemma form_nonneg {en : ℝ} (C : Claim en) (sm : ContDiff ℝ ∞ f) (cs : HasCompactSupport f)
    (an : ∀ i j, i ≠ j → ∀ x : X, f (x ∘ Equiv.swap i j) = -f x) (ps : IsPseudoscalar f) : 0 ≤ ∫ x, (kinetic f x + (V Z x - en) * f x ^ 2) := by
  by_cases z : f = 0
  --> z : f = 0
  · simp [z, kinetic]
  --> z : ¬f = 0
  obtain ⟨y, hy⟩ := Function.ne_iff.1 z
  --> y : X;  hy : f y ≠ 0 y
  have c2 : Continuous fun x => f x ^ 2 := sm.continuous.fun_pow 2
  have i2 : Integrable fun x => f x ^ 2 := c2.integrable_of_hasCompactSupport (by simp only [sq]; /-> ⊢ HasCompactSupport fun x => f x * f x -/ exact cs.mul_right)
  have p : 0 < ∫ x, f x ^ 2 := integral_pos_of_integrable_nonneg_nonzero (x := y) c2 i2 (fun _ => sq_nonneg _) (by simpa using hy)
  obtain ⟨a, ha⟩ : ∃ a : ℝ, a ^ 2 = (∫ x, f x ^ 2)⁻¹ := ⟨_, Real.sq_sqrt (by positivity)⟩
  have := C (fun x => a * f x) ⟨contDiff_const.mul sm, cs.mul_left (f := fun _ => a), fun i j h _ x => by simp [an i j h],
    by simp only [mul_pow, integral_const_mul, ha, inv_mul_cancel₀ p.ne']⟩ fun n h x => by simp [ps n h x]
  --> this : en ≤ energy [(Z, !₂[0, 0, 0])] fun x => a * f x
  have e : ∀ x, kinetic (fun x => a * f x) x + V Z x * (a * f x) ^ 2 = a ^ 2 * (kinetic f x + V Z x * f x ^ 2) := fun x => by
    --> x : Fin 3 → Space
    --> ⊢ kinetic (fun x => a * f x) x + V Z x * (a * f x) ^ 2 = a ^ 2 * (kinetic f x + V Z x * f x ^ 2)
    simp only [kin_eq, D_mul contDiffAt_const sm.contDiffAt, D_const, Fintype.sum_prod_type, Fin.sum_univ_three]; ring
  simp only [energy, pot_eq, e, integral_const_mul, ha, le_inv_mul_iff₀ p] at this
  --> this : (∫ (x : X), f x ^ 2) * en ≤ ∫ (a : Fin 3 → Space), kinetic f a + V Z a * f a ^ 2
  simp only [sub_mul, ← add_sub_assoc]
  --> ⊢ 0 ≤ ∫ (x : Fin 3 → Space), kinetic f x + V Z x * f x ^ 2 - en * f x ^ 2
  rw [integral_sub (f := fun x => kinetic f x + V Z x * f x ^ 2) ((kin_int sm cs).add (pot_int sm cs (node ps) Z)) (i2.const_mul en), integral_const_mul]
  --> ⊢ 0 ≤ (∫ (a : Fin 3 → Space), kinetic f a + V Z a * f a ^ 2) - en * ∫ (a : Fin 3 → Space), f a ^ 2
  linarith

lemma form_dec {en : ℝ} (C : Claim en) (d0 : Dec f) (d1 : ∀ m, Dec (D (ee m) f))
    (an : ∀ i j, i ≠ j → ∀ x : X, f (x ∘ Equiv.swap i j) = -f x) (ps : IsPseudoscalar f)
    (i : Integrable fun x => kinetic f x + (V Z x - en) * f x ^ 2) : 0 ≤ ∫ x, (kinetic f x + (V Z x - en) * f x ^ 2) := by
  let b : ContDiffBump (0 : ℝ) := ⟨1, 2, one_pos, one_lt_two⟩
  have sb : ContDiff ℝ ∞ b := b.contDiff
  have cb := sb.continuous
  --> cb : Continuous ↑b
  have cd := sb.continuous_deriv (by simp)
  --> cd : Continuous (deriv ↑b)
  obtain ⟨M, hM⟩ := cd.bounded_above_of_compact_support b.hasCompactSupport.deriv
  --> M : ℝ;  hM : ∀ (x : ℝ), ‖deriv (↑b) x‖ ≤ M
  let h := fun m x => 2 * ax one x m * f x
  have dh : ∀ m, Dec (h m) := fun m => (show Tame fun x => 2 * ax one x m by unfold ax; tame) _ d0
  let F := fun (t : ℝ) (x : X) => ∑ m, (deriv b (t * qq one x) * t * h m x + b (t * qq one x) * D (ee m) f x) ^ 2 / 2
    + b (t * qq one x) ^ 2 * ((V Z x - en) * f x ^ 2)
  have iv : Integrable fun x => (V Z x - en) * f x ^ 2 :=
    (i.sub (integrable_finsetSum Finset.univ fun m _ => ((d1 m).mul (d1 m)).int.div_const 2)).congr (.of_forall fun x => by simp [kin_eq])
  have cont : ContinuousAt (fun t => ∫ x, F t x) 0 := by
    have cq := (qq_sm one).continuous
    --> cq : Continuous (qq one)
    refine continuousAt_of_dominated (bound := fun x => ∑ m, (M ^ 2 * (h m x * h m x) + D (ee m) f x * D (ee m) f x) + ‖(V Z x - en) * f x ^ 2‖)
      (.of_forall fun t => ?_) ?_ ((integrable_finsetSum _ fun m _ => (((dh m).mul (dh m)).int.const_mul _).add ((d1 m).mul (d1 m)).int).add iv.norm)
      (.of_forall fun x => Continuous.continuousAt (by fun_prop))
    --> t : ℝ  ⊢ AEStronglyMeasurable (F t) volume
    · refine (continuous_finsetSum _ fun m _ => ?_).aestronglyMeasurable.add ((Continuous.aestronglyMeasurable (by fun_prop)).mul iv.1)
      --> m : ι;  x✝ : m ∈ Finset.univ
      --> ⊢ Continuous fun x => (deriv (↑b) (t * qq one x) * t * h m x + ↑b (t * qq one x) * D (ee m) f x) ^ 2 / 2
      exact ((((cd.comp (continuous_const.mul cq)).mul continuous_const).mul (dh m).1.continuous |>.add
        ((cb.comp (continuous_const.mul cq)).mul (d1 m).1.continuous)).pow 2).div_const 2
    --> ⊢ ∀ᶠ (x : ℝ) in 𝓝 0, ∀ᵐ (a : X), ‖F x a‖ ≤ ∑ m, (M ^ 2 * (h m a * h m a) + D (ee m) f a * D (ee m) f a) + ‖(V Z a - en) * f a ^ 2‖
    · filter_upwards [Metric.closedBall_mem_nhds (0 : ℝ) one_pos] with t ht
      --> t : ℝ;  ht : t ∈ Metric.closedBall 0 1
      --> ⊢ ∀ᵐ (a : X), ‖F t a‖ ≤ ∑ m, (M ^ 2 * (h m a * h m a) + D (ee m) f a * D (ee m) f a) + ‖(V Z a - en) * f a ^ 2‖
      refine .of_forall fun x => ?_
      --> x : X
      --> ⊢ ‖F t x‖ ≤ ∑ m, (M ^ 2 * (h m x * h m x) + D (ee m) f x * D (ee m) f x) + ‖(V Z x - en) * f x ^ 2‖
      have b1 : b (t * qq one x) ^ 2 ≤ 1 := pow_le_one₀ b.nonneg b.le_one
      have b2 := pow_le_pow_left₀ (norm_nonneg _) (norm_mul_le_of_le (hM (t * qq one x)) (mem_closedBall_zero_iff.1 ht)) 2
      --> b2 : ‖deriv (↑b) (t * qq one x) * t‖ ^ 2 ≤ (M * 1) ^ 2
      rw [Real.norm_eq_abs, sq_abs, mul_one] at b2
      --> b2 : (deriv (↑b) (t * qq one x) * t) ^ 2 ≤ M ^ 2
      refine norm_add_le_of_le (norm_sum_le_of_le _ fun m _ => ?_) ?_
      --> m : ι;  x✝ : m ∈ Finset.univ
      --> ⊢ ‖(deriv (↑b) (t * qq one x) * t * h m x + ↑b (t * qq one x) * D (ee m) f x) ^ 2 / 2‖ ≤ M ^ 2 * (h m x * h m x) + D (ee m) f x * D (ee m) f x
      · rw [Real.norm_of_nonneg (by positivity)]
        --> ⊢ (deriv (↑b) (t * qq one x) * t * h m x + ↑b (t * qq one x) * D (ee m) f x) ^ 2 / 2 ≤ M ^ 2 * (h m x * h m x) + D (ee m) f x * D (ee m) f x
        linarith [sq_nonneg (deriv b (t * qq one x) * t * h m x - b (t * qq one x) * D (ee m) f x),
          mul_le_mul_of_nonneg_right b2 (sq_nonneg (h m x)), mul_le_mul_of_nonneg_right b1 (sq_nonneg (D (ee m) f x))]
      --> ⊢ ‖↑b (t * qq one x) ^ 2 * ((V Z x - en) * f x ^ 2)‖ ≤ ‖(V Z x - en) * f x ^ 2‖
      · rw [norm_mul, Real.norm_of_nonneg (sq_nonneg _)]; /-> ⊢ ↑b (t * qq one x) ^ 2 * ‖(V Z x - en) * f x ^ 2‖ ≤ ‖(V Z x - en) * f x ^ 2‖ -/ exact mul_le_of_le_one_left (norm_nonneg _) b1
  refine (ge_of_tendsto (x := 𝓝[>] (0 : ℝ)) (cont.tendsto.mono_left nhdsWithin_le_nhds) (eventually_nhdsWithin_of_forall fun t (ht : 0 < t) => ?_)).trans_eq ?_
  swap; /-> ⊢ ∫ (x : X), F 0 x = ∫ (x : Fin 3 → Space), kinetic f x + (V Z x - en) * f x ^ 2 -/ · simp [F, kin_eq, sq, b.one_of_mem_closedBall (x := 0) (by simp [b])]
  --> t : ℝ;  ht : 0 < t  ⊢ 0 ≤ ∫ (x : X), F t x
  have sk : ContDiff ℝ ∞ fun x => b (t * qq one x) := sb.comp (contDiff_const.mul (qq_sm one))
  refine (form_nonneg (f := fun x => b (t * qq one x) * f x) C (sk.mul d0.1) ?_ (fun i j h x => ?_) fun n h x => by simp [(mirrored h x).2, ps n h x]).trans_eq ?_
  --> ⊢ HasCompactSupport fun x => ↑b (t * qq one x) * f x
  · refine HasCompactSupport.intro (isCompact_closedBall (0 : X) √(2 / t)) fun x hx => ?_
    --> x : X;  hx : x ∉ Metric.closedBall 0 √(2 / t)  ⊢ ↑b (t * qq one x) * f x = 0
    rw [b.zero_of_le_dist, zero_mul]
    --> ⊢ b.rOut ≤ dist (t * qq one x) 0
    contrapose! hx
    --> hx : dist (t * qq one x) 0 < b.rOut  ⊢ x ∈ Metric.closedBall 0 √(2 / t)
    rw [mem_closedBall_zero_iff, pi_norm_le_iff_of_nonneg (by positivity)]
    --> ⊢ ∀ (i : Fin 3), ‖x i‖ ≤ √(2 / t)
    refine fun i => Real.le_sqrt_of_sq_le ((Finset.single_le_sum (f := fun i => ‖x i‖ ^ 2) (fun _ _ => sq_nonneg _) (Finset.mem_univ i)).trans ?_)
    --> i : Fin 3  ⊢ ∑ x_1, ‖x x_1‖ ^ 2 ≤ 2 / t
    rw [← qq_one, le_div_iff₀' ht]
    --> ⊢ t * qq one x ≤ 2
    rw [dist_zero_right] at hx
    --> hx : ‖t * qq one x‖ < b.rOut
    exact (le_abs_self _).trans hx.le
  --> dh : ∀ (m : ι), Dec (h✝ m);  i j : Fin 3;  h : i ≠ j;  x : X
  --> ⊢ ↑b (t * qq one (x ∘ ⇑(Equiv.swap i j))) * f (x ∘ ⇑(Equiv.swap i j)) = -(↑b (t * qq one x) * f x)
  · have : qq one (x ∘ Equiv.swap i j) = qq one x := by simp only [qq_one]; /-> ⊢ ∑ i_1, ‖(x ∘ ⇑(Equiv.swap i j)) i_1‖ ^ 2 = ∑ i, ‖x i‖ ^ 2 -/ exact Equiv.sum_comp (Equiv.swap i j) fun i => ‖x i‖ ^ 2
    simp [an i j h, this]
  --> ⊢ ∫ (x : Fin 3 → Space), kinetic (fun x => ↑b (t * qq one x) * f x) x + (V Z x - en) * (↑b (t * qq one x) * f x) ^ 2 = ∫ (x : X), F t x
  · congr 1; funext x
    --> x : Fin 3 → Space
    --> ⊢ kinetic (fun x => ↑b (t * qq one x) * f x) x + (V Z x - en) * (↑b (t * qq one x) * f x) ^ 2 = F t x
    have : ∀ m, D (ee m) (fun x => b (t * qq one x)) x = _ := fun m => D_comp (f := qq one) (h := fun y => b (t * y)) (qq_sm one).contDiffAt
      ((sb.differentiable (by simp) _).hasDerivAt.comp (qq one x) (hasDerivAt_const_mul t))
    --> this : ∀ (m : ι), D (ee m) (fun x => ↑b (t * qq one x)) x = deriv (↑b) (t * qq one x) * t * D (ee m) (qq one) x
    simp only [F, h, kin_eq, D_mul sk.contDiffAt d0.1.contDiffAt, this, D_qq]
    --> ⊢ ∑ x_1, (deriv (↑b) (t * qq one x) * t * (2 * ax one x x_1) * f x + ↑b (t * qq one x) * D (ee x_1) f x) * (deriv (↑b) (t * qq one x) * t * (2 * ax one x x_1) * f x + ↑b (t * qq one x) * D (ee x_1) f x) / 2 + … = ∑ x_1, (deriv (↑b) (t * qq one x) * t * (2 * ax one x x_1 * f x) + ↑b (t * qq one x) * D (ee x_1) f x) ^ 2 / 2 + ↑b (t * qq one x) ^ 2 * ((V Z x - en) * f x ^ 2)
    exact congrArg₂ _ (Finset.sum_congr rfl fun _ _ => by ring) (by ring)

theorem upper {en : ℝ} (n : ℕ) (A : ℕ → M6) (c : ℕ → ℝ) (h : ∀ i < n, PD (A i))
    (neg : ∑ i ∈ Finset.range n, ∑ j ∈ Finset.range n, c i * c j * ∑ q, elem Z en (A i) (pm (A j) q) < 0) : ¬Claim en := by
  intro C
  --> C : Claim en  ⊢ False
  let s := Finset.range n ×ˢ (Finset.univ : Finset (Fin 6))
  have pd : ∀ i ∈ s, PD (pm (A i.1) i.2) := fun ⟨i, q⟩ k => by
    --> x✝ : ℕ × Fin 6;  i : ℕ;  q : Fin 6;  k : (i, q) ∈ s  ⊢ PD (pm (A (i, q).1) (i, q).2)
    obtain ⟨ε, e, l⟩ := (h i (by simpa [s] using k)).lower
    --> ε : ℝ;  e : ε > 0;  l : ∀ (u v w : ℝ), ε * (u ^ 2 + v ^ 2 + w ^ 2) ≤ qf (A i) u v w
    refine PD.mono (A := ⟨ε, ε, ε, 0, 0, 0⟩) (by simp [PD, dt, adj, e]) fun u v w => ?_
    --> u v w : ℝ
    --> ⊢ qf { a := ε, b := ε, c := ε, d := 0, e := 0, f := 0 } u v w ≤ qf (pm (A (i, q).1) (i, q).2) u v w
    simp only [qf] at l
    --> l : ∀ (u v w : ℝ), ε * (u ^ 2 + v ^ 2 + w ^ 2) ≤ (A i).a * u * u + (A i).b * v * v + (A i).c * w * w + 2 * ((A i).d * u * v + (A i).e * u * w + (A i).f * v * w)
    fin_cases q <;> simp [pm, qf] <;> linarith [l u v w, l u w v, l v u w, l v w u, l w u v, l w v u]
  let f := fun x => ∑ i ∈ s, c i.1 * w0 (pm (A i.1) i.2) x
  have Df : ∀ m, D (ee m) f = fun x => ∑ i ∈ s, c i.1 * w1 (pm (A i.1) i.2) m x := fun m => funext fun x => by
    --> m : ι;  x : X  ⊢ D (ee m) f x = ∑ i ∈ s, c i.1 * w1 (pm (A i.1) i.2) m x
    rw [D, (HasFDerivAt.fun_sum fun i k => (dif (pd i k).w0.1.contDiffAt).hasFDerivAt.const_mul (c i.1)).fderiv, sum_apply]
    --> ⊢ ∑ i ∈ s, (c i.1 • fderiv ℝ (w0 (pm (A i.1) i.2)) x) (ee m) = ∑ i ∈ s, c i.1 * w1 (pm (A i.1) i.2) m x
    exact Finset.sum_congr rfl fun i k => congrArg (c i.1 * ·) ((pd i k).D0 m x)
  have I : Has (fun x => kinetic f x + (V Z x - en) * f x ^ 2) (6 * K0 * ∑ i ∈ Finset.range n, ∑ j ∈ Finset.range n, c i * c j * ∑ q, elem Z en (A i) (pm (A j) q)) := by
    refine (Has.sum s fun i a => Has.sum s fun j b => (element Z en (pd i a) (pd j b)).smul (c i.1 * c j.1)).cast (fun x => ?_) ?_
    --> x : X
    --> ⊢ ∑ i ∈ s, ∑ i_1 ∈ s, c i.1 * c i_1.1 * (∑ m, w1 (pm (A i.1) i.2) m x * w1 (pm (A i_1.1) i_1.2) m x / 2 + (V Z x - en) * (w0 (pm (A i.1) i.2) x * w0 (pm (A i_1.1) i_1.2) x)) = …
    · simp only [kin_eq, Df, sq]
      --> ⊢ … = ∑ x_1, ((∑ i ∈ s, c i.1 * w1 (pm (A i.1) i.2) x_1 x) * ∑ i ∈ s, c i.1 * w1 (pm (A i.1) i.2) x_1 x) / 2 + (V Z x - en) * (f x * f x)
      simp only [f, Finset.sum_mul_sum, Fintype.sum_prod_type, Fin.sum_univ_three]
      simp only [Finset.mul_sum, Finset.sum_div, ← Finset.sum_add_distrib]
      exact Finset.sum_congr rfl fun _ _ => Finset.sum_congr rfl fun _ _ => by ring
    --> ⊢ ∑ i ∈ s, ∑ i_1 ∈ s, c i.1 * c i_1.1 * (K0 * elem Z en (pm (A i.1) i.2) (pm (A i_1.1) i_1.2)) = 6 * K0 * …
    · simp only [s, Finset.sum_product]; rw [Finset.mul_sum]
      --> ⊢ ∑ x ∈ Finset.range n, ∑ x_1, ∑ x_2 ∈ Finset.range n, ∑ x_3, c x * c x_2 * (K0 * elem Z en (pm (A x) x_1) (pm (A x_2) x_3)) = ∑ i ∈ Finset.range n, 6 * K0 * …
      refine Finset.sum_congr rfl fun i _ => ?_
      --> i : ℕ;  x✝ : i ∈ Finset.range n
      --> ⊢ ∑ x, ∑ x_1 ∈ Finset.range n, ∑ x_2, c i * c x_1 * (K0 * elem Z en (pm (A i) x) (pm (A x_1) x_2)) = …
      rw [Finset.sum_comm, Finset.mul_sum]
      --> ⊢ ∑ y ∈ Finset.range n, ∑ x, ∑ x_1, c i * c y * (K0 * elem Z en (pm (A i) x) (pm (A y) x_1)) = ∑ i_1 ∈ Finset.range n, 6 * K0 * (c i * c i_1 * ∑ q, elem Z en (A i) (pm (A i_1) q))
      refine Finset.sum_congr rfl fun j _ => ?_
      --> j : ℕ;  x✝ : j ∈ Finset.range n
      --> ⊢ ∑ x, ∑ x_1, c i * c j * (K0 * elem Z en (pm (A i) x) (pm (A j) x_1)) = 6 * K0 * (c i * c j * ∑ q, elem Z en (A i) (pm (A j) q))
      have : ∀ r, ∑ q, elem Z en (pm (A i) r) (pm (A j) q) = ∑ q, elem Z en (A i) (pm (A j) q) := fun r => by
        --> r : Fin 6  ⊢ ∑ q, elem Z en (pm (A i) r) (pm (A j) q) = ∑ q, elem Z en (A i) (pm (A j) q)
        rw [← sum_pm _ _ r]; /-> ⊢ ∑ q, elem Z en (pm (A i) r) (pm (pm (A j) q) r) = ∑ q, elem Z en (A i) (pm (A j) q) -/ simp only [elem_pm]
      simp [← Finset.mul_sum, this]; /-> ⊢ 6 * (c i * c j * (K0 * ∑ q, elem Z en (A i) (pm (A j) q))) = … -/ ring
  refine (mul_neg_of_pos_of_neg (by linarith [K0_pos]) neg).not_ge ((form_dec (f := f) C (Dec.sum s fun i k => Tame.const _ _ (pd i k).w0)
    (fun m => Df m ▸ Dec.sum s fun i k => Tame.const _ _ ((pd i k).w1 m)) (fun i j h x => ?_) (fun n h x => ?_) I.1).trans_eq I.2)
  --> i j : Fin 3;  h : i ≠ j;  x : X  ⊢ f (x ∘ ⇑(Equiv.swap i j)) = -f x
  · obtain ⟨r, e⟩ := qq_swap i j
    --> r : Fin 6;  e : ∀ (A : M6) (x : X), qq A (x ∘ ⇑(Equiv.swap i j)) = qq (pm A r) x
    simp only [f, s, Finset.sum_product, w0, gs, e, det_swap i j h, ← Finset.mul_sum, sum_pm fun A => Real.exp (-qq A x)]
    --> ⊢ ∑ x_1 ∈ Finset.range n, c x_1 * (-det x * ∑ q, Real.exp (-qq (pm (A x_1) q) x)) = -∑ x_1 ∈ Finset.range n, c x_1 * (det x * ∑ i, Real.exp (-qq (pm (A x_1) i) x))
    simp
  --> h✝ : ∀ i < n✝, PD (A i)
  --> neg : ∑ i ∈ Finset.range n✝, ∑ j ∈ Finset.range n✝, c i * c j * ∑ q, elem Z en (A i) (pm (A j) q) < 0
  --> I : Has … (6 * K0 * ∑ i ∈ Finset.range n✝, ∑ j ∈ Finset.range n✝, …);  n : Space;  h : ‖n‖ = 1
  --> x : Fin 3 → Space  ⊢ f (mirror n ∘ x) = -f x
  · simp [f, w0, gs, mirrored h x]
end gauss
end He
end

/-! # What the tables of `numerics.py` mean, and why nonnegative control values give a nonnegative polynomial -/
noncomputable section
namespace He
open Finset

abbrev T6 := ℕ → ℕ → ℕ → ℕ → ℕ → ℕ → ℝ
structure B8 where
  (p y s a b e r t : ℕ)
abbrev In (d : B8) (i j k a b e : ℕ) : Prop := i < Numerics.dp + d.p ∧ j < Numerics.dy + d.y ∧ k < Numerics.ds + d.s ∧ a < Numerics.da + d.a
  ∧ b < Numerics.da + d.b ∧ e < Numerics.da + d.e ∧ i + j + k < Numerics.dr + d.r ∧ a + b + e < Numerics.dt + d.t
def dot (n : ℕ) (w T : ℕ → ℝ) : ℝ := ∑ k ∈ range n, w k * T k

section tables
open MvPolynomial
def mon (i j k a b e : ℕ) : Fin 6 →₀ ℕ := Finsupp.equivFunOnFinite.symm ![i, j, k, a, b, e]
lemma mon_apply (i j k a b e : ℕ) (n : Fin 6) : mon i j k a b e n = ![i, j, k, a, b, e] n := rfl
lemma mon_inj {i j k a b e i' j' k' a' b' e' : ℕ} : mon i j k a b e = mon i' j' k' a' b' e' ↔ e = e' ∧ b = b' ∧ a = a' ∧ k = k' ∧ j = j' ∧ i = i' := by
  simp [mon]; /-> ⊢ i = i' ∧ j = j' ∧ k = k' ∧ a = a' ∧ b = b' ∧ e = e' ↔ e = e' ∧ b = b' ∧ a = a' ∧ k = k' ∧ j = j' ∧ i = i' -/ tauto
def cfs (f : Poly) : T6 := fun i j k a b e => coeff (mon i j k a b e) f
def mk (p y s n : ℕ) (T : T6) : Poly := ∑ i ∈ range p, ∑ j ∈ range y, ∑ k ∈ range s, ∑ a ∈ range n, ∑ b ∈ range n, ∑ e ∈ range n,
  monomial (mon i j k a b e) (T i j k a b e)
lemma cfs_mk {p y s n : ℕ} {T : T6} (h : ∀ i j k a b e, T i j k a b e ≠ 0 → i < p ∧ j < y ∧ k < s ∧ a < n ∧ b < n ∧ e < n) : cfs (mk p y s n T) = T := by
  funext i j k a b e
  --> i j k a b e : ℕ  ⊢ cfs (mk p y s n T) i j k a b e = T i j k a b e
  have one : ∀ (n i : ℕ) (Q : Prop) [Decidable Q] (f : ℕ → ℝ), (f i ≠ 0 → i < n) → (∑ x ∈ range n, if x = i ∧ Q then f x else 0) = if Q then f i else 0 := by
    intro n i Q _ f h
    --> h✝ : ∀ (i j k a b e : ℕ), T i j k a b e ≠ 0 → i < p ∧ j < y ∧ k < s ∧ a < n✝ ∧ b < n✝ ∧ e < n✝
    --> Q : Prop;  f : ℕ → ℝ;  h : f i ≠ 0 → i < n
    by_cases q : Q <;> simp [q]
    --> q : Q  ⊢ n ≤ i → 0 = f i
    exact fun a => by_contra fun b => (h (Ne.symm b)).not_ge a
  simp only [cfs, mk, coeff_sum, coeff_monomial, mon_inj]
  --> ⊢ (∑ x ∈ range p, ∑ x_1 ∈ range y, ∑ x_2 ∈ range s, ∑ x_3 ∈ range n, ∑ x_4 ∈ range n, ∑ x_5 ∈ range n, if x_5 = e ∧ x_4 = b ∧ x_3 = a ∧ x_2 = k ∧ x_1 = j ∧ x = i then T x x_1 x_2 x_3 x_4 x_5 else 0) = T i j k a b e
  simp (disch := exact fun z => by have := h _ _ _ _ _ _ z; omega) only [one]
  --> ⊢ (∑ x ∈ range p, if x = i then T x j k a b e else 0) = T i j k a b e
  simpa using one p i True (T · j k a b e) fun z => (h _ _ _ _ _ _ z).1

/-- `T` lists the coefficients of a polynomial with the degrees `d`, whose value at `Y` is `r`. -/
structure Rep (Y : Fin 6 → ℝ) (d : B8) (T : T6) (r : ℝ) : Prop where
  ex : ∃ f, cfs f = T ∧ eval Y f = r
  bd : ∀ i j k a b e, T i j k a b e ≠ 0 → In d i j k a b e

variable {Y : Fin 6 → ℝ} {d d' : B8} {T U : T6} {r r' : ℝ}
lemma Rep.cast (h : Rep Y d T r) (e : r = r') : Rep Y d T r' := e ▸ h
lemma Rep.add (h : Rep Y d T r) (h' : Rep Y d U r') : Rep Y d (fun i j k a b e => T i j k a b e + U i j k a b e) (r + r') := by
  refine ⟨?_, fun i j k a b e z => by_contra fun n => z (by rw [not_imp_comm.1 (h.bd _ _ _ _ _ _) n, not_imp_comm.1 (h'.bd _ _ _ _ _ _) n, add_zero])⟩
  --> ⊢ ∃ f, (cfs f = fun i j k a b e => T i j k a b e + U i j k a b e) ∧ (eval Y) f = r + r'
  obtain ⟨f, rfl, rfl⟩ := h.ex
  --> f : Poly;  h : Rep Y d (cfs f) ((eval Y) f)
  --> ⊢ ∃ f_1, (cfs f_1 = fun i j k a b e => cfs f i j k a b e + U i j k a b e) ∧ (eval Y) f_1 = (eval Y) f + r'
  obtain ⟨g, rfl, rfl⟩ := h'.ex
  --> g : Poly;  h' : Rep Y d (cfs g) ((eval Y) g)
  --> ⊢ ∃ f_1, (cfs f_1 = fun i j k a b e => cfs f i j k a b e + cfs g i j k a b e) ∧ (eval Y) f_1 = (eval Y) f + (eval Y) g
  exact ⟨f + g, by unfold cfs; simp, by simp⟩
lemma Rep.sub (h : Rep Y d T r) (h' : Rep Y d U r') : Rep Y d (fun i j k a b e => T i j k a b e - U i j k a b e) (r - r') := by
  refine ⟨?_, fun i j k a b e z => by_contra fun n => z (by rw [not_imp_comm.1 (h.bd _ _ _ _ _ _) n, not_imp_comm.1 (h'.bd _ _ _ _ _ _) n, sub_zero])⟩
  --> ⊢ ∃ f, (cfs f = fun i j k a b e => T i j k a b e - U i j k a b e) ∧ (eval Y) f = r - r'
  obtain ⟨f, rfl, rfl⟩ := h.ex
  --> f : Poly;  h : Rep Y d (cfs f) ((eval Y) f)
  --> ⊢ ∃ f_1, (cfs f_1 = fun i j k a b e => cfs f i j k a b e - U i j k a b e) ∧ (eval Y) f_1 = (eval Y) f - r'
  obtain ⟨g, rfl, rfl⟩ := h'.ex
  --> g : Poly;  h' : Rep Y d (cfs g) ((eval Y) g)
  --> ⊢ ∃ f_1, (cfs f_1 = fun i j k a b e => cfs f i j k a b e - cfs g i j k a b e) ∧ (eval Y) f_1 = (eval Y) f - (eval Y) g
  exact ⟨f - g, by unfold cfs; simp, by simp⟩
lemma Rep.const (c : ℝ) : Rep Y ⟨2, 2, 2, 2, 2, 2, 2, 2⟩ (fun i j k a b e => if i + j + k + a + b + e = 0 then c else 0) c := by
  refine ⟨⟨C c, ?_, by simp⟩, fun i j k a b e z => by have := (ite_ne_right_iff.1 z).1; simp only [In]; /-> i j k a b e : ℕ;  z : (if i + j + k + a + b + e = 0 then c else 0) ≠ 0;  this : i + j + k + a + b + e = 0  ⊢ i < Numerics.dp + 2 ∧ j < Numerics.dy + 2 ∧ k < Numerics.ds + 2 ∧ a < Numerics.da + 2 ∧ b < Numerics.da + 2 ∧ e < Numerics.da + 2 ∧ i + j + k < Numerics.dr + 2 ∧ a + b + e < Numerics.dt + 2 -/ omega⟩
  --> ⊢ cfs (C c) = fun i j k a b e => if i + j + k + a + b + e = 0 then c else 0
  funext i j k a b e
  --> i j k a b e : ℕ  ⊢ cfs (C c) i j k a b e = if i + j + k + a + b + e = 0 then c else 0
  rw [cfs, coeff_C, show 0 = mon 0 0 0 0 0 0 from Finsupp.ext (by apply all6 <;> rfl)]
  --> ⊢ (if mon 0 0 0 0 0 0 = mon i j k a b e then c else 0) = if i + j + k + a + b + e = 0 then c else 0
  exact if_congr (by rw [mon_inj]; omega) rfl rfl

structure Term where
  c : ℝ
  (p y s a b e : ℕ)
def Term.app (t : Term) (T : T6) : T6 := fun i j k a b e =>
  t.c * if t.a ≤ a ∧ t.b ≤ b ∧ t.e ≤ e ∧ t.p ≤ i ∧ t.y ≤ j ∧ t.s ≤ k then T (i - t.p) (j - t.y) (k - t.s) (a - t.a) (b - t.b) (e - t.e) else 0
def Term.fits (d d' : B8) (t : Term) : Bool := (d.p + t.p).ble d'.p && (d.y + t.y).ble d'.y && (d.s + t.s).ble d'.s && (d.a + t.a).ble d'.a && (d.b + t.b).ble d'.b
  && (d.e + t.e).ble d'.e && (d.r + t.p + t.y + t.s).ble d'.r && (d.t + t.a + t.b + t.e).ble d'.t
def sten (T : T6) : List Term → T6
  | [] => fun _ _ _ _ _ _ => 0
  | t :: L => fun i j k a b e => sten T L i j k a b e + t.app T i j k a b e
def tval (p y s a b e : ℝ) : List Term → ℝ
  | [] => 0
  | t :: L => tval p y s a b e L + t.c * (p ^ t.p * y ^ t.y * s ^ t.s * a ^ t.a * b ^ t.b * e ^ t.e)

lemma Rep.sten {p y s a b e : ℝ} (h : Rep ![p, y, s, a, b, e] d T r) (d' : B8) (L : List Term) (fit : L.all (Term.fits d d') = true) :
    Rep ![p, y, s, a, b, e] d' (sten T L) (tval p y s a b e L * r) := by
  induction L with
  --> fit : [].all (Term.fits d d') = true
  --> ⊢ Rep ![p, y, s, a, b, e] d' (He.sten T []) (tval p y s a b e [] * r)
  | nil => exact ⟨⟨0, rfl, by simp [tval]⟩, fun _ _ _ _ _ _ z => (z rfl).elim⟩
  | cons t L ih =>
    --> t : Term
    --> ih : L.all (Term.fits d d') = true → Rep ![p, y, s, a, b, e] d' (He.sten T L) (tval p y s a b e L * r)
    --> fit : (t :: L).all (Term.fits d d') = true
    --> ⊢ Rep ![p, y, s, a, b, e] d' (He.sten T (t :: L)) (tval p y s a b e (t :: L) * r)
    rw [List.all_cons, Bool.and_eq_true] at fit
    --> fit : Term.fits d d' t = true ∧ L.all (Term.fits d d') = true
    rw [tval, add_mul]
    --> ⊢ Rep ![p, y, s, a, b, e] d' (He.sten T (t :: L)) (tval p y s a b e L * r + t.c * (p ^ t.p * y ^ t.y * s ^ t.s * a ^ t.a * b ^ t.b * e ^ t.e) * r)
    refine (ih fit.2).add (U := t.app T) ⟨?_, fun i j k a b e z => ?_⟩
    --> ⊢ ∃ f, cfs f = t.app T ∧ (eval ![p, y, s, a, b, e]) f = …
    · obtain ⟨f, rfl, rfl⟩ := h.ex
      --> f : Poly;  h : Rep ![p, y, s, a, b, e] d (cfs f) ((eval ![p, y, s, a, b, e]) f)
      --> ih : L.all (Term.fits d d') = true → Rep ![p, y, s, a, b, e] d' (He.sten (cfs f) L) (tval p y s a b e L * (eval ![p, y, s, a, b, e]) f)
      --> ⊢ ∃ f_1, cfs f_1 = t.app (cfs f) ∧ (eval ![p, y, s, a, b, e]) f_1 = … * (eval ![p, y, s, a, b, e]) f
      refine ⟨monomial (mon t.p t.y t.s t.a t.b t.e) t.c * f, ?_, by simp [eval_monomial, Fin.prod_univ_six, mon_apply]⟩
      --> ⊢ cfs ((monomial (mon t.p t.y t.s t.a t.b t.e)) t.c * f) = t.app (cfs f)
      funext i j k a b e
      --> h : Rep ![p, y, s, a✝, b✝, e✝] d (cfs f) ((eval ![p, y, s, a✝, b✝, e✝]) f)
      --> ih : L.all (Term.fits d d') = true → Rep ![p, y, s, a✝, b✝, e✝] d' (He.sten (cfs f) L) (tval p y s a✝ b✝ e✝ L * (eval ![p, y, s, a✝, b✝, e✝]) f)
      --> i j k a b e : ℕ
      --> ⊢ cfs ((monomial (mon t.p t.y t.s t.a t.b t.e)) t.c * f) i j k a b e = t.app (cfs f) i j k a b e
      simp only [cfs, Term.app, coeff_monomial_mul', mul_ite, mul_zero]
      --> ⊢ (if mon t.p t.y t.s t.a t.b t.e ≤ mon i j k a b e then t.c * coeff (mon i j k a b e - mon t.p t.y t.s t.a t.b t.e) f else 0) = if t.a ≤ a ∧ t.b ≤ b ∧ t.e ≤ e ∧ t.p ≤ i ∧ t.y ≤ j ∧ t.s ≤ k then t.c * coeff (mon (i - t.p) (j - t.y) (k - t.s) (a - t.a) (b - t.b) (e - t.e)) f else 0
      refine if_congr (by simp [Finsupp.le_def, Fin.forall_fin_succ, mon_apply]; omega) ?_ rfl
      --> ⊢ t.c * coeff (mon i j k a b e - mon t.p t.y t.s t.a t.b t.e) f = t.c * coeff (mon (i - t.p) (j - t.y) (k - t.s) (a - t.a) (b - t.b) (e - t.e)) f
      congr 2; /-> ⊢ mon i j k a b e - mon t.p t.y t.s t.a t.b t.e = mon (i - t.p) (j - t.y) (k - t.s) (a - t.a) (b - t.b) (e - t.e) -/ exact Finsupp.ext (by apply all6 <;> rfl)
    --> h : Rep ![p, y, s, a✝, b✝, e✝] d T r
    --> ih : L.all (Term.fits d d') = true → Rep ![p, y, s, a✝, b✝, e✝] d' (He.sten T L) (tval p y s a✝ b✝ e✝ L * r)
    --> i j k a b e : ℕ;  z : t.app T i j k a b e ≠ 0  ⊢ In d' i j k a b e
    · have ⟨u, v⟩ := ite_ne_right_iff.1 (right_ne_zero_of_mul z)
      --> u : t.a ≤ a ∧ t.b ≤ b ∧ t.e ≤ e ∧ t.p ≤ i ∧ t.y ≤ j ∧ t.s ≤ k
      --> v : T (i - t.p) (j - t.y) (k - t.s) (a - t.a) (b - t.b) (e - t.e) ≠ 0
      have w := h.bd _ _ _ _ _ _ v
      --> w : In d (i - t.p) (j - t.y) (k - t.s) (a - t.a) (b - t.b) (e - t.e)
      have f := fit.1
      --> f : Term.fits d d' t = true
      simp only [Term.fits, Bool.and_eq_true, Nat.ble_eq, In] at f w ⊢
      --> w : i - t.p < Numerics.dp + d.p ∧ j - t.y < Numerics.dy + d.y ∧ k - t.s < Numerics.ds + d.s ∧ a - t.a < Numerics.da + d.a ∧ b - t.b < Numerics.da + d.b ∧ e - t.e < Numerics.da + d.e ∧ i - t.p + (j - t.y) + (k - t.s) < Numerics.dr + d.r ∧ a - t.a + (b - t.b) + (e - t.e) < Numerics.dt + d.t
      --> f : ((((((d.p + t.p ≤ d'.p ∧ d.y + t.y ≤ d'.y) ∧ d.s + t.s ≤ d'.s) ∧ d.a + t.a ≤ d'.a) ∧ d.b + t.b ≤ d'.b) ∧ d.e + t.e ≤ d'.e) ∧ d.r + t.p + t.y + t.s ≤ d'.r) ∧ d.t + t.a + t.b + t.e ≤ d'.t
      --> ⊢ i < Numerics.dp + d'.p ∧ j < Numerics.dy + d'.y ∧ k < Numerics.ds + d'.s ∧ a < Numerics.da + d'.a ∧ b < Numerics.da + d'.b ∧ e < Numerics.da + d'.e ∧ i + j + k < Numerics.dr + d'.r ∧ a + b + e < Numerics.dt + d'.t
      and_intros <;> omega

def der (T : T6) : Fin 6 → T6 := ![fun i j k a b e => T (i + 1) j k a b e * ((i + 1 : ℕ) : ℝ), fun i j k a b e => T i (j + 1) k a b e * ((j + 1 : ℕ) : ℝ),
  fun i j k a b e => T i j (k + 1) a b e * ((k + 1 : ℕ) : ℝ), fun i j k a b e => T i j k (a + 1) b e * ((a + 1 : ℕ) : ℝ),
  fun i j k a b e => T i j k a (b + 1) e * ((b + 1 : ℕ) : ℝ), fun i j k a b e => T i j k a b (e + 1) * ((e + 1 : ℕ) : ℝ)]
def B8.der (d : B8) : Fin 6 → B8 := ![{d with p := d.p - 1, r := d.r - 1}, {d with y := d.y - 1, r := d.r - 1}, {d with s := d.s - 1, r := d.r - 1},
  {d with a := d.a - 1, t := d.t - 1}, {d with b := d.b - 1, t := d.t - 1}, {d with e := d.e - 1, t := d.t - 1}]
def Coefs (d : B8) (T : T6) (f : Poly) : Prop := cfs f = T ∧ ∀ i j k a b e, T i j k a b e ≠ 0 → In d i j k a b e
lemma Coefs.rep {f : Poly} (h : Coefs d T f) (Y : Fin 6 → ℝ) : Rep Y d T (eval Y f) := ⟨⟨f, h.1, rfl⟩, h.2⟩
lemma Coefs.der {f : Poly} (h : Coefs d T f) : ∀ n, Coefs (d.der n) (der T n) (pderiv n f) := by
  obtain ⟨rfl, h⟩ := h
  --> h : ∀ (i j k a b e : ℕ), cfs f i j k a b e ≠ 0 → In d i j k a b e
  --> ⊢ ∀ (n : Fin 6), Coefs (d.der n) (He.der (cfs f) n) ((pderiv n) f)
  apply all6
  --> ⊢ Coefs (d.der 0) (He.der (cfs f) 0) ((pderiv 0) f)
  all_goals
    simp only [B8.der, He.der, Matrix.cons_val]
    refine ⟨?_, fun i j k a b e z => ?_⟩
    · funext i j k a b e
      simp only [cfs, coeff_pderiv]
      refine congrArg₂ (coeff · f * ·) (Finsupp.ext (by apply all6 <;> simp [mon_apply])) (by simp [mon_apply])
    · have := h _ _ _ _ _ _ (left_ne_zero_of_mul z)
      simp only [In] at this ⊢; and_intros <;> omega

lemma coefs_P (l : ℕ) : ∃ f, Coefs ⟨2, 2, 2, 2, 2, 2, 2, 2⟩ (Numerics.P l) f := by
  have h : ∀ i j k a b e, Numerics.P l i j k a b e ≠ 0 → In ⟨2, 2, 2, 2, 2, 2, 2, 2⟩ i j k a b e := fun _ _ _ _ _ _ z => (ite_ne_right_iff.1 z).1
  exact ⟨_, cfs_mk fun _ _ _ _ _ _ z => have ⟨a, b, c, d, e, f, _⟩ := h _ _ _ _ _ _ z; ⟨a, b, c, d, e, f⟩, h⟩

lemma coded_zero {l i j k a b e : ℕ} (h : Numerics.coded l i j k a b e = 0) : Numerics.P l i j k a b e = 0 :=
  ite_eq_right_iff.2 fun z => if_pos (ite_eq_right_iff.1 h z)
lemma Rep.skip (h : Rep Y d T r) (N : ℕ → ℕ → ℕ → ℕ → ℕ → ℕ → ℕ) (z : ∀ i j k a b e, N i j k a b e = 0 → T i j k a b e = 0) :
    Rep Y d (fun i j k a b e => if N i j k a b e = 0 then 0 else T i j k a b e) r := by
  convert h using 1
  --> ⊢ (fun i j k a b e => if N i j k a b e = 0 then 0 else T i j k a b e) = T
  funext i j k a b e
  --> i j k a b e : ℕ  ⊢ (if N i j k a b e = 0 then 0 else T i j k a b e) = T i j k a b e
  exact ite_eq_right_iff.2 fun n => (z _ _ _ _ _ _ n).symm

def Slots : Prop := ∀ a < Numerics.da + 5, ∀ b < Numerics.da + 5, ∀ e < Numerics.da + 5,
  Numerics.unslot (Numerics.slot a b e) 0 = a ∧ Numerics.unslot (Numerics.slot a b e) 1 = b ∧ Numerics.unslot (Numerics.slot a b e) 2 = e
def cut (d : B8) (T : T6) : T6 := fun i j k a b e => if In d i j k a b e then T i j k a b e else 0
lemma Rep.memo (h : Rep Y d T r) (S : Slots) (hd : d.a ≤ 5 ∧ d.b ≤ 5 ∧ d.e ≤ 5) :
    Rep Y d (cut d fun i j k a b e => cut d T i j k (Numerics.unslot (Numerics.slot a b e) 0) (Numerics.unslot (Numerics.slot a b e) 1) (Numerics.unslot (Numerics.slot a b e) 2)) r := by
  convert h using 1
  --> ⊢ (cut d fun i j k a b e => cut d T i j k (Numerics.unslot (Numerics.slot a b e) 0) (Numerics.unslot (Numerics.slot a b e) 1) (Numerics.unslot (Numerics.slot a b e) 2)) = T
  funext i j k a b e
  --> i j k a b e : ℕ  ⊢ cut d (fun i j k a b e => …) i j k a b e = T i j k a b e
  by_cases z : In d i j k a b e
  --> z : In d i j k a b e
  · have ⟨u, v, w⟩ := S a (by unfold In at z; omega) b (by unfold In at z; omega) e (by unfold In at z; /-> z : i < Numerics.dp + d.p ∧ j < Numerics.dy + d.y ∧ k < Numerics.ds + d.s ∧ a < Numerics.da + d.a ∧ b < Numerics.da + d.b ∧ e < Numerics.da + d.e ∧ i + j + k < Numerics.dr + d.r ∧ a + b + e < Numerics.dt + d.t  ⊢ e < Numerics.da + 5 -/ omega)
    --> u : Numerics.unslot (Numerics.slot a b e) 0 = a;  v : Numerics.unslot (Numerics.slot a b e) 1 = b
    --> w : Numerics.unslot (Numerics.slot a b e) 2 = e
    rw [cut, if_pos z, u, v, w, cut, if_pos z]
  --> z : ¬In d i j k a b e
  · rw [cut, if_neg z, not_imp_comm.1 (h.bd _ _ _ _ _ _) z]

lemma Rep.perm (h : Rep Y d T r) (σ : Fin 6 → Fin 6) (inv : Function.Involutive σ) {Y' : Fin 6 → ℝ} (hY : ∀ n, Y' (σ n) = Y n) :
    ∃ f, (cfs f = fun i j k a b e => let m := ![i, j, k, a, b, e]; T (m (σ 0)) (m (σ 1)) (m (σ 2)) (m (σ 3)) (m (σ 4)) (m (σ 5))) ∧ eval Y' f = r := by
  obtain ⟨f, rfl, rfl⟩ := h.ex
  --> f : Poly;  h : Rep Y d (cfs f) ((eval Y) f)
  --> ⊢ ∃ f_1, (cfs f_1 = fun i j k a b e => let m := ![i, j, k, a, b, e]; cfs f (m (σ 0)) (m (σ 1)) (m (σ 2)) (m (σ 3)) (m (σ 4)) (m (σ 5))) ∧ (eval Y') f_1 = (eval Y) f
  refine ⟨rename σ f, ?_, by rw [eval_rename, ← funext hY]; /-> ⊢ (eval (Y' ∘ σ)) f = (eval fun x => Y' (σ x)) f -/ rfl⟩
  --> ⊢ cfs ((rename σ) f) = …
  funext i j k a b e
  --> i j k a b e : ℕ  ⊢ cfs ((rename σ) f) i j k a b e = …
  refine Eq.trans ?_ (coeff_rename_mapDomain σ inv.injective f _)
  --> ⊢ cfs ((rename σ) f) i j k a b e = coeff (Finsupp.mapDomain σ (mon (![i, j, k, a, b, e] (σ 0)) (![i, j, k, a, b, e] (σ 1)) (![i, j, k, a, b, e] (σ 2)) (![i, j, k, a, b, e] (σ 3)) (![i, j, k, a, b, e] (σ 4)) (![i, j, k, a, b, e] (σ 5)))) ((rename σ) f)
  refine congrArg (coeff · _) (Finsupp.ext (inv.surjective.forall.2 ?_))
  --> ⊢ ∀ (x : Fin 6), (mon i j k a b e) (σ x) = … (σ x)
  simp only [Finsupp.mapDomain_apply inv.injective]
  --> ⊢ ∀ (x : Fin 6), (mon i j k a b e) (σ x) = … x
  apply all6 <;> rfl
lemma Rep.swap1 {p y s a b e : ℝ} (h : Rep ![p, y, s, a, e, b] d T r) (q : d.b = d.e) : Rep ![p, y, s, a, b, e] d (fun i j k a b e => T i j k a e b) r :=
  ⟨h.perm ![0, 1, 2, 3, 5, 4] (by apply all6 <;> rfl) (by apply all6 <;> rfl), fun _ _ _ _ _ _ z => by have := h.bd _ _ _ _ _ _ z; unfold In at *; omega⟩
lemma Rep.swap2 {p y s a b e : ℝ} (h : Rep ![p, y, s, b, a, e] d T r) (q : d.a = d.b) : Rep ![p, y, s, a, b, e] d (fun i j k a b e => T i j k b a e) r :=
  ⟨h.perm ![0, 1, 2, 4, 3, 5] (by apply all6 <;> rfl) (by apply all6 <;> rfl), fun _ _ _ _ _ _ z => by have := h.bd _ _ _ _ _ _ z; unfold In at *; omega⟩
end tables

section splines
open Polynomial Numerics
/-- The control value `j` for the knots `m`. -/
def bd (m j : ℕ) (T : ℕ → ℝ) : ℝ := ∑ t ∈ range (span m j), M m j t * T (lo m j + t)
def Knots (m : ℕ) : Prop := (rows m = 1 ∨ deg m < rows m) ∧ (∀ i < rows m + deg m, knot m i ≤ knot m (i + 1))
  ∧ knot m (deg m - 1) ≤ (if m = 6 then 1 else 0) ∧ (if m = 7 then 0 else 1) ≤ knot m (rows m - 1)
  ∧ ∀ j < rows m, lo m j + span m j ≤ deg m + 1 ∧ ∀ k < deg m + 1, (lo m j ≤ k ∧ k < lo m j + span m j) ∨ blossom m j k = 0
def Good (m n : ℕ) (w : ℕ → ℝ) : Prop := ∀ T, (∀ j < rows m, 0 ≤ bd m j T) → 0 ≤ dot n w T

/-- De Boor's algorithm. -/
lemma Knots.good {m : ℕ} (K : Knots m) {x : ℝ} (x0 : (if m = 6 then 1 else 0) ≤ x) (x1 : x ≤ if m = 7 then 0 else 1) :
    Good m (deg m + 1) fun k => x ^ k * (1 - theta m * x) ^ (deg m - k) := by
  intro T h
  --> T : ℕ → ℝ;  h : ∀ j < rows m, 0 ≤ bd m j T
  --> ⊢ 0 ≤ dot (deg m + 1) (fun k => x ^ k * (1 - theta m * x) ^ (deg m - k)) T
  obtain ⟨J, mono, k0, k1, band⟩ := K
  --> J : rows m = 1 ∨ deg m < rows m;  mono : ∀ i < rows m + deg m, knot m i ≤ knot m (i + 1)
  --> k0 : knot m (deg m - 1) ≤ if m = 6 then 1 else 0;  k1 : (if m = 7 then 0 else 1) ≤ knot m (rows m - 1)
  --> band : ∀ j < rows m, lo m j + span m j ≤ deg m + 1 ∧ ∀ k < deg m + 1, lo m j ≤ k ∧ k < lo m j + span m j ∨ blossom m j k = 0
  replace x0 := k0.trans x0
  --> x0 : knot m (deg m - 1) ≤ x
  replace x1 := x1.trans k1
  --> x1 : x ≤ knot m (rows m - 1)
  have n2 : 2 ≤ deg m := by unfold deg; /-> ⊢ 2 ≤ if m = 8 then da + 2 else if m % 3 = 0 then dp + 9 else if m % 3 = 1 then dy + 8 else ds + 8 -/ split_ifs <;> omega
  replace mono : ∀ i j, i ≤ j → j ≤ rows m + deg m → knot m i ≤ knot m j := fun i j a => by
    --> i j : ℕ;  a : i ≤ j  ⊢ j ≤ rows m + deg m → knot m i ≤ knot m j
    induction j, a using Nat.le_induction with
    --> ⊢ i ≤ rows m + deg m → knot m i ≤ knot m i
    | base => simp
    --> ih : j ≤ rows m + deg m → knot m i ≤ knot m j  ⊢ j + 1 ≤ rows m + deg m → knot m i ≤ knot m (j + 1)
    | succ j _ ih => exact fun b => (ih (by omega)).trans (mono j b)
  let l := fun t : ℝ => C (1 - theta m * t) + C t * Polynomial.X
  let W := fun j r => ∏ i ∈ range r, l (knot m (j + i))
  let Λ := fun g : ℝ[X] => ∑ k ∈ range (deg m + 1), g.coeff k * ((deg m * (deg m - 1) : ℕ) : ℝ) / ((deg m).choose k : ℕ) * T k
  have cW : ∀ j r k, (W j r).coeff k = el m j r k := fun j r => by
    --> j r : ℕ  ⊢ ∀ (k : ℕ), (W j r).coeff k = el m j r k
    induction r with
    --> ⊢ ∀ (k : ℕ), (W j 0).coeff k = el m j 0 k
    | zero => intro k; rw [el]; /-> k : ℕ  ⊢ (W j 0).coeff k = if 0 = 0 then if k = 0 then 1 else 0 else (1 - theta m * knot m (j + (0 - 1))) * el m j (0 - 1) k + if k = 0 then 0 else knot m (j + (0 - 1)) * el m j (0 - 1) (k - 1) -/ simp [W, coeff_one]
    | succ r ih =>
      --> ih : ∀ (k : ℕ), (W j r).coeff k = el m j r k  ⊢ ∀ (k : ℕ), (W j (r + 1)).coeff k = el m j (r + 1) k
      intro k
      --> k : ℕ
      rw [el, show W j (r + 1) = l (knot m (j + r)) * W j r from prod_range_succ_comm _ _]
      --> ⊢ (l (knot m (j + r)) * W j r).coeff k = if r + 1 = 0 then if k = 0 then 1 else 0 else (1 - theta m * knot m (j + (r + 1 - 1))) * el m j (r + 1 - 1) k + if k = 0 then 0 else knot m (j + (r + 1 - 1)) * el m j (r + 1 - 1) (k - 1)
      simp only [l, add_mul, mul_assoc, coeff_add, coeff_C_mul]
      --> ⊢ (1 - theta m * knot m (j + r)) * (W j r).coeff k + knot m (j + r) * (Polynomial.X * W j r).coeff k = …
      cases k <;> simp [ih]
  have base : ∀ j < rows m, 0 ≤ Λ (W j (deg m)) := fun j hj => by
    --> j : ℕ;  hj : j < rows m  ⊢ 0 ≤ Λ (W j (deg m))
    obtain ⟨a, b⟩ := band j hj
    --> a : lo m j + span m j ≤ deg m + 1
    --> b : ∀ k < deg m + 1, lo m j ≤ k ∧ k < lo m j + span m j ∨ blossom m j k = 0
    refine (h j hj).trans_eq ?_
    --> ⊢ bd m j T = Λ (W j (deg m))
    simp only [Λ, cW, ← blossom.eq_1]
    --> ⊢ bd m j T = ∑ x ∈ range (deg m + 1), blossom m j x * T x
    rw [← sum_subset (s₁ := Ico (lo m j) (lo m j + span m j)) (fun k hk => by simp at hk ⊢; /-> k : ℕ;  hk : lo m j ≤ k ∧ k < lo m j + span m j  ⊢ k ≤ deg m -/ omega)
      fun k u v => by rw [(b k (mem_range.1 u)).resolve_left (by rwa [mem_Ico] at v), zero_mul], sum_Ico_eq_sum_range, Nat.add_sub_cancel_left]
    --> ⊢ bd m j T = ∑ k ∈ range (span m j), blossom m j (lo m j + k) * T (lo m j + k)
    exact sum_congr rfl fun t ht => by rw [M, if_pos (mem_range.1 ht)]
  have fin : 0 ≤ Λ (l x ^ deg m) := by
    rcases J with J | J
    --> J : rows m = 1
    · refine (base 0 (by omega)).trans_eq (congrArg Λ ((prod_congr rfl (g := fun _ => l x) fun i hi => congrArg l ?_).trans (by simp)))
      --> i : ℕ;  hi : i ∈ range (deg m)  ⊢ knot m (0 + i) = x
      have := mem_range.1 hi
      --> this : i < deg m
      exact le_antisymm ((mono _ _ (by omega) (by omega)).trans x0) (x1.trans (mono _ _ (by omega) (by omega)))
    --> J : deg m < rows m
    have ex : ∀ N, deg m ≤ N → x ≤ knot m N → ∃ u, deg m ≤ u ∧ u ≤ N ∧ knot m (u - 1) ≤ x ∧ x ≤ knot m u := fun N a => by
      --> N : ℕ;  a : deg m ≤ N  ⊢ x ≤ knot m N → ∃ u, deg m ≤ u ∧ u ≤ N ∧ knot m (u - 1) ≤ x ∧ x ≤ knot m u
      induction N, a using Nat.le_induction with
      --> ⊢ x ≤ knot m (deg m) → ∃ u, deg m ≤ u ∧ u ≤ deg m ∧ knot m (u - 1) ≤ x ∧ x ≤ knot m u
      | base => exact fun b => ⟨_, le_rfl, le_rfl, x0, b⟩
      | succ N a ih =>
        --> ih : x ≤ knot m N → ∃ u, deg m ≤ u ∧ u ≤ N ∧ knot m (u - 1) ≤ x ∧ x ≤ knot m u
        --> ⊢ x ≤ knot m (N + 1) → ∃ u, deg m ≤ u ∧ u ≤ N + 1 ∧ knot m (u - 1) ≤ x ∧ x ≤ knot m u
        intro b
        --> b : x ≤ knot m (N + 1)
        rcases le_total x (knot m N) with c | c
        --> c : x ≤ knot m N
        · obtain ⟨u, p, q, r⟩ := ih c; /-> u : ℕ;  p : deg m ≤ u;  q : u ≤ N;  r : knot m (u - 1) ≤ x ∧ x ≤ knot m u -/ exact ⟨u, p, by omega, r⟩
        --> c : knot m N ≤ x
        · exact ⟨N + 1, by omega, le_rfl, c, b⟩
    obtain ⟨u, u0, u1, xl, xr⟩ := ex _ (by omega) x1
    --> u : ℕ;  u0 : deg m ≤ u;  u1 : u ≤ rows m - 1;  xl : knot m (u - 1) ≤ x;  xr : x ≤ knot m u
    have ind : ∀ d r w, d + r = deg m → w ≤ u → u ≤ w + r → 0 ≤ Λ (l x ^ d * W w r) := fun d => by
      --> d : ℕ  ⊢ ∀ (r w : ℕ), d + r = deg m → w ≤ u → u ≤ w + r → 0 ≤ Λ (l x ^ d * W w r)
      induction d with
      --> ⊢ ∀ (r w : ℕ), 0 + r = deg m → w ≤ u → u ≤ w + r → 0 ≤ Λ (l x ^ 0 * W w r)
      | zero => intro r w a b _; rw [pow_zero, one_mul, show r = deg m by omega]; /-> r w : ℕ;  a : 0 + r = deg m;  b : w ≤ u;  a✝ : u ≤ w + r  ⊢ 0 ≤ Λ (W w (deg m)) -/ exact base w (by omega)
      | succ d ih =>
        --> ih : ∀ (r w : ℕ), d + r = deg m → w ≤ u → u ≤ w + r → 0 ≤ Λ (l x ^ d * W w r)
        --> ⊢ ∀ (r w : ℕ), d + 1 + r = deg m → w ≤ u → u ≤ w + r → 0 ≤ Λ (l x ^ (d + 1) * W w r)
        intro r w a b c
        --> r w : ℕ;  a : d + 1 + r = deg m;  b : w ≤ u;  c : u ≤ w + r
        obtain ⟨w, rfl⟩ : ∃ v, w = v + 1 := ⟨w - 1, by omega⟩
        --> ⊢ 0 ≤ Λ (l x ^ (d + 1) * W (w + 1) r)
        obtain ⟨p, q, p0, q0, pq, e⟩ := Icc_subset_segment (𝕜 := ℝ) (show x ∈ Set.Icc (knot m w) (knot m (w + 1 + r)) from
          ⟨(mono _ _ (by omega) (by omega)).trans xl, xr.trans (mono _ _ c (by omega))⟩)
        --> p q : ℝ;  p0 : 0 ≤ p;  q0 : 0 ≤ q;  pq : p + q = 1;  e : p • knot m w + q • knot m (w + 1 + r) = x
        have e1 : W w (r + 1) = W (w + 1) r * l (knot m w) := by simp only [W, prod_range_succ', add_zero, add_assoc, add_comm 1]
        have e2 : W (w + 1) (r + 1) = W (w + 1) r * l (knot m (w + 1 + r)) := prod_range_succ _ _
        have e3 : l x = C p * l (knot m w) + C q * l (knot m (w + 1 + r)) := by
          rw [← e, eq_sub_of_add_eq pq]; simp only [l, smul_eq_mul, C_add, C_sub, C_mul, C_1]; /-> ⊢ 1 - C (theta m) * ((1 - C q) * C (knot m w) + C q * C (knot m (w + 1 + r))) + ((1 - C q) * C (knot m w) + C q * C (knot m (w + 1 + r))) * Polynomial.X = (1 - C q) * (1 - C (theta m) * C (knot m w) + C (knot m w) * Polynomial.X) + C q * (1 - C (theta m) * C (knot m (w + 1 + r)) + C (knot m (w + 1 + r)) * Polynomial.X) -/ ring
        rw [show l x ^ (d + 1) * W (w + 1) r = C p * (l x ^ d * W w (r + 1)) + C q * (l x ^ d * W (w + 1) (r + 1)) by
          rw [e1, e2]; /-> ⊢ l x ^ (d + 1) * W (w + 1) r = C p * (l x ^ d * (W (w + 1) r * l (knot m w))) + C q * (l x ^ d * (W (w + 1) r * l (knot m (w + 1 + r)))) -/ linear_combination l x ^ d * W (w + 1) r * e3]
        --> ⊢ 0 ≤ Λ (C p * (l x ^ d * W w (r + 1)) + C q * (l x ^ d * W (w + 1) (r + 1)))
        refine (add_nonneg (mul_nonneg p0 (ih (r + 1) w (by omega) (by omega) (by omega))) (mul_nonneg q0 (ih (r + 1) (w + 1) (by omega) b (by omega)))).trans_eq ?_
        --> ⊢ p * Λ (l x ^ d * W w (r + 1)) + q * Λ (l x ^ d * W (w + 1) (r + 1)) = …
        simp only [Λ, coeff_add, coeff_C_mul, mul_sum, ← sum_add_distrib]
        --> ⊢ ∑ x_1 ∈ range (deg m + 1), (p * ((l x ^ d * W w (r + 1)).coeff x_1 * ↑(deg m * (deg m - 1)) / ↑((deg m).choose x_1) * T x_1) + q * ((l x ^ d * W (w + 1) (r + 1)).coeff x_1 * ↑(deg m * (deg m - 1)) / ↑((deg m).choose x_1) * T x_1)) = ∑ x_1 ∈ range (deg m + 1), (p * (l x ^ d * W w (r + 1)).coeff x_1 + q * (l x ^ d * W (w + 1) (r + 1)).coeff x_1) * ↑(deg m * (deg m - 1)) / ↑((deg m).choose x_1) * T x_1
        exact sum_congr rfl fun _ _ => by ring
    simpa only [W, prod_range_zero, mul_one] using ind (deg m) 0 u rfl le_rfl le_rfl
  refine nonneg_of_mul_nonneg_right (fin.trans_eq ?_) (show (0 : ℝ) < (deg m * (deg m - 1) : ℕ) from Nat.cast_pos.2 (Nat.mul_pos (by omega) (by omega)))
  --> ⊢ Λ (l x ^ deg m) = ↑(deg m * (deg m - 1)) * …
  rw [dot, mul_sum]
  --> ⊢ Λ (l x ^ deg m) = ∑ i ∈ range (deg m + 1), ↑(deg m * (deg m - 1)) * (x ^ i * (1 - theta m * x) ^ (deg m - i) * T i)
  refine sum_congr rfl fun k hk => ?_
  --> k : ℕ;  hk : k ∈ range (deg m + 1)
  --> ⊢ (l x ^ deg m).coeff k * ↑(deg m * (deg m - 1)) / ↑((deg m).choose k) * T k = ↑(deg m * (deg m - 1)) * (x ^ k * (1 - theta m * x) ^ (deg m - k) * T k)
  have c : (((deg m).choose k : ℕ) : ℝ) ≠ 0 := Nat.cast_ne_zero.2 (Nat.choose_pos (mem_range_succ_iff.1 hk)).ne'
  have : l x ^ deg m = ∑ k ∈ range (deg m + 1), C (x ^ k * (1 - theta m * x) ^ (deg m - k) * ((deg m).choose k : ℕ)) * Polynomial.X ^ k := by
    simp only [l]; rw [add_comm, add_pow]
    --> ⊢ ∑ m_1 ∈ range (deg m + 1), (C x * Polynomial.X) ^ m_1 * C (1 - theta m * x) ^ (deg m - m_1) * ↑((deg m).choose m_1) = …
    exact sum_congr rfl fun _ _ => by simp only [C_mul, C_pow, map_natCast]; /-> x✝ : x✝¹ ∈ range (deg m + 1)  ⊢ (C x * Polynomial.X) ^ x✝¹ * C (1 - theta m * x) ^ (deg m - x✝¹) * ↑((deg m).choose x✝¹) = C x ^ x✝¹ * C (1 - theta m * x) ^ (deg m - x✝¹) * ↑((deg m).choose x✝¹) * Polynomial.X ^ x✝¹ -/ ring
  simp only [this, finsetSum_coeff, coeff_C_mul_X_pow, sum_ite_eq, if_pos hk]; /-> ⊢ … * ↑((deg m).choose k) * ↑(deg m * (deg m - 1)) / ↑((deg m).choose k) * T k = ↑(deg m * (deg m - 1)) * (x ^ k * (1 - theta m * x) ^ (deg m - k) * T k) -/ field_simp

lemma Knots.pow {m : ℕ} (K : Knots m) {x : ℝ} (h : m ≠ 8) (x0 : (if m = 6 then 1 else 0) ≤ x) (x1 : x ≤ if m = 7 then 0 else 1) : Good m (deg m + 1) (x ^ ·) := by
  simpa [theta, h] using K.good x0 x1
end splines

section sound
open Numerics
def bern (x : ℝ) (k : ℕ) : ℝ := x ^ k * (1 - x) ^ (da + 2 - k)
def hm (i : ℕ) (T : ℕ → ℝ) : ℝ := ∑ t ∈ range (i + 1), hom i t * T t
lemma bern_hm (x : ℝ) (T : ℕ → ℝ) : dot na (bern x) (fun i => hm i T) = dot na (x ^ ·) T := by
  simp only [dot, hm, mul_sum, range_eq_Ico]
  --> ⊢ ∑ x_1 ∈ Ico 0 na, ∑ i ∈ Ico 0 (x_1 + 1), bern x x_1 * (hom x_1 i * T i) = ∑ x_1 ∈ Ico 0 na, x ^ x_1 * T x_1
  rw [← sum_Ico_Ico_comm]
  --> ⊢ ∑ i ∈ Ico 0 na, ∑ j ∈ Ico i na, bern x j * (hom j i * T i) = ∑ x_1 ∈ Ico 0 na, x ^ x_1 * T x_1
  refine sum_congr rfl fun k hk => ?_
  --> k : ℕ;  hk : k ∈ Ico 0 na  ⊢ ∑ j ∈ Ico k na, bern x j * (hom j k * T k) = x ^ k * T k
  have hk : k < da + 3 := (mem_Ico.1 hk).2
  have := add_pow x (1 - x) (da + 2 - k)
  --> this : (x + (1 - x)) ^ (da + 2 - k) = ∑ m ∈ range (da + 2 - k + 1), x ^ m * (1 - x) ^ (da + 2 - k - m) * ↑((da + 2 - k).choose m)
  rw [add_sub_cancel, one_pow] at this
  --> this : 1 = ∑ m ∈ range (da + 2 - k + 1), x ^ m * (1 - x) ^ (da + 2 - k - m) * ↑((da + 2 - k).choose m)
  rw [sum_Ico_eq_sum_range, ← mul_one (x ^ k * T k), this, mul_sum, show na - k = da + 2 - k + 1 by unfold na; /-> ⊢ da + 3 - k = da + 2 - k + 1 -/ omega]
  --> ⊢ ∑ k_1 ∈ range (da + 2 - k + 1), bern x (k + k_1) * (hom (k + k_1) k * T k) = ∑ i ∈ range (da + 2 - k + 1), x ^ k * T k * (x ^ i * (1 - x) ^ (da + 2 - k - i) * ↑((da + 2 - k).choose i))
  exact sum_congr rfl fun i _ => by simp only [bern, hom, Nat.add_sub_cancel_left, Nat.sub_add_eq]; /-> i : ℕ;  x✝ : i ∈ range (da + 2 - k + 1)  ⊢ x ^ (k + i) * (1 - x) ^ (da + 2 - k - i) * (↑((da + 2 - k).choose i) * T k) = … -/ ring

lemma bd_dot (m j n : ℕ) (w : ℕ → ℝ) (T : ℕ → ℕ → ℝ) : bd m j (fun i => dot n w (T i)) = dot n w fun k => bd m j fun i => T i k := by
  simp only [bd, dot, mul_sum]; rw [sum_comm]; /-> ⊢ ∑ y ∈ range n, ∑ x ∈ range (span m j), M m j x * (w y * T (lo m j + x) y) = ∑ x ∈ range n, ∑ i ∈ range (span m j), w x * (M m j i * T (lo m j + i) x) -/ simp only [mul_left_comm]
lemma dot_dot (m : ℕ) (v : ℕ → ℝ) (n : ℕ) (w : ℕ → ℝ) (T : ℕ → ℕ → ℝ) : dot m v (fun i => dot n w (T i)) = dot n w fun k => dot m v fun i => T i k := by
  simp only [dot, mul_sum]; rw [sum_comm]; /-> ⊢ ∑ y ∈ range n, ∑ x ∈ range m, v x * (w y * T x y) = ∑ x ∈ range n, ∑ i ∈ range m, w x * (v i * T i x) -/ simp only [mul_left_comm]
lemma dot_hm (n j : ℕ) (w : ℕ → ℝ) (T : ℕ → ℕ → ℝ) : dot n w (fun i => hm j (T i)) = hm j fun k => dot n w fun i => T i k := dot_dot ..
lemma bd_bd (m j n l : ℕ) (T : ℕ → ℕ → ℝ) : bd m j (fun i => bd n l (T i)) = bd n l fun k => bd m j fun i => T i k := dot_dot ..
lemma bd_add (m j : ℕ) (T U : ℕ → ℝ) : bd m j (fun i => T i + U i) = bd m j T + bd m j U := by simp only [bd, mul_add, sum_add_distrib]
lemma bd_zero (m j : ℕ) : bd m j (fun _ => 0) = 0 := by simp [bd]
lemma neg0 {x : ℝ} (h : negative x = 0) : 0 ≤ x := by
  unfold negative at h; split_ifs at h with k; /-> k : zero < x ∨ zero = x;  h : 0 = 0 -/ exact le_iff_lt_or_eq.2 k
lemma each {n : ℕ} {f : ℕ → ℕ} (h : ∑ i ∈ range n, f i = 0) {i : ℕ} (k : i < n) : f i = 0 := sum_eq_zero_iff.1 h i (mem_range.2 k)

def chk1 (T : ℕ → ℝ) : ℕ := if ∑ b ∈ range na, negative (T b) = 0 then 0 else ∑ j ∈ range (rows 8), negative (bd 8 j T)
def chk2 (T : ℕ → ℕ → ℝ) : ℕ := if ∑ b ∈ range na, ∑ e ∈ range na, negative (T b e) = 0 then 0 else ∑ j ∈ range (rows 8), chk1 fun b => bd 8 j (T b)
def chk3 (T : ℕ → ℕ → ℕ → ℝ) : ℕ := if ∑ a ∈ range na, ∑ b ∈ range na, ∑ e ∈ range na, negative (T a b e) = 0 then 0
  else ∑ j ∈ range (rows 8), chk2 fun b e => bd 8 j fun a => T a b e
def chk4 (T : ℕ → ℕ → ℕ → ℝ) : ℕ := chk3 fun a b e => hm a fun a => hm b fun b => ∑ t ∈ range (min (e + 1) (top - (a + b))), hom e t * T a b t

lemma chk4_sound (K : Knots 8) {x y z : ℝ} (hx : I01 x) (hy : I01 y) (hz : I01 z) {T : ℕ → ℕ → ℕ → ℝ} (h0 : ∀ a b e, ¬a + b + e < top → T a b e = 0) (h : chk4 T = 0) :
    0 ≤ dot na (x ^ ·) fun a => dot na (y ^ ·) fun b => dot na (z ^ ·) (T a b) := by
  have g : ∀ {x}, I01 x → Good 8 na (bern x) := fun h => by have := K.good h.1 h.2; simp only [theta, if_true, one_mul] at this; /-> h : I01 x✝;  this : Good 8 (deg 8 + 1) fun k => x✝ ^ k * (1 - x✝) ^ (deg 8 - k)  ⊢ Good 8 na (bern x✝) -/ exact this
  have p : ∀ {x}, I01 x → ∀ {T : ℕ → ℝ}, (∀ k < na, 0 ≤ T k) → 0 ≤ dot na (bern x) T := fun h _ a =>
    sum_nonneg fun k b => mul_nonneg (mul_nonneg (pow_nonneg h.1 _) (pow_nonneg (sub_nonneg.2 h.2) _)) (a k (mem_range.1 b))
  have c1 : ∀ {T}, chk1 T = 0 → 0 ≤ dot na (bern y) T := fun h => by
    --> T✝ : ℕ → ℝ;  h : chk1 T✝ = 0  ⊢ 0 ≤ dot na (bern y) T✝
    unfold chk1 at h; split_ifs at h with k
    --> k : ∑ b ∈ range na, negative (T✝ b) = 0;  h : 0 = 0
    · exact p hy fun _ a => neg0 (each k a)
    --> k : ¬∑ b ∈ range na, negative (T✝ b) = 0;  h : ∑ j ∈ range (rows 8), negative (bd 8 j T✝) = 0
    · exact g hy _ fun _ a => neg0 (each h a)
  have c2 : ∀ {T}, chk2 T = 0 → 0 ≤ dot na (bern y) fun b => dot na (bern z) (T b) := fun h => by
    --> T✝ : ℕ → ℕ → ℝ;  h : chk2 T✝ = 0  ⊢ 0 ≤ dot na (bern y) fun b => dot na (bern z) (T✝ b)
    unfold chk2 at h; split_ifs at h with k
    --> k : ∑ b ∈ range na, ∑ e ∈ range na, negative (T✝ b e) = 0;  h : 0 = 0
    · exact p hy fun _ a => p hz fun _ b => neg0 (each (each k a) b)
    --> k : ¬∑ b ∈ range na, ∑ e ∈ range na, negative (T✝ b e) = 0
    --> h : (∑ j ∈ range (rows 8), chk1 fun b => bd 8 j (T✝ b)) = 0
    · rw [dot_dot]; /-> ⊢ 0 ≤ dot na (bern z) fun k => dot na (bern y) fun i => T✝ i k -/ exact g hz _ fun _ a => by rw [bd_dot]; /-> x✝ : ℕ;  a : x✝ < rows 8  ⊢ 0 ≤ dot na (bern y) fun k => bd 8 x✝ fun i => T✝ k i -/ exact c1 (each h a)
  have c3 : ∀ {T}, chk3 T = 0 → 0 ≤ dot na (bern x) fun a => dot na (bern y) fun b => dot na (bern z) (T a b) := fun h => by
    --> h : chk3 T✝ = 0  ⊢ 0 ≤ dot na (bern x) fun a => dot na (bern y) fun b => dot na (bern z) (T✝ a b)
    unfold chk3 at h; split_ifs at h with k
    --> k : ∑ a ∈ range na, ∑ b ∈ range na, ∑ e ∈ range na, negative (T✝ a b e) = 0;  h : 0 = 0
    · exact p hx fun _ a => p hy fun _ b => p hz fun _ c => neg0 (each (each (each k a) b) c)
    --> k : ¬∑ a ∈ range na, ∑ b ∈ range na, ∑ e ∈ range na, negative (T✝ a b e) = 0
    --> h : (∑ j ∈ range (rows 8), chk2 fun b e => bd 8 j fun a => T✝ a b e) = 0
    · exact g hx _ fun _ a => by simp only [bd_dot]; /-> x✝ : ℕ;  a : x✝ < rows 8  ⊢ 0 ≤ dot na (bern y) fun k => dot na (bern z) fun k_1 => bd 8 x✝ fun i => T✝ i k k_1 -/ exact c2 (each h a)
  have e : ∀ a b e, ∑ t ∈ range (min (e + 1) (top - (a + b))), hom e t * T a b t = hm e (T a b) := fun a b e =>
    sum_subset (range_mono (min_le_left _ _)) fun t u v => by rw [h0 a b t (by rw [mem_range] at u v; omega), mul_zero]
  simpa only [e, dot_hm, bern_hm] using c3 h

def stage2 (S : ℕ → T6) (mp ms jp js a b e j : ℕ) : ℝ :=
  let T0 := fun l k => if a + b + e < top then bd mp jp fun i => S l i j k a b e else 0
  if a + b + e < top then
    if js + 3 < rows ms then bd ms js fun k => T0 0 k + T0 1 k
    else if js + 1 = rows ms ∧ j = 0 then ∑ l ∈ range 2, bd mp jp fun i => bd ms js fun k => S l i j k a b e
    else ∑ l ∈ range 2, bd ms js (T0 l)
  else 0
lemma fails_eq (w mp my ms jp : ℕ) : fails w mp my ms jp = ∑ js ∈ range (rows ms), ∑ jy ∈ range (rows my),
    chk4 fun a b e => if a + b + e < top then bd my jy (stage2 (src w) mp ms jp js a b e) else 0 := rfl

def Fit (T : T6) : Prop := ∀ i j k a b e, T i j k a b e ≠ 0 → (i < dp + 10 ∧ j < dy + 9 ∧ k < ds + 9 ∧ a < na ∧ b < na ∧ e < na) ∧ a + b + e < top
lemma Rep.fit {Y d T r} (h : Rep Y d T r) (k : d.p ≤ 10 ∧ d.y ≤ 9 ∧ d.s ≤ 9 ∧ d.a ≤ 3 ∧ d.b ≤ 3 ∧ d.e ≤ 3 ∧ d.t ≤ 5) : Fit T := fun _ _ _ _ _ _ z => by
  --> ⊢ (x✝⁵ < dp + 10 ∧ x✝⁴ < dy + 9 ∧ x✝³ < ds + 9 ∧ x✝² < na ∧ x✝¹ < na ∧ x✝ < na) ∧ x✝² + x✝¹ + x✝ < top
  have := h.bd _ _ _ _ _ _ z
  --> this : In d x✝⁵ x✝⁴ x✝³ x✝² x✝¹ x✝
  unfold In at this; unfold na top; /-> this : x✝⁵ < dp + d.p ∧ x✝⁴ < dy + d.y ∧ x✝³ < ds + d.s ∧ x✝² < da + d.a ∧ x✝¹ < da + d.b ∧ x✝ < da + d.e ∧ x✝⁵ + x✝⁴ + x✝³ < dr + d.r ∧ x✝² + x✝¹ + x✝ < Numerics.dt + d.t  ⊢ (x✝⁵ < dp + 10 ∧ x✝⁴ < dy + 9 ∧ x✝³ < ds + 9 ∧ x✝² < da + 3 ∧ x✝¹ < da + 3 ∧ x✝ < da + 3) ∧ x✝² + x✝¹ + x✝ < Numerics.dt + 5 -/ omega

lemma sound (K : Knots 8) {w mp my ms : ℕ} {p y s a b e : ℝ} {d : B8} {r : ℕ → ℝ} (gp : Good mp (dp + 10) (p ^ ·)) (gy : Good my (dy + 9) (y ^ ·))
    (gs : Good ms (ds + 9) (s ^ ·)) (ha : I01 a) (hb : I01 b) (he : I01 e) (h : ∀ jp < rows mp, fails w mp my ms jp = 0)
    (R : ∀ l, Rep ![p, y, s, a, b, e] d (src w l) (r l)) (F : ∀ l < 2, Fit (src w l)) : 0 ≤ r 0 + r 1 := by
  obtain ⟨f, hf, ev⟩ := ((R 0).add (R 1)).ex
  --> f : Poly;  hf : cfs f = fun i j k a b e => src w 0 i j k a b e + src w 1 i j k a b e
  --> ev : (MvPolynomial.eval ![p, y, s, a, b, e]) f = r 0 + r 1
  have fit : Fit (cfs f) := fun i j k a b e z => by_contra fun n => z (by
    --> ha : I01 a✝;  hb : I01 b✝;  he : I01 e✝;  R : ∀ (l : ℕ), Rep ![p, y, s, a✝, b✝, e✝] d (src w l) (r l)
    --> ev : (MvPolynomial.eval ![p, y, s, a✝, b✝, e✝]) f = r 0 + r 1;  i j k a b e : ℕ
    --> z : cfs f i j k a b e ≠ 0
    --> n : ¬((i < dp + 10 ∧ j < dy + 9 ∧ k < ds + 9 ∧ a < na ∧ b < na ∧ e < na) ∧ a + b + e < top)
    --> ⊢ cfs f i j k a b e = 0
    simp only [hf, not_imp_comm.1 (F 0 (by omega) _ _ _ _ _ _) n, not_imp_comm.1 (F 1 (by omega) _ _ _ _ _ _) n, add_zero])
  have z : ∀ {a b e}, ¬a + b + e < top → ∀ i j k, cfs f i j k a b e = 0 := fun n _ _ _ => by_contra fun z => n (fit _ _ _ _ _ _ z).2
  have ef : mk (dp + 10) (dy + 9) (ds + 9) na (cfs f) = f := MvPolynomial.ext _ _ fun m => by
    --> m : Fin 6 →₀ ℕ
    --> ⊢ MvPolynomial.coeff m (mk (dp + 10) (dy + 9) (ds + 9) na (cfs f)) = MvPolynomial.coeff m f
    rw [show m = mon (m 0) (m 1) (m 2) (m 3) (m 4) (m 5) from Finsupp.ext (by apply all6 <;> rfl)]
    --> ⊢ MvPolynomial.coeff (mon (m 0) (m 1) (m 2) (m 3) (m 4) (m 5)) … = MvPolynomial.coeff (mon (m 0) (m 1) (m 2) (m 3) (m 4) (m 5)) f
    exact congrArg (fun T : T6 => T (m 0) (m 1) (m 2) (m 3) (m 4) (m 5)) (cfs_mk fun _ _ _ _ _ _ z => (fit _ _ _ _ _ _ z).1)
  have : r 0 + r 1 = dot (dp + 10) (p ^ ·) fun i => dot (dy + 9) (y ^ ·) fun j => dot (ds + 9) (s ^ ·) fun k =>
      dot na (a ^ ·) fun u => dot na (b ^ ·) fun v => dot na (e ^ ·) (cfs f i j k u v) := by
    conv_lhs => rw [← ev, ← ef]
    --> ⊢ (MvPolynomial.eval ![p, y, s, a, b, e]) (mk (dp + 10) (dy + 9) (ds + 9) na (cfs f)) = …
    simp only [mk, map_sum, dot, mul_sum]
    iterate 6 refine sum_congr rfl fun _ _ => ?_
    --> x✝¹⁰ : x✝¹¹ ∈ range (dp + 10);  x✝⁸ : x✝⁹ ∈ range (dy + 9);  x✝⁶ : x✝⁷ ∈ range (ds + 9)
    --> x✝⁴ : x✝⁵ ∈ range na;  x✝² : x✝³ ∈ range na;  x✝ : x✝¹ ∈ range na
    --> ⊢ … ((MvPolynomial.monomial (mon x✝¹¹ x✝⁹ x✝⁷ x✝⁵ x✝³ x✝¹)) (cfs f x✝¹¹ x✝⁹ x✝⁷ x✝⁵ x✝³ x✝¹)) = p ^ x✝¹¹ * (y ^ x✝⁹ * (s ^ x✝⁷ * (a ^ x✝⁵ * (b ^ x✝³ * (e ^ x✝¹ * cfs f x✝¹¹ x✝⁹ x✝⁷ x✝⁵ x✝³ x✝¹)))))
    simp [MvPolynomial.eval_monomial, Fin.prod_univ_six, mon_apply]; /-> ⊢ cfs f x✝¹¹ x✝⁹ x✝⁷ x✝⁵ x✝³ x✝¹ * (p ^ x✝¹¹ * y ^ x✝⁹ * s ^ x✝⁷ * a ^ x✝⁵ * b ^ x✝³ * e ^ x✝¹) = … -/ ring
  rw [this]
  --> ⊢ 0 ≤ dot (dp + 10) (fun x => p ^ x) fun i => dot (dy + 9) (fun x => y ^ x) fun j => dot (ds + 9) (fun x => s ^ x) fun k => dot na (fun x => a ^ x) fun u => dot na (fun x => b ^ x) fun v => dot na (fun x => e ^ x) (cfs f i j k u v)
  refine gp _ fun jp hp => ?_
  --> jp : ℕ;  hp : jp < rows mp  ⊢ 0 ≤ bd mp jp …
  simp only [bd_dot]; rw [dot_dot]
  --> ⊢ 0 ≤ dot (ds + 9) (fun x => s ^ x) fun k => dot (dy + 9) (fun x => y ^ x) fun i => dot na (fun x => a ^ x) fun k_1 => dot na (fun x => b ^ x) fun k_2 => dot na (fun x => e ^ x) fun k_3 => bd mp jp fun i_1 => cfs f i_1 i k k_1 k_2 k_3
  refine gs _ fun js hs => ?_
  --> js : ℕ;  hs : js < rows ms  ⊢ 0 ≤ bd ms js …
  simp only [bd_dot]
  --> ⊢ 0 ≤ dot (dy + 9) (fun x => y ^ x) fun k => dot na (fun x => a ^ x) fun k_1 => dot na (fun x => b ^ x) fun k_2 => dot na (fun x => e ^ x) fun k_3 => bd ms js fun i => bd mp jp fun i_1 => cfs f i_1 k i k_1 k_2 k_3
  refine gy _ fun jy hy => ?_
  --> jy : ℕ;  hy : jy < rows my  ⊢ 0 ≤ bd my jy …
  simp only [bd_dot]
  --> ⊢ 0 ≤ dot na (fun x => a ^ x) fun k => dot na (fun x => b ^ x) fun k_1 => dot na (fun x => e ^ x) fun k_2 => bd my jy fun i => bd ms js fun i_1 => bd mp jp fun i_2 => cfs f i_2 i i_1 k k_1 k_2
  refine chk4_sound K ha hb he (fun a b e n => by simp only [z n, bd_zero]) (Eq.trans (congrArg chk4 ?_) (each (each ((fails_eq ..).symm.trans (h jp hp)) hs) hy))
  --> ⊢ (fun k k_1 k_2 => …) = fun a b e => if a + b + e < top then bd my jy (stage2 (src w) mp ms jp js a b e) else 0
  funext a b e
  --> ha : I01 a✝;  hb : I01 b✝;  he : I01 e✝;  R : ∀ (l : ℕ), Rep ![p, y, s, a✝, b✝, e✝] d (src w l) (r l)
  --> ev : (MvPolynomial.eval ![p, y, s, a✝, b✝, e✝]) f = r 0 + r 1
  --> this : r 0 + r 1 = dot (dp + 10) (fun x => p ^ x) fun i => dot (dy + 9) (fun x => y ^ x) fun j => dot (ds + 9) (fun x => s ^ x) fun k => dot na (fun x => a✝ ^ x) fun u => dot na (fun x => b✝ ^ x) fun v => dot na (fun x => e✝ ^ x) (cfs f i j k u v)
  --> a b e : ℕ  ⊢ (bd my jy fun i => bd ms js fun i_1 => bd mp jp fun i_2 => cfs f i_2 i i_1 a b e) = …
  split_ifs with n
  swap; /-> n : ¬a + b + e < top  ⊢ (bd my jy fun i => bd ms js fun i_1 => bd mp jp fun i_2 => cfs f i_2 i i_1 a b e) = 0 -/ · simp only [z n, bd_zero]
  --> n : a + b + e < top
  --> ⊢ (bd my jy fun i => bd ms js fun i_1 => bd mp jp fun i_2 => cfs f i_2 i i_1 a b e) = bd my jy (stage2 (src w) mp ms jp js a b e)
  refine congrArg _ (funext fun j => ?_)
  --> j : ℕ
  --> ⊢ (bd ms js fun i => bd mp jp fun i_1 => cfs f i_1 j i a b e) = stage2 (src w) mp ms jp js a b e j
  simp only [stage2, if_pos n, hf, bd_add, sum_range_succ, sum_range_zero, zero_add, bd_bd mp jp ms js, ite_self]
end sound
end He
end

/-! # The tables are the coefficients of the residual and the fluxes, so the facts give the bounds -/
noncomputable section
namespace He

def par : Par := ⟨Numerics.cc, Numerics.zc, Numerics.ec, Numerics.ga, Numerics.ka, Numerics.nu, Numerics.mu⟩

lemma rep_P (S : Slots) {l : ℕ} {f : Poly} (h : Coefs ⟨2, 2, 2, 2, 2, 2, 2, 2⟩ (Numerics.P l) f) (p y s a b e : ℝ) :
    Rep ![p, y, s, a, b, e] ⟨2, 2, 2, 2, 2, 2, 2, 2⟩ (Numerics.P l) ((pt f p y s a b e).P) :=
  h.rep _
lemma rep_P0 (S : Slots) {l : ℕ} {f : Poly} (h : Coefs ⟨2, 2, 2, 2, 2, 2, 2, 2⟩ (Numerics.P l) f) (p y s a b e : ℝ) :
    Rep ![p, y, s, a, b, e] ⟨1, 2, 2, 2, 2, 2, 1, 2⟩ (Numerics.P0 l) ((pt f p y s a b e).P1 0) :=
  ((h.der 0).rep _).skip (fun i j k a b e => Numerics.coded l (i + 1) (j) (k) (a) (b) (e)) fun _ _ _ _ _ _ z => mul_eq_zero_of_left (coded_zero z) _
lemma rep_P1 (S : Slots) {l : ℕ} {f : Poly} (h : Coefs ⟨2, 2, 2, 2, 2, 2, 2, 2⟩ (Numerics.P l) f) (p y s a b e : ℝ) :
    Rep ![p, y, s, a, b, e] ⟨2, 1, 2, 2, 2, 2, 1, 2⟩ (Numerics.P1 l) ((pt f p y s a b e).P1 1) := …  -- left out, as it's much like another proof
lemma rep_P2 (S : Slots) {l : ℕ} {f : Poly} (h : Coefs ⟨2, 2, 2, 2, 2, 2, 2, 2⟩ (Numerics.P l) f) (p y s a b e : ℝ) :
    Rep ![p, y, s, a, b, e] ⟨2, 2, 1, 2, 2, 2, 1, 2⟩ (Numerics.P2 l) ((pt f p y s a b e).P1 2) := …  -- left out, as it's much like another proof
lemma rep_P3 (S : Slots) {l : ℕ} {f : Poly} (h : Coefs ⟨2, 2, 2, 2, 2, 2, 2, 2⟩ (Numerics.P l) f) (p y s a b e : ℝ) :
    Rep ![p, y, s, a, b, e] ⟨2, 2, 2, 1, 2, 2, 2, 1⟩ (Numerics.P3 l) ((pt f p y s a b e).P1 3) := …  -- left out, as it's much like another proof
lemma rep_P4 (S : Slots) {l : ℕ} {f : Poly} (h : Coefs ⟨2, 2, 2, 2, 2, 2, 2, 2⟩ (Numerics.P l) f) (p y s a b e : ℝ) :
    Rep ![p, y, s, a, b, e] ⟨2, 2, 2, 2, 1, 2, 2, 1⟩ (Numerics.P4 l) ((pt f p y s a b e).P1 4) := …  -- left out, as it's much like another proof
lemma rep_P5 (S : Slots) {l : ℕ} {f : Poly} (h : Coefs ⟨2, 2, 2, 2, 2, 2, 2, 2⟩ (Numerics.P l) f) (p y s a b e : ℝ) :
    Rep ![p, y, s, a, b, e] ⟨2, 2, 2, 2, 2, 1, 2, 1⟩ (Numerics.P5 l) ((pt f p y s a b e).P1 5) :=
  ((h.der 5).rep _).skip (fun i j k a b e => Numerics.coded l (i) (j) (k) (a) (b) (e + 1)) fun _ _ _ _ _ _ z => mul_eq_zero_of_left (coded_zero z) _
lemma rep_P00 (S : Slots) {l : ℕ} {f : Poly} (h : Coefs ⟨2, 2, 2, 2, 2, 2, 2, 2⟩ (Numerics.P l) f) (p y s a b e : ℝ) :
    Rep ![p, y, s, a, b, e] ⟨0, 2, 2, 2, 2, 2, 0, 2⟩ (Numerics.P00 l) ((pt f p y s a b e).P2 0 0) :=
  (((h.der 0).der 0).rep _).skip (fun i j k a b e => Numerics.coded l (i + 1 + 1) (j) (k) (a) (b) (e)) fun _ _ _ _ _ _ z => mul_eq_zero_of_left (mul_eq_zero_of_left (coded_zero z) _) _

-- Left out here: 20 repetitive declarations (rep_P01, rep_P02, rep_P03, …, rep_P55).
def LX0P : List Term := [⟨Numerics.c59, 1, 0, 2, 0, 0, 0⟩, ⟨Numerics.c61, 1, 0, 3, 0, 0, 0⟩, ⟨Numerics.c59, 1, 1, 1, 0, 0, 0⟩, ⟨Numerics.c60, 1, 1, 2, 0, 0, 0⟩, ⟨Numerics.c59, 1, 1, 3, 0, 0, 0⟩, ⟨Numerics.c58, 2, 0, 2, 0, 0, 0⟩, ⟨Numerics.c57, 2, 0, 3, 0, 0, 0⟩, ⟨Numerics.c56, 2, 0, 4, 0, 0, 0⟩, ⟨Numerics.c55, 2, 0, 5, 0, 0, 0⟩, ⟨Numerics.c54, 2, 1, 1, 0, 0, 0⟩, ⟨Numerics.c53, 2, 1, 2, 0, 0, 0⟩, ⟨Numerics.c52, 2, 1, 3, 0, 0, 0⟩, ⟨Numerics.c51, 2, 1, 4, 0, 0, 0⟩, ⟨Numerics.c50, 2, 1, 5, 0, 0, 0⟩, ⟨Numerics.c49, 2, 2, 1, 0, 0, 0⟩, ⟨Numerics.c48, 2, 2, 2, 0, 0, 0⟩, ⟨Numerics.c47, 2, 2, 3, 0, 0, 0⟩, ⟨Numerics.c46, 2, 2, 4, 0, 0, 0⟩, ⟨Numerics.c45, 2, 2, 5, 0, 0, 0⟩, ⟨Numerics.c44, 2, 3, 2, 0, 0, 0⟩, ⟨Numerics.c43, 2, 3, 3, 0, 0, 0⟩, ⟨Numerics.c42, 2, 3, 4, 0, 0, 0⟩, ⟨Numerics.c41, 2, 3, 5, 0, 0, 0⟩, ⟨Numerics.c18, 2, 4, 3, 0, 0, 0⟩, ⟨Numerics.c40, 2, 4, 4, 0, 0, 0⟩, ⟨Numerics.c39, 2, 4, 5, 0, 0, 0⟩, ⟨Numerics.c1, 2, 5, 4, 0, 0, 0⟩, ⟨Numerics.c0, 2, 5, 5, 0, 0, 0⟩, ⟨Numerics.c38, 3, 0, 3, 0, 0, 0⟩, ⟨Numerics.c38, 3, 1, 2, 0, 0, 0⟩, ⟨Numerics.c37, 3, 1, 3, 0, 0, 0⟩, ⟨Numerics.c36, 3, 2, 2, 0, 0, 0⟩, ⟨Numerics.c35, 3, 2, 3, 0, 0, 0⟩, ⟨Numerics.c31, 4, 0, 2, 0, 0, 0⟩, ⟨Numerics.c34, 4, 0, 3, 0, 0, 0⟩, ⟨Numerics.c33, 4, 0, 4, 0, 0, 0⟩, ⟨Numerics.c32, 4, 0, 5, 0, 0, 0⟩, ⟨Numerics.c31, 4, 1, 1, 0, 0, 0⟩, ⟨Numerics.c30, 4, 1, 2, 0, 0, 0⟩, ⟨Numerics.c29, 4, 1, 3, 0, 0, 0⟩, ⟨Numerics.c28, 4, 1, 4, 0, 0, 0⟩, ⟨Numerics.c27, 4, 1, 5, 0, 0, 0⟩, ⟨Numerics.c26, 4, 2, 1, 0, 0, 0⟩, ⟨Numerics.c25, 4, 2, 2, 0, 0, 0⟩, ⟨Numerics.c24, 4, 2, 3, 0, 0, 0⟩, ⟨Numerics.c23, 4, 2, 4, 0, 0, 0⟩, ⟨Numerics.c22, 4, 2, 5, 0, 0, 0⟩, ⟨Numerics.c14, 4, 3, 2, 0, 0, 0⟩, ⟨Numerics.c21, 4, 3, 3, 0, 0, 0⟩, ⟨Numerics.c20, 4, 3, 4, 0, 0, 0⟩, ⟨Numerics.c19, 4, 3, 5, 0, 0, 0⟩, ⟨Numerics.c18, 4, 4, 3, 0, 0, 0⟩, ⟨Numerics.c17, 4, 4, 4, 0, 0, 0⟩, ⟨Numerics.c16, 4, 4, 5, 0, 0, 0⟩, ⟨Numerics.c14, 4, 5, 4, 0, 0, 0⟩, ⟨Numerics.c15, 4, 5, 5, 0, 0, 0⟩, ⟨Numerics.c13, 6, 0, 3, 0, 0, 0⟩, ⟨Numerics.c3, 6, 0, 4, 0, 0, 0⟩, ⟨Numerics.c14, 6, 0, 5, 0, 0, 0⟩, ⟨Numerics.c13, 6, 1, 2, 0, 0, 0⟩, ⟨Numerics.c12, 6, 1, 3, 0, 0, 0⟩, ⟨Numerics.c11, 6, 1, 4, 0, 0, 0⟩, ⟨Numerics.c10, 6, 1, 5, 0, 0, 0⟩, ⟨Numerics.c3, 6, 2, 2, 0, 0, 0⟩, ⟨Numerics.c9, 6, 2, 3, 0, 0, 0⟩, ⟨Numerics.c8, 6, 2, 4, 0, 0, 0⟩, ⟨Numerics.c7, 6, 2, 5, 0, 0, 0⟩, ⟨Numerics.c1, 6, 3, 2, 0, 0, 0⟩, ⟨Numerics.c6, 6, 3, 3, 0, 0, 0⟩, ⟨Numerics.c5, 6, 3, 4, 0, 0, 0⟩, ⟨Numerics.c4, 6, 3, 5, 0, 0, 0⟩, ⟨Numerics.c3, 6, 4, 4, 0, 0, 0⟩, ⟨Numerics.c2, 6, 4, 5, 0, 0, 0⟩, ⟨Numerics.c1, 6, 5, 4, 0, 0, 0⟩, ⟨Numerics.c0, 6, 5, 5, 0, 0, 0⟩]
lemma val_X0P (p y s a b e : ℝ) : tval p y s a b e LX0P = (pt 0 p y s a b e).p*(pt 0 p y s a b e).s*(2*Numerics.ec*(pt 0 p y s a b e).p*(pt 0 p y s a b e).s*(pt 0 p y s a b e).w + 3*Numerics.ga^2*(pt 0 p y s a b e).p*(pt 0 p y s a b e).s*(pt 0 p y s a b e).w + 2*Numerics.ga*Numerics.ka*(pt 0 p y s a b e).p^3*(pt 0 p y s a b e).s^2*(pt 0 p y s a b e).v^2*(pt 0 p y s a b e).w - 2*Numerics.ga*Numerics.ka*(pt 0 p y s a b e).p^3*(pt 0 p y s a b e).s^2*(pt 0 p y s a b e).v*(pt 0 p y s a b e).w + 2*Numerics.ga*Numerics.ka*(pt 0 p y s a b e).p^3*(pt 0 p y s a b e).s*(pt 0 p y s a b e).v*(pt 0 p y s a  … (6983 more characters)
  simp only [LX0P, tval, pt, Numerics.c0, Numerics.c1, Numerics.c10, Numerics.c11, Numerics.c12, Numerics.c13, Numerics.c14, Numerics.c15, Numerics.c16, Numerics.c17, Numerics.c18, Numerics.c19, Numerics.c2, Numerics.c20, Numerics.c21, Numerics.c22, Numerics.c23, Numerics.c24, Numerics.c25, Numerics.c26, Numerics.c27, Numerics.c28, Numerics.c29, Numerics.c3, Numerics.c30, Numerics.c31, Numerics.c32, Numerics.c33, Numerics.c34, Numerics.c35, Numerics.c36, Numerics.c37, Numerics.c38, Numerics.c39, Numerics.c4, Numerics.c40, Numerics.c41, Numerics.c42, Numerics.c43, Numerics.c44, Numerics.c45, Numerics.c46, Numerics.c47, Numerics.c48, Numerics.c49, Numerics.c5, Numerics.c50, Numerics.c51, Numerics.c52, Numerics.c53, Numerics.c54, Numerics.c55, Numerics.c56, Numerics.c57, Numerics.c58, Numerics.c59, Numerics.c6, Numerics.c60, Numerics.c61, Numerics.c7, Numerics.c8, Numerics.c9]; ring
lemma rep_X0P (S : Slots) {l : ℕ} {f : Poly} (h : Coefs ⟨2, 2, 2, 2, 2, 2, 2, 2⟩ (Numerics.P l) f) (p y s a b e : ℝ) :
    Rep ![p, y, s, a, b, e] ⟨8, 7, 7, 2, 2, 2, 18, 2⟩ (Numerics.X0P l) (tval p y s a b e LX0P * (pt f p y s a b e).P) :=
  (rep_P S h p y s a b e).sten ⟨8, 7, 7, 2, 2, 2, 18, 2⟩ LX0P rfl
def LX0P0 : List Term := [⟨Numerics.c82, 1, 0, 1, 0, 0, 0⟩, ⟨Numerics.c83, 1, 0, 2, 0, 0, 0⟩, ⟨Numerics.c82, 1, 0, 3, 0, 0, 0⟩, ⟨Numerics.c82, 1, 1, 0, 0, 0, 0⟩, ⟨Numerics.c81, 1, 1, 1, 0, 0, 0⟩, ⟨Numerics.c80, 1, 1, 2, 0, 0, 0⟩, ⟨Numerics.c79, 1, 1, 3, 0, 0, 0⟩, ⟨Numerics.c76, 2, 0, 2, 0, 0, 0⟩, ⟨Numerics.c78, 2, 0, 3, 0, 0, 0⟩, ⟨Numerics.c76, 2, 1, 1, 0, 0, 0⟩, ⟨Numerics.c77, 2, 1, 2, 0, 0, 0⟩, ⟨Numerics.c76, 2, 1, 3, 0, 0, 0⟩, ⟨Numerics.c72, 3, 0, 1, 0, 0, 0⟩, ⟨Numerics.c75, 3, 0, 2, 0, 0, 0⟩, ⟨Numerics.c74, 3, 0, 3, 0, 0, 0⟩, ⟨Numerics.c73, 3, 0, 4, 0, 0, 0⟩, ⟨Numerics.c72, 3, 1, 0, 0, 0, 0⟩, ⟨Numerics.c71, 3, 1, 1, 0, 0, 0⟩, ⟨Numerics.c70, 3, 1, 2, 0, 0, 0⟩, ⟨Numerics.c69, 3, 1, 3, 0, 0, 0⟩, ⟨Numerics.c68, 3, 1, 4, 0, 0, 0⟩, ⟨Numerics.c64, 3, 2, 1, 0, 0, 0⟩, ⟨Numerics.c63, 3, 2, 2, 0, 0, 0⟩, ⟨Numerics.c62, 3, 2, 3, 0, 0, 0⟩, ⟨Numerics.c26, 3, 2, 4, 0, 0, 0⟩, ⟨Numerics.c67, 5, 0, 2, 0, 0, 0⟩, ⟨Numerics.c62, 5, 0, 3, 0, 0, 0⟩, ⟨Numerics.c26, 5, 0, 4, 0, 0, 0⟩, ⟨Numerics.c67, 5, 1, 1, 0, 0, 0⟩, ⟨Numerics.c66, 5, 1, 2, 0, 0, 0⟩, ⟨Numerics.c65, 5, 1, 3, 0, 0, 0⟩, ⟨Numerics.c31, 5, 1, 4, 0, 0, 0⟩, ⟨Numerics.c64, 5, 2, 1, 0, 0, 0⟩, ⟨Numerics.c63, 5, 2, 2, 0, 0, 0⟩, ⟨Numerics.c62, 5, 2, 3, 0, 0, 0⟩, ⟨Numerics.c26, 5, 2, 4, 0, 0, 0⟩]
lemma val_X0P0 (p y s a b e : ℝ) : tval p y s a b e LX0P0 = -(pt 0 p y s a b e).p*(pt 0 p y s a b e).u*(pt 0 p y s a b e).w*(-2*Numerics.ga*(pt 0 p y s a b e).p^2*(pt 0 p y s a b e).s + 2*Numerics.ga*(pt 0 p y s a b e).p*(pt 0 p y s a b e).s + 2*Numerics.ka*(pt 0 p y s a b e).p^4*(pt 0 p y s a b e).s^2*(pt 0 p y s a b e).v - 2*Numerics.ka*(pt 0 p y s a b e).p^4*(pt 0 p y s a b e).s*(pt 0 p y s a b e).v - 2*Numerics.ka*(pt 0 p y s a b e).p^4*(pt 0 p y s a b e).s + 2*Numerics.ka*(pt 0 p y s a b e).p^2*(pt 0 p y s a b e).s^2*(pt 0 p y s a b e).v - 2*Numerics.ka*(pt 0 p y s a b e).p^2*(pt 0 p y s a b e).s*(pt 0 p y s a b e).v - 10*Numerics.ka*(pt 0 p y s a b e).p^2*(pt 0 p y s a b e).s + 12*Numerics.ka*(pt 0 p y s a b e).p*(pt 0 p y s a b e).s - 2*Numerics.mu*(pt 0 p y s a b e).p^2*(pt 0 p y s a b e).s*(pt 0 p y s a b e).u - (pt 0 p y s a b e).p^2*(pt 0 p y s a b e).s*(pt 0 p y s a b e).u - (pt 0 p y s a b e).p^2*(pt 0 p y s a b e).u^2 + 3*(pt 0 p y s a b e).p^2*(pt 0 p y s a b e).u - 4*(pt 0 p y s a b e).u) := by
  simp only [LX0P0, tval, pt, Numerics.c26, Numerics.c31, Numerics.c62, Numerics.c63, Numerics.c64, Numerics.c65, Numerics.c66, Numerics.c67, Numerics.c68, Numerics.c69, Numerics.c70, Numerics.c71, Numerics.c72, Numerics.c73, Numerics.c74, Numerics.c75, Numerics.c76, Numerics.c77, Numerics.c78, Numerics.c79, Numerics.c80, Numerics.c81, Numerics.c82, Numerics.c83]; ring
lemma rep_X0P0 (S : Slots) {l : ℕ} {f : Poly} (h : Coefs ⟨2, 2, 2, 2, 2, 2, 2, 2⟩ (Numerics.P l) f) (p y s a b e : ℝ) :
    Rep ![p, y, s, a, b, e] ⟨8, 7, 7, 2, 2, 2, 18, 2⟩ (Numerics.X0P0 l) (tval p y s a b e LX0P0 * (pt f p y s a b e).P1 0) :=
  (rep_P0 S h p y s a b e).sten ⟨8, 7, 7, 2, 2, 2, 18, 2⟩ LX0P0 rfl
def LX0P00 : List Term := [⟨Numerics.c87, 2, 0, 1, 0, 0, 0⟩, ⟨Numerics.c72, 2, 0, 2, 0, 0, 0⟩, ⟨Numerics.c87, 2, 0, 3, 0, 0, 0⟩, ⟨Numerics.c87, 2, 1, 0, 0, 0, 0⟩, ⟨Numerics.c86, 2, 1, 1, 0, 0, 0⟩, ⟨Numerics.c85, 2, 1, 2, 0, 0, 0⟩, ⟨Numerics.c84, 2, 1, 3, 0, 0, 0⟩, ⟨Numerics.c87, 4, 0, 1, 0, 0, 0⟩, ⟨Numerics.c72, 4, 0, 2, 0, 0, 0⟩, ⟨Numerics.c87, 4, 0, 3, 0, 0, 0⟩, ⟨Numerics.c87, 4, 1, 0, 0, 0, 0⟩, ⟨Numerics.c86, 4, 1, 1, 0, 0, 0⟩, ⟨Numerics.c85, 4, 1, 2, 0, 0, 0⟩, ⟨Numerics.c84, 4, 1, 3, 0, 0, 0⟩]
lemma val_X0P00 (p y s a b e : ℝ) : tval p y s a b e LX0P00 = (pt 0 p y s a b e).p^2*(pt 0 p y s a b e).u^2*(pt 0 p y s a b e).w*((pt 0 p y s a b e).p^2 + 1) := by
  simp only [LX0P00, tval, pt, Numerics.c72, Numerics.c84, Numerics.c85, Numerics.c86, Numerics.c87]; ring
lemma rep_X0P00 (S : Slots) {l : ℕ} {f : Poly} (h : Coefs ⟨2, 2, 2, 2, 2, 2, 2, 2⟩ (Numerics.P l) f) (p y s a b e : ℝ) :
    Rep ![p, y, s, a, b, e] ⟨8, 7, 7, 2, 2, 2, 18, 2⟩ (Numerics.X0P00 l) (tval p y s a b e LX0P00 * (pt f p y s a b e).P2 0 0) :=
  (rep_P00 S h p y s a b e).sten ⟨8, 7, 7, 2, 2, 2, 18, 2⟩ LX0P00 rfl
def LX0P01 : List Term := [⟨Numerics.c88, 3, 0, 2, 0, 0, 0⟩, ⟨Numerics.c79, 3, 0, 3, 0, 0, 0⟩, ⟨Numerics.c88, 3, 0, 4, 0, 0, 0⟩, ⟨Numerics.c88, 3, 1, 1, 0, 0, 0⟩, ⟨Numerics.c83, 3, 1, 2, 0, 0, 0⟩, ⟨Numerics.c91, 3, 1, 3, 0, 0, 0⟩, ⟨Numerics.c79, 3, 1, 4, 0, 0, 0⟩, ⟨Numerics.c72, 3, 2, 1, 0, 0, 0⟩, ⟨Numerics.c90, 3, 2, 2, 0, 0, 0⟩, ⟨Numerics.c89, 3, 2, 3, 0, 0, 0⟩, ⟨Numerics.c88, 3, 2, 4, 0, 0, 0⟩]
lemma val_X0P01 (p y s a b e : ℝ) : tval p y s a b e LX0P01 = 2*(pt 0 p y s a b e).p^3*(pt 0 p y s a b e).s*(pt 0 p y s a b e).u^2*(pt 0 p y s a b e).v*(pt 0 p y s a b e).w := …  -- left out, as it's much like another proof
lemma rep_X0P01 (S : Slots) {l : ℕ} {f : Poly} (h : Coefs ⟨2, 2, 2, 2, 2, 2, 2, 2⟩ (Numerics.P l) f) (p y s a b e : ℝ) :
    Rep ![p, y, s, a, b, e] ⟨8, 7, 7, 2, 2, 2, 18, 2⟩ (Numerics.X0P01 l) (tval p y s a b e LX0P01 * (pt f p y s a b e).P2 0 1) :=
  (rep_P01 S h p y s a b e).sten ⟨8, 7, 7, 2, 2, 2, 18, 2⟩ LX0P01 rfl
def LX0P02 : List Term := [⟨Numerics.c72, 3, 0, 2, 0, 0, 0⟩, ⟨Numerics.c90, 3, 0, 3, 0, 0, 0⟩, ⟨Numerics.c89, 3, 0, 4, 0, 0, 0⟩, ⟨Numerics.c88, 3, 0, 5, 0, 0, 0⟩, ⟨Numerics.c72, 3, 1, 1, 0, 0, 0⟩, ⟨Numerics.c92, 3, 1, 2, 0, 0, 0⟩, ⟨Numerics.c81, 3, 1, 3, 0, 0, 0⟩, ⟨Numerics.c92, 3, 1, 4, 0, 0, 0⟩, ⟨Numerics.c72, 3, 1, 5, 0, 0, 0⟩]
lemma val_X0P02 (p y s a b e : ℝ) : tval p y s a b e LX0P02 = -2*(pt 0 p y s a b e).p^3*(pt 0 p y s a b e).s*(pt 0 p y s a b e).u^3*(pt 0 p y s a b e).w := …  -- left out, as it's much like another proof
lemma rep_X0P02 (S : Slots) {l : ℕ} {f : Poly} (h : Coefs ⟨2, 2, 2, 2, 2, 2, 2, 2⟩ (Numerics.P l) f) (p y s a b e : ℝ) :
    Rep ![p, y, s, a, b, e] ⟨8, 7, 7, 2, 2, 2, 18, 2⟩ (Numerics.X0P02 l) (tval p y s a b e LX0P02 * (pt f p y s a b e).P2 0 2) :=
  (rep_P02 S h p y s a b e).sten ⟨8, 7, 7, 2, 2, 2, 18, 2⟩ LX0P02 rfl
def LX0P1 : List Term := [⟨Numerics.c119, 2, 0, 3, 0, 0, 0⟩, ⟨Numerics.c120, 2, 0, 4, 0, 0, 0⟩, ⟨Numerics.c119, 2, 0, 5, 0, 0, 0⟩, ⟨Numerics.c79, 2, 1, 1, 0, 0, 0⟩, ⟨Numerics.c118, 2, 1, 2, 0, 0, 0⟩, ⟨Numerics.c117, 2, 1, 3, 0, 0, 0⟩, ⟨Numerics.c116, 2, 1, 4, 0, 0, 0⟩, ⟨Numerics.c115, 2, 1, 5, 0, 0, 0⟩, ⟨Numerics.c82, 2, 2, 1, 0, 0, 0⟩, ⟨Numerics.c114, 2, 2, 2, 0, 0, 0⟩, ⟨Numerics.c113, 2, 2, 3, 0, 0, 0⟩, ⟨Numerics.c112, 2, 2, 4, 0, 0, 0⟩, ⟨Numerics.c111, 2, 2, 5, 0, 0, 0⟩, ⟨Numerics.c110, 2, 3, 2, 0, 0, 0⟩, ⟨Numerics.c109, 2, 3, 3, 0, 0, 0⟩, ⟨Numerics.c108, 2, 3, 4, 0, 0, 0⟩, ⟨Numerics.c107, 2, 3, 5, 0, 0, 0⟩, ⟨Numerics.c106, 2, 4, 2, 0, 0, 0⟩, ⟨Numerics.c105, 2, 4, 3, 0, 0, 0⟩, ⟨Numerics.c104, 2, 4, 4, 0, 0, 0⟩, ⟨Numerics.c103, 2, 4, 5, 0, 0, 0⟩, ⟨Numerics.c64, 2, 5, 3, 0, 0, 0⟩, ⟨Numerics.c67, 2, 5, 4, 0, 0, 0⟩, ⟨Numerics.c64, 2, 5, 5, 0, 0, 0⟩, ⟨Numerics.c67, 4, 0, 3, 0, 0, 0⟩, ⟨Numerics.c102, 4, 0, 4, 0, 0, 0⟩, ⟨Numerics.c67, 4, 0, 5, 0, 0, 0⟩, ⟨Numerics.c67, 4, 1, 2, 0, 0, 0⟩, ⟨Numerics.c94, 4, 1, 3, 0, 0, 0⟩, ⟨Numerics.c101, 4, 1, 4, 0, 0, 0⟩, ⟨Numerics.c100, 4, 1, 5, 0, 0, 0⟩, ⟨Numerics.c62, 4, 2, 2, 0, 0, 0⟩, ⟨Numerics.c98, 4, 2, 3, 0, 0, 0⟩, ⟨Numerics.c99, 4, 2, 4, 0, 0, 0⟩, ⟨Numerics.c98, 4, 2, 5, 0, 0, 0⟩, ⟨Numerics.c26, 4, 3, 2, 0, 0, 0⟩, ⟨Numerics.c94, 4, 3, 3, 0, 0, 0⟩, ⟨Numerics.c97, 4, 3, 4, 0, 0, 0⟩, ⟨Numerics.c96, 4, 3, 5, 0, 0, 0⟩, ⟨Numerics.c95, 4, 4, 3, 0, 0, 0⟩, ⟨Numerics.c94, 4, 4, 4, 0, 0, 0⟩, ⟨Numerics.c93, 4, 4, 5, 0, 0, 0⟩, ⟨Numerics.c64, 4, 5, 3, 0, 0, 0⟩, ⟨Numerics.c67, 4, 5, 4, 0, 0, 0⟩, ⟨Numerics.c64, 4, 5, 5, 0, 0, 0⟩]
lemma val_X0P1 (p y s a b e : ℝ) : tval p y s a b e LX0P1 = -2*(pt 0 p y s a b e).p^2*(pt 0 p y s a b e).s*(pt 0 p y s a b e).u*(pt 0 p y s a b e).v*(Numerics.ga*(pt 0 p y s a b e).s*(pt 0 p y s a b e).v*(pt 0 p y s a b e).w - Numerics.ga*(pt 0 p y s a b e).s*(pt 0 p y s a b e).w + Numerics.ka*(pt 0 p y s a b e).p^2*(pt 0 p y s a b e).s^2*(pt 0 p y s a b e).v^3*(pt 0 p y s a b e).w + Numerics.ka*(pt 0 p y s a b e).p^2*(pt 0 p y s a b e).s^2*(pt 0 p y s a b e).v*(pt 0 p y s a b e).w - Numerics.ka*(pt 0 p y s a b e).p^2*(pt 0 p y s a b e).s*(pt 0 p y s a b e).v*(pt 0 p y s a b e).w - Numerics.ka*(pt 0 p y s a b e).p^2*(pt 0 p y s a b e).s*(pt 0 p y s a b e).w + Numerics.ka*(pt 0 p y s a b e).s^2*(pt 0 p y s a b e).v^3*(pt 0 p y s a b e).w + Numerics.ka*(pt 0 p y s a b e).s^2*(pt 0 p y s a b e).v*(pt 0 p y s a b e).w + Numerics.ka*(pt 0 p y s a b e).s*(pt 0 p y s a b e).v*(pt 0 p y s a b e).w - 3*Numerics.ka*(pt 0 p y s a b e).s*(pt 0 p y s a b e).w - Numerics.mu*(pt 0 p y s a b e).s*(pt 0 p y s a b e).u*(pt 0 p y s a b e).w + Numerics.nu*(pt 0 p y s a b e).s*(pt 0 p y s a b e).u*(pt 0 p y s a b e).v^2*(pt 0 p y s a b e).w + (pt 0 p y s a b e).s*(pt 0 p y s a b e).u*(pt 0 p y s a b e).v^2*(pt 0 p y s a b e).w - 2*(pt 0 p y s a b e).s*(pt 0 p y s a b e).u*(pt 0 p y s a b e).v^2 + 2*(pt 0 p y s a b e).u*(pt 0 p y s a b e).w) := by
  simp only [LX0P1, tval, pt, Numerics.c100, Numerics.c101, Numerics.c102, Numerics.c103, Numerics.c104, Numerics.c105, Numerics.c106, Numerics.c107, Numerics.c108, Numerics.c109, Numerics.c110, Numerics.c111, Numerics.c112, Numerics.c113, Numerics.c114, Numerics.c115, Numerics.c116, Numerics.c117, Numerics.c118, Numerics.c119, Numerics.c120, Numerics.c26, Numerics.c62, Numerics.c64, Numerics.c67, Numerics.c79, Numerics.c82, Numerics.c93, Numerics.c94, Numerics.c95, Numerics.c96, Numerics.c97, Numerics.c98, Numerics.c99]; ring
lemma rep_X0P1 (S : Slots) {l : ℕ} {f : Poly} (h : Coefs ⟨2, 2, 2, 2, 2, 2, 2, 2⟩ (Numerics.P l) f) (p y s a b e : ℝ) :
    Rep ![p, y, s, a, b, e] ⟨8, 7, 7, 2, 2, 2, 18, 2⟩ (Numerics.X0P1 l) (tval p y s a b e LX0P1 * (pt f p y s a b e).P1 1) :=
  (rep_P1 S h p y s a b e).sten ⟨8, 7, 7, 2, 2, 2, 18, 2⟩ LX0P1 rfl
def LX0P11 : List Term := [⟨Numerics.c88, 2, 0, 3, 0, 0, 0⟩, ⟨Numerics.c79, 2, 0, 4, 0, 0, 0⟩, ⟨Numerics.c88, 2, 0, 5, 0, 0, 0⟩, ⟨Numerics.c88, 2, 1, 2, 0, 0, 0⟩, ⟨Numerics.c81, 2, 1, 3, 0, 0, 0⟩, ⟨Numerics.c130, 2, 1, 4, 0, 0, 0⟩, ⟨Numerics.c83, 2, 1, 5, 0, 0, 0⟩, ⟨Numerics.c89, 2, 2, 2, 0, 0, 0⟩, ⟨Numerics.c129, 2, 2, 3, 0, 0, 0⟩, ⟨Numerics.c128, 2, 2, 4, 0, 0, 0⟩, ⟨Numerics.c123, 2, 2, 5, 0, 0, 0⟩, ⟨Numerics.c127, 2, 3, 2, 0, 0, 0⟩, ⟨Numerics.c126, 2, 3, 3, 0, 0, 0⟩, ⟨Numerics.c125, 2, 3, 4, 0, 0, 0⟩, ⟨Numerics.c124, 2, 3, 5, 0, 0, 0⟩, ⟨Numerics.c79, 2, 4, 2, 0, 0, 0⟩, ⟨Numerics.c123, 2, 4, 3, 0, 0, 0⟩, ⟨Numerics.c122, 2, 4, 4, 0, 0, 0⟩, ⟨Numerics.c121, 2, 4, 5, 0, 0, 0⟩, ⟨Numerics.c87, 2, 5, 2, 0, 0, 0⟩, ⟨Numerics.c86, 2, 5, 3, 0, 0, 0⟩, ⟨Numerics.c85, 2, 5, 4, 0, 0, 0⟩, ⟨Numerics.c84, 2, 5, 5, 0, 0, 0⟩]
lemma val_X0P11 (p y s a b e : ℝ) : tval p y s a b e LX0P11 = (pt 0 p y s a b e).p^2*(pt 0 p y s a b e).s^2*(pt 0 p y s a b e).u^2*(pt 0 p y s a b e).v^2*(pt 0 p y s a b e).w*((pt 0 p y s a b e).v^2 + 1) := …  -- left out, as it's much like another proof
lemma rep_X0P11 (S : Slots) {l : ℕ} {f : Poly} (h : Coefs ⟨2, 2, 2, 2, 2, 2, 2, 2⟩ (Numerics.P l) f) (p y s a b e : ℝ) :
    Rep ![p, y, s, a, b, e] ⟨8, 7, 7, 2, 2, 2, 18, 2⟩ (Numerics.X0P11 l) (tval p y s a b e LX0P11 * (pt f p y s a b e).P2 1 1) :=
  (rep_P11 S h p y s a b e).sten ⟨8, 7, 7, 2, 2, 2, 18, 2⟩ LX0P11 rfl
def LX0P12 : List Term := [⟨Numerics.c72, 2, 0, 3, 0, 0, 0⟩, ⟨Numerics.c90, 2, 0, 4, 0, 0, 0⟩, ⟨Numerics.c89, 2, 0, 5, 0, 0, 0⟩, ⟨Numerics.c88, 2, 0, 6, 0, 0, 0⟩, ⟨Numerics.c72, 2, 1, 2, 0, 0, 0⟩, ⟨Numerics.c91, 2, 1, 3, 0, 0, 0⟩, ⟨Numerics.c132, 2, 1, 4, 0, 0, 0⟩, ⟨Numerics.c131, 2, 1, 5, 0, 0, 0⟩, ⟨Numerics.c79, 2, 1, 6, 0, 0, 0⟩, ⟨Numerics.c88, 2, 2, 2, 0, 0, 0⟩, ⟨Numerics.c83, 2, 2, 3, 0, 0, 0⟩, ⟨Numerics.c80, 2, 2, 4, 0, 0, 0⟩, ⟨Numerics.c83, 2, 2, 5, 0, 0, 0⟩, ⟨Numerics.c88, 2, 2, 6, 0, 0, 0⟩]
lemma val_X0P12 (p y s a b e : ℝ) : tval p y s a b e LX0P12 = -2*(pt 0 p y s a b e).p^2*(pt 0 p y s a b e).s^2*(pt 0 p y s a b e).u^3*(pt 0 p y s a b e).v*(pt 0 p y s a b e).w := …  -- left out, as it's much like another proof
lemma rep_X0P12 (S : Slots) {l : ℕ} {f : Poly} (h : Coefs ⟨2, 2, 2, 2, 2, 2, 2, 2⟩ (Numerics.P l) f) (p y s a b e : ℝ) :
    Rep ![p, y, s, a, b, e] ⟨8, 7, 7, 2, 2, 2, 18, 2⟩ (Numerics.X0P12 l) (tval p y s a b e LX0P12 * (pt f p y s a b e).P2 1 2) :=
  (rep_P12 S h p y s a b e).sten ⟨8, 7, 7, 2, 2, 2, 18, 2⟩ LX0P12 rfl
def LX0P2 : List Term := [⟨Numerics.c82, 2, 0, 2, 0, 0, 0⟩, ⟨Numerics.c143, 2, 0, 3, 0, 0, 0⟩, ⟨Numerics.c142, 2, 0, 4, 0, 0, 0⟩, ⟨Numerics.c141, 2, 0, 5, 0, 0, 0⟩, ⟨Numerics.c140, 2, 0, 6, 0, 0, 0⟩, ⟨Numerics.c82, 2, 1, 1, 0, 0, 0⟩, ⟨Numerics.c139, 2, 1, 2, 0, 0, 0⟩, ⟨Numerics.c138, 2, 1, 3, 0, 0, 0⟩, ⟨Numerics.c137, 2, 1, 4, 0, 0, 0⟩, ⟨Numerics.c136, 2, 1, 5, 0, 0, 0⟩, ⟨Numerics.c135, 2, 1, 6, 0, 0, 0⟩, ⟨Numerics.c64, 2, 2, 2, 0, 0, 0⟩, ⟨Numerics.c67, 2, 2, 3, 0, 0, 0⟩, ⟨Numerics.c31, 2, 2, 5, 0, 0, 0⟩, ⟨Numerics.c26, 2, 2, 6, 0, 0, 0⟩, ⟨Numerics.c31, 4, 0, 3, 0, 0, 0⟩, ⟨Numerics.c93, 4, 0, 4, 0, 0, 0⟩, ⟨Numerics.c102, 4, 0, 5, 0, 0, 0⟩, ⟨Numerics.c26, 4, 0, 6, 0, 0, 0⟩, ⟨Numerics.c31, 4, 1, 2, 0, 0, 0⟩, ⟨Numerics.c133, 4, 1, 3, 0, 0, 0⟩, ⟨Numerics.c134, 4, 1, 4, 0, 0, 0⟩, ⟨Numerics.c133, 4, 1, 5, 0, 0, 0⟩, ⟨Numerics.c31, 4, 1, 6, 0, 0, 0⟩, ⟨Numerics.c26, 4, 2, 2, 0, 0, 0⟩, ⟨Numerics.c102, 4, 2, 3, 0, 0, 0⟩, ⟨Numerics.c65, 4, 2, 4, 0, 0, 0⟩, ⟨Numerics.c102, 4, 2, 5, 0, 0, 0⟩, ⟨Numerics.c26, 4, 2, 6, 0, 0, 0⟩]
lemma val_X0P2 (p y s a b e : ℝ) : tval p y s a b e LX0P2 = 2*(pt 0 p y s a b e).p^2*(pt 0 p y s a b e).s*(pt 0 p y s a b e).u^2*(pt 0 p y s a b e).w*(-Numerics.ga*(pt 0 p y s a b e).s + Numerics.ka*(pt 0 p y s a b e).p^2*(pt 0 p y s a b e).s^2*(pt 0 p y s a b e).v - Numerics.ka*(pt 0 p y s a b e).p^2*(pt 0 p y s a b e).s*(pt 0 p y s a b e).v - Numerics.ka*(pt 0 p y s a b e).p^2*(pt 0 p y s a b e).s + Numerics.ka*(pt 0 p y s a b e).s^2*(pt 0 p y s a b e).v + Numerics.ka*(pt 0 p y s a b e).s*(pt 0 p y s a b e).v - 3*Numerics.ka*(pt 0 p y s a b e).s - Numerics.mu*(pt 0 p y s a b e).s*(pt 0 p y s a b e).u - (pt 0 p y s a b e).s*(pt 0 p y s a b e).u + 2*(pt 0 p y s a b e).u) := by
  simp only [LX0P2, tval, pt, Numerics.c102, Numerics.c133, Numerics.c134, Numerics.c135, Numerics.c136, Numerics.c137, Numerics.c138, Numerics.c139, Numerics.c140, Numerics.c141, Numerics.c142, Numerics.c143, Numerics.c26, Numerics.c31, Numerics.c64, Numerics.c65, Numerics.c67, Numerics.c82, Numerics.c93]; ring
lemma rep_X0P2 (S : Slots) {l : ℕ} {f : Poly} (h : Coefs ⟨2, 2, 2, 2, 2, 2, 2, 2⟩ (Numerics.P l) f) (p y s a b e : ℝ) :
    Rep ![p, y, s, a, b, e] ⟨8, 7, 7, 2, 2, 2, 18, 2⟩ (Numerics.X0P2 l) (tval p y s a b e LX0P2 * (pt f p y s a b e).P1 2) :=
  (rep_P2 S h p y s a b e).sten ⟨8, 7, 7, 2, 2, 2, 18, 2⟩ LX0P2 rfl
def LX0P22 : List Term := [⟨Numerics.c87, 2, 0, 3, 0, 0, 0⟩, ⟨Numerics.c79, 2, 0, 4, 0, 0, 0⟩, ⟨Numerics.c90, 2, 0, 5, 0, 0, 0⟩, ⟨Numerics.c79, 2, 0, 6, 0, 0, 0⟩, ⟨Numerics.c87, 2, 0, 7, 0, 0, 0⟩, ⟨Numerics.c87, 2, 1, 2, 0, 0, 0⟩, ⟨Numerics.c145, 2, 1, 3, 0, 0, 0⟩, ⟨Numerics.c91, 2, 1, 4, 0, 0, 0⟩, ⟨Numerics.c144, 2, 1, 5, 0, 0, 0⟩, ⟨Numerics.c121, 2, 1, 6, 0, 0, 0⟩, ⟨Numerics.c84, 2, 1, 7, 0, 0, 0⟩]
lemma val_X0P22 (p y s a b e : ℝ) : tval p y s a b e LX0P22 = (pt 0 p y s a b e).p^2*(pt 0 p y s a b e).s^2*(pt 0 p y s a b e).u^4*(pt 0 p y s a b e).w := …  -- left out, as it's much like another proof
lemma rep_X0P22 (S : Slots) {l : ℕ} {f : Poly} (h : Coefs ⟨2, 2, 2, 2, 2, 2, 2, 2⟩ (Numerics.P l) f) (p y s a b e : ℝ) :
    Rep ![p, y, s, a, b, e] ⟨8, 7, 7, 2, 2, 2, 18, 2⟩ (Numerics.X0P22 l) (tval p y s a b e LX0P22 * (pt f p y s a b e).P2 2 2) :=
  (rep_P22 S h p y s a b e).sten ⟨8, 7, 7, 2, 2, 2, 18, 2⟩ LX0P22 rfl
def LX0P3 : List Term := [⟨Numerics.c88, 0, 0, 1, 0, 0, 0⟩, ⟨Numerics.c79, 0, 0, 1, 1, 0, 0⟩, ⟨Numerics.c79, 0, 0, 2, 0, 0, 0⟩, ⟨Numerics.c92, 0, 0, 2, 1, 0, 0⟩, ⟨Numerics.c88, 0, 0, 3, 0, 0, 0⟩, ⟨Numerics.c79, 0, 0, 3, 1, 0, 0⟩, ⟨Numerics.c88, 0, 1, 0, 0, 0, 0⟩, ⟨Numerics.c79, 0, 1, 0, 1, 0, 0⟩, ⟨Numerics.c89, 0, 1, 1, 0, 0, 0⟩, ⟨Numerics.c80, 0, 1, 1, 1, 0, 0⟩, ⟨Numerics.c90, 0, 1, 2, 0, 0, 0⟩, ⟨Numerics.c81, 0, 1, 2, 1, 0, 0⟩, ⟨Numerics.c72, 0, 1, 3, 0, 0, 0⟩, ⟨Numerics.c82, 0, 1, 3, 1, 0, 0⟩, ⟨Numerics.c72, 1, 0, 1, 0, 0, 0⟩, ⟨Numerics.c82, 1, 0, 2, 0, 0, 0⟩, ⟨Numerics.c72, 1, 0, 3, 0, 0, 0⟩, ⟨Numerics.c72, 1, 1, 0, 0, 0, 0⟩, ⟨Numerics.c90, 1, 1, 1, 0, 0, 0⟩, ⟨Numerics.c89, 1, 1, 2, 0, 0, 0⟩, ⟨Numerics.c88, 1, 1, 3, 0, 0, 0⟩]
lemma val_X0P3 (p y s a b e : ℝ) : tval p y s a b e LX0P3 = -2*(pt 0 p y s a b e).u^2*(pt 0 p y s a b e).w*(2*(pt 0 p y s a b e).a + (pt 0 p y s a b e).p - 1) := by
  simp only [LX0P3, tval, pt, Numerics.c72, Numerics.c79, Numerics.c80, Numerics.c81, Numerics.c82, Numerics.c88, Numerics.c89, Numerics.c90, Numerics.c92]; ring
lemma rep_X0P3 (S : Slots) {l : ℕ} {f : Poly} (h : Coefs ⟨2, 2, 2, 2, 2, 2, 2, 2⟩ (Numerics.P l) f) (p y s a b e : ℝ) :
    Rep ![p, y, s, a, b, e] ⟨8, 7, 7, 2, 2, 2, 18, 2⟩ (Numerics.X0P3 l) (tval p y s a b e LX0P3 * (pt f p y s a b e).P1 3) :=
  (rep_P3 S h p y s a b e).sten ⟨8, 7, 7, 2, 2, 2, 18, 2⟩ LX0P3 rfl
def LX0P4 : List Term := [⟨Numerics.c88, 0, 0, 1, 0, 0, 0⟩, ⟨Numerics.c79, 0, 0, 1, 0, 1, 0⟩, ⟨Numerics.c79, 0, 0, 2, 0, 0, 0⟩, ⟨Numerics.c92, 0, 0, 2, 0, 1, 0⟩, ⟨Numerics.c88, 0, 0, 3, 0, 0, 0⟩, ⟨Numerics.c79, 0, 0, 3, 0, 1, 0⟩, ⟨Numerics.c88, 0, 1, 0, 0, 0, 0⟩, ⟨Numerics.c79, 0, 1, 0, 0, 1, 0⟩, ⟨Numerics.c89, 0, 1, 1, 0, 0, 0⟩, ⟨Numerics.c80, 0, 1, 1, 0, 1, 0⟩, ⟨Numerics.c90, 0, 1, 2, 0, 0, 0⟩, ⟨Numerics.c81, 0, 1, 2, 0, 1, 0⟩, ⟨Numerics.c72, 0, 1, 3, 0, 0, 0⟩, ⟨Numerics.c82, 0, 1, 3, 0, 1, 0⟩, ⟨Numerics.c72, 1, 0, 1, 0, 0, 0⟩, ⟨Numerics.c82, 1, 0, 2, 0, 0, 0⟩, ⟨Numerics.c72, 1, 0, 3, 0, 0, 0⟩, ⟨Numerics.c88, 1, 1, 1, 0, 0, 0⟩, ⟨Numerics.c79, 1, 1, 2, 0, 0, 0⟩, ⟨Numerics.c88, 1, 1, 3, 0, 0, 0⟩]
lemma val_X0P4 (p y s a b e : ℝ) : tval p y s a b e LX0P4 = -2*(pt 0 p y s a b e).u^2*(2*(pt 0 p y s a b e).b*(pt 0 p y s a b e).w + (pt 0 p y s a b e).p*(pt 0 p y s a b e).s*(pt 0 p y s a b e).v - (pt 0 p y s a b e).w) := by
  simp only [LX0P4, tval, pt, Numerics.c72, Numerics.c79, Numerics.c80, Numerics.c81, Numerics.c82, Numerics.c88, Numerics.c89, Numerics.c90, Numerics.c92]; ring
lemma rep_X0P4 (S : Slots) {l : ℕ} {f : Poly} (h : Coefs ⟨2, 2, 2, 2, 2, 2, 2, 2⟩ (Numerics.P l) f) (p y s a b e : ℝ) :
    Rep ![p, y, s, a, b, e] ⟨8, 7, 7, 2, 2, 2, 18, 2⟩ (Numerics.X0P4 l) (tval p y s a b e LX0P4 * (pt f p y s a b e).P1 4) :=
  (rep_P4 S h p y s a b e).sten ⟨8, 7, 7, 2, 2, 2, 18, 2⟩ LX0P4 rfl
def LX0P5 : List Term := [⟨Numerics.c79, 2, 0, 1, 0, 0, 1⟩, ⟨Numerics.c92, 2, 0, 2, 0, 0, 1⟩, ⟨Numerics.c79, 2, 0, 3, 0, 0, 1⟩, ⟨Numerics.c88, 2, 1, 0, 0, 0, 0⟩, ⟨Numerics.c79, 2, 1, 0, 0, 0, 1⟩, ⟨Numerics.c79, 2, 1, 1, 0, 0, 0⟩, ⟨Numerics.c80, 2, 1, 1, 0, 0, 1⟩, ⟨Numerics.c88, 2, 1, 2, 0, 0, 0⟩, ⟨Numerics.c81, 2, 1, 2, 0, 0, 1⟩, ⟨Numerics.c82, 2, 1, 3, 0, 0, 1⟩]
lemma val_X0P5 (p y s a b e : ℝ) : tval p y s a b e LX0P5 = -2*(pt 0 p y s a b e).p^2*(pt 0 p y s a b e).u^2*(2*(pt 0 p y s a b e).e*(pt 0 p y s a b e).w + (pt 0 p y s a b e).s*(pt 0 p y s a b e).v - (pt 0 p y s a b e).w) := …  -- left out, as it's much like another proof
lemma rep_X0P5 (S : Slots) {l : ℕ} {f : Poly} (h : Coefs ⟨2, 2, 2, 2, 2, 2, 2, 2⟩ (Numerics.P l) f) (p y s a b e : ℝ) :
    Rep ![p, y, s, a, b, e] ⟨8, 7, 7, 2, 2, 2, 18, 2⟩ (Numerics.X0P5 l) (tval p y s a b e LX0P5 * (pt f p y s a b e).P1 5) :=
  (rep_P5 S h p y s a b e).sten ⟨8, 7, 7, 2, 2, 2, 18, 2⟩ LX0P5 rfl
lemma rep_X0 (S : Slots) {l : ℕ} {f : Poly} (h : Coefs ⟨2, 2, 2, 2, 2, 2, 2, 2⟩ (Numerics.P l) f) (p y s a b e : ℝ) :
    Rep ![p, y, s, a, b, e] ⟨8, 7, 7, 2, 2, 2, 18, 2⟩ (Numerics.X0 l) (X0 par (pt f p y s a b e)) :=
  ((((((((((((((rep_X0P S h p y s a b e).add (rep_X0P0 S h p y s a b e)).add (rep_X0P00 S h p y s a b e)).add (rep_X0P01 S h p y s a b e)).add (rep_X0P02 S h p y s a b e)).add (rep_X0P1 S h p y s a b e)).add (rep_X0P11 S h p y s a b e)).add (rep_X0P12 S h p y s a b e)).add (rep_X0P2 S h p y s a b e)).add (rep_X0P22 S h p y s a b e)).add (rep_X0P3 S h p y s a b e)).add (rep_X0P4 S h p y s a b e)).add (rep_X0P5 S h p y s a b e)).memo S (by decide)).cast (by simp only [val_X0P, val_X0P0, val_X0P00, val_X0P01, val_X0P02, val_X0P1, val_X0P11, val_X0P12, val_X0P2, val_X0P22, val_X0P3, val_X0P4, val_X0P5]; rfl)
def LX1P : List Term := [⟨Numerics.c146, 2, 0, 2, 0, 0, 0⟩, ⟨Numerics.c148, 2, 0, 3, 0, 0, 0⟩, ⟨Numerics.c146, 2, 1, 1, 0, 0, 0⟩, ⟨Numerics.c147, 2, 1, 2, 0, 0, 0⟩, ⟨Numerics.c146, 2, 1, 3, 0, 0, 0⟩]
lemma val_X1P (p y s a b e : ℝ) : tval p y s a b e LX1P = -2*Numerics.cc*(pt 0 p y s a b e).p^2*(pt 0 p y s a b e).s*(pt 0 p y s a b e).u*(pt 0 p y s a b e).w := by
  simp only [LX1P, tval, pt, Numerics.c146, Numerics.c147, Numerics.c148]; /-> ⊢ 0 + -2 * Numerics.cc * (p ^ 2 * y ^ 1 * s ^ 3 * a ^ 0 * b ^ 0 * e ^ 0) + 4 * Numerics.cc * (p ^ 2 * y ^ 1 * s ^ 2 * a ^ 0 * b ^ 0 * e ^ 0) + -2 * Numerics.cc * (p ^ 2 * y ^ 1 * s ^ 1 * a ^ 0 * b ^ 0 * e ^ 0) + 2 * Numerics.cc * (p ^ 2 * y ^ 0 * s ^ 3 * a ^ 0 * b ^ 0 * e ^ 0) + -2 * Numerics.cc * (p ^ 2 * y ^ 0 * s ^ 2 * a ^ 0 * b ^ 0 * e ^ 0) = -2 * Numerics.cc * p ^ 2 * s * (1 - s) * (y + s * (1 - y)) -/ ring
lemma rep_X1P (S : Slots) {l : ℕ} {f : Poly} (h : Coefs ⟨2, 2, 2, 2, 2, 2, 2, 2⟩ (Numerics.P l) f) (p y s a b e : ℝ) :
    Rep ![p, y, s, a, b, e] ⟨7, 4, 6, 3, 2, 2, 13, 3⟩ (Numerics.X1P l) (tval p y s a b e LX1P * (pt f p y s a b e).P) :=
  (rep_P S h p y s a b e).sten ⟨7, 4, 6, 3, 2, 2, 13, 3⟩ LX1P rfl
def LX1P03 : List Term := [⟨Numerics.c88, 2, 0, 1, 1, 0, 0⟩, ⟨Numerics.c72, 2, 0, 1, 2, 0, 0⟩, ⟨Numerics.c79, 2, 0, 2, 1, 0, 0⟩, ⟨Numerics.c82, 2, 0, 2, 2, 0, 0⟩, ⟨Numerics.c88, 2, 0, 3, 1, 0, 0⟩, ⟨Numerics.c72, 2, 0, 3, 2, 0, 0⟩, ⟨Numerics.c88, 2, 1, 0, 1, 0, 0⟩, ⟨Numerics.c72, 2, 1, 0, 2, 0, 0⟩, ⟨Numerics.c89, 2, 1, 1, 1, 0, 0⟩, ⟨Numerics.c90, 2, 1, 1, 2, 0, 0⟩, ⟨Numerics.c90, 2, 1, 2, 1, 0, 0⟩, ⟨Numerics.c89, 2, 1, 2, 2, 0, 0⟩, ⟨Numerics.c72, 2, 1, 3, 1, 0, 0⟩, ⟨Numerics.c88, 2, 1, 3, 2, 0, 0⟩, ⟨Numerics.c88, 4, 0, 1, 1, 0, 0⟩, ⟨Numerics.c72, 4, 0, 1, 2, 0, 0⟩, ⟨Numerics.c79, 4, 0, 2, 1, 0, 0⟩, ⟨Numerics.c82, 4, 0, 2, 2, 0, 0⟩, ⟨Numerics.c88, 4, 0, 3, 1, 0, 0⟩, ⟨Numerics.c72, 4, 0, 3, 2, 0, 0⟩, ⟨Numerics.c88, 4, 1, 0, 1, 0, 0⟩, ⟨Numerics.c72, 4, 1, 0, 2, 0, 0⟩, ⟨Numerics.c89, 4, 1, 1, 1, 0, 0⟩, ⟨Numerics.c90, 4, 1, 1, 2, 0, 0⟩, ⟨Numerics.c90, 4, 1, 2, 1, 0, 0⟩, ⟨Numerics.c89, 4, 1, 2, 2, 0, 0⟩, ⟨Numerics.c72, 4, 1, 3, 1, 0, 0⟩, ⟨Numerics.c88, 4, 1, 3, 2, 0, 0⟩]
lemma val_X1P03 (p y s a b e : ℝ) : tval p y s a b e LX1P03 = -2*(pt 0 p y s a b e).a*(pt 0 p y s a b e).p^2*(pt 0 p y s a b e).u^2*(pt 0 p y s a b e).w*((pt 0 p y s a b e).a - 1)*((pt 0 p y s a b e).p^2 + 1) := by
  simp only [LX1P03, tval, pt, Numerics.c72, Numerics.c79, Numerics.c82, Numerics.c88, Numerics.c89, Numerics.c90]; ring
lemma rep_X1P03 (S : Slots) {l : ℕ} {f : Poly} (h : Coefs ⟨2, 2, 2, 2, 2, 2, 2, 2⟩ (Numerics.P l) f) (p y s a b e : ℝ) :
    Rep ![p, y, s, a, b, e] ⟨7, 4, 6, 3, 2, 2, 13, 3⟩ (Numerics.X1P03 l) (tval p y s a b e LX1P03 * (pt f p y s a b e).P2 0 3) :=
  (rep_P03 S h p y s a b e).sten ⟨7, 4, 6, 3, 2, 2, 13, 3⟩ LX1P03 rfl
def LX1P13 : List Term := [⟨Numerics.c88, 3, 0, 2, 1, 0, 0⟩, ⟨Numerics.c72, 3, 0, 2, 2, 0, 0⟩, ⟨Numerics.c79, 3, 0, 3, 1, 0, 0⟩, ⟨Numerics.c82, 3, 0, 3, 2, 0, 0⟩, ⟨Numerics.c88, 3, 0, 4, 1, 0, 0⟩, ⟨Numerics.c72, 3, 0, 4, 2, 0, 0⟩, ⟨Numerics.c88, 3, 1, 1, 1, 0, 0⟩, ⟨Numerics.c72, 3, 1, 1, 2, 0, 0⟩, ⟨Numerics.c83, 3, 1, 2, 1, 0, 0⟩, ⟨Numerics.c92, 3, 1, 2, 2, 0, 0⟩, ⟨Numerics.c91, 3, 1, 3, 1, 0, 0⟩, ⟨Numerics.c144, 3, 1, 3, 2, 0, 0⟩, ⟨Numerics.c79, 3, 1, 4, 1, 0, 0⟩, ⟨Numerics.c82, 3, 1, 4, 2, 0, 0⟩, ⟨Numerics.c72, 3, 2, 1, 1, 0, 0⟩, ⟨Numerics.c88, 3, 2, 1, 2, 0, 0⟩, ⟨Numerics.c90, 3, 2, 2, 1, 0, 0⟩, ⟨Numerics.c89, 3, 2, 2, 2, 0, 0⟩, ⟨Numerics.c89, 3, 2, 3, 1, 0, 0⟩, ⟨Numerics.c90, 3, 2, 3, 2, 0, 0⟩, ⟨Numerics.c88, 3, 2, 4, 1, 0, 0⟩, ⟨Numerics.c72, 3, 2, 4, 2, 0, 0⟩]
lemma val_X1P13 (p y s a b e : ℝ) : tval p y s a b e LX1P13 = -2*(pt 0 p y s a b e).a*(pt 0 p y s a b e).p^3*(pt 0 p y s a b e).s*(pt 0 p y s a b e).u^2*(pt 0 p y s a b e).v*(pt 0 p y s a b e).w*((pt 0 p y s a b e).a - 1) := …  -- left out, as it's much like another proof
lemma rep_X1P13 (S : Slots) {l : ℕ} {f : Poly} (h : Coefs ⟨2, 2, 2, 2, 2, 2, 2, 2⟩ (Numerics.P l) f) (p y s a b e : ℝ) :
    Rep ![p, y, s, a, b, e] ⟨7, 4, 6, 3, 2, 2, 13, 3⟩ (Numerics.X1P13 l) (tval p y s a b e LX1P13 * (pt f p y s a b e).P2 1 3) :=
  (rep_P13 S h p y s a b e).sten ⟨7, 4, 6, 3, 2, 2, 13, 3⟩ LX1P13 rfl
def LX1P23 : List Term := [⟨Numerics.c72, 3, 0, 2, 1, 0, 0⟩, ⟨Numerics.c88, 3, 0, 2, 2, 0, 0⟩, ⟨Numerics.c90, 3, 0, 3, 1, 0, 0⟩, ⟨Numerics.c89, 3, 0, 3, 2, 0, 0⟩, ⟨Numerics.c89, 3, 0, 4, 1, 0, 0⟩, ⟨Numerics.c90, 3, 0, 4, 2, 0, 0⟩, ⟨Numerics.c88, 3, 0, 5, 1, 0, 0⟩, ⟨Numerics.c72, 3, 0, 5, 2, 0, 0⟩, ⟨Numerics.c72, 3, 1, 1, 1, 0, 0⟩, ⟨Numerics.c88, 3, 1, 1, 2, 0, 0⟩, ⟨Numerics.c92, 3, 1, 2, 1, 0, 0⟩, ⟨Numerics.c83, 3, 1, 2, 2, 0, 0⟩, ⟨Numerics.c81, 3, 1, 3, 1, 0, 0⟩, ⟨Numerics.c80, 3, 1, 3, 2, 0, 0⟩, ⟨Numerics.c92, 3, 1, 4, 1, 0, 0⟩, ⟨Numerics.c83, 3, 1, 4, 2, 0, 0⟩, ⟨Numerics.c72, 3, 1, 5, 1, 0, 0⟩, ⟨Numerics.c88, 3, 1, 5, 2, 0, 0⟩]
lemma val_X1P23 (p y s a b e : ℝ) : tval p y s a b e LX1P23 = 2*(pt 0 p y s a b e).a*(pt 0 p y s a b e).p^3*(pt 0 p y s a b e).s*(pt 0 p y s a b e).u^3*(pt 0 p y s a b e).w*((pt 0 p y s a b e).a - 1) := …  -- left out, as it's much like another proof
lemma rep_X1P23 (S : Slots) {l : ℕ} {f : Poly} (h : Coefs ⟨2, 2, 2, 2, 2, 2, 2, 2⟩ (Numerics.P l) f) (p y s a b e : ℝ) :
    Rep ![p, y, s, a, b, e] ⟨7, 4, 6, 3, 2, 2, 13, 3⟩ (Numerics.X1P23 l) (tval p y s a b e LX1P23 * (pt f p y s a b e).P2 2 3) :=
  (rep_P23 S h p y s a b e).sten ⟨7, 4, 6, 3, 2, 2, 13, 3⟩ LX1P23 rfl
def LX1P3 : List Term := [⟨Numerics.c82, 1, 0, 1, 0, 0, 0⟩, ⟨Numerics.c72, 1, 0, 1, 1, 0, 0⟩, ⟨Numerics.c88, 1, 0, 1, 2, 0, 0⟩, ⟨Numerics.c83, 1, 0, 2, 0, 0, 0⟩, ⟨Numerics.c82, 1, 0, 2, 1, 0, 0⟩, ⟨Numerics.c79, 1, 0, 2, 2, 0, 0⟩, ⟨Numerics.c82, 1, 0, 3, 0, 0, 0⟩, ⟨Numerics.c72, 1, 0, 3, 1, 0, 0⟩, ⟨Numerics.c88, 1, 0, 3, 2, 0, 0⟩, ⟨Numerics.c82, 1, 1, 0, 0, 0, 0⟩, ⟨Numerics.c72, 1, 1, 0, 1, 0, 0⟩, ⟨Numerics.c88, 1, 1, 0, 2, 0, 0⟩, ⟨Numerics.c81, 1, 1, 1, 0, 0, 0⟩, ⟨Numerics.c90, 1, 1, 1, 1, 0, 0⟩, ⟨Numerics.c89, 1, 1, 1, 2, 0, 0⟩, ⟨Numerics.c80, 1, 1, 2, 0, 0, 0⟩, ⟨Numerics.c89, 1, 1, 2, 1, 0, 0⟩, ⟨Numerics.c90, 1, 1, 2, 2, 0, 0⟩, ⟨Numerics.c79, 1, 1, 3, 0, 0, 0⟩, ⟨Numerics.c88, 1, 1, 3, 1, 0, 0⟩, ⟨Numerics.c72, 1, 1, 3, 2, 0, 0⟩, ⟨Numerics.c76, 2, 0, 2, 1, 0, 0⟩, ⟨Numerics.c78, 2, 0, 2, 2, 0, 0⟩, ⟨Numerics.c78, 2, 0, 3, 1, 0, 0⟩, ⟨Numerics.c76, 2, 0, 3, 2, 0, 0⟩, ⟨Numerics.c76, 2, 1, 1, 1, 0, 0⟩, ⟨Numerics.c78, 2, 1, 1, 2, 0, 0⟩, ⟨Numerics.c77, 2, 1, 2, 1, 0, 0⟩, ⟨Numerics.c159, 2, 1, 2, 2, 0, 0⟩, ⟨Numerics.c76, 2, 1, 3, 1, 0, 0⟩, ⟨Numerics.c78, 2, 1, 3, 2, 0, 0⟩, ⟨Numerics.c155, 3, 0, 2, 1, 0, 0⟩, ⟨Numerics.c154, 3, 0, 2, 2, 0, 0⟩, ⟨Numerics.c158, 3, 0, 3, 1, 0, 0⟩, ⟨Numerics.c157, 3, 0, 3, 2, 0, 0⟩, ⟨Numerics.c73, 3, 0, 4, 1, 0, 0⟩, ⟨Numerics.c156, 3, 0, 4, 2, 0, 0⟩, ⟨Numerics.c155, 3, 1, 1, 1, 0, 0⟩, ⟨Numerics.c154, 3, 1, 1, 2, 0, 0⟩, ⟨Numerics.c153, 3, 1, 2, 1, 0, 0⟩, ⟨Numerics.c152, 3, 1, 2, 2, 0, 0⟩, ⟨Numerics.c151, 3, 1, 3, 1, 0, 0⟩, ⟨Numerics.c150, 3, 1, 3, 2, 0, 0⟩, ⟨Numerics.c68, 3, 1, 4, 1, 0, 0⟩, ⟨Numerics.c149, 3, 1, 4, 2, 0, 0⟩, ⟨Numerics.c64, 3, 2, 1, 1, 0, 0⟩, ⟨Numerics.c26, 3, 2, 1, 2, 0, 0⟩, ⟨Numerics.c63, 3, 2, 2, 1, 0, 0⟩, ⟨Numerics.c62, 3, 2, 2, 2, 0, 0⟩, ⟨Numerics.c62, 3, 2, 3, 1, 0, 0⟩, ⟨Numerics.c63, 3, 2, 3, 2, 0, 0⟩, ⟨Numerics.c26, 3, 2, 4, 1, 0, 0⟩, ⟨Numerics.c64, 3, 2, 4, 2, 0, 0⟩, ⟨Numerics.c67, 5, 0, 2, 1, 0, 0⟩, ⟨Numerics.c31, 5, 0, 2, 2, 0, 0⟩, ⟨Numerics.c62, 5, 0, 3, 1, 0, 0⟩, ⟨Numerics.c63, 5, 0, 3, 2, 0, 0⟩, ⟨Numerics.c26, 5, 0, 4, 1, 0, 0⟩, ⟨Numerics.c64, 5, 0, 4, 2, 0, 0⟩, ⟨Numerics.c67, 5, 1, 1, 1, 0, 0⟩, ⟨Numerics.c31, 5, 1, 1, 2, 0, 0⟩, ⟨Numerics.c66, 5, 1, 2, 1, 0, 0⟩, ⟨Numerics.c65, 5, 1, 2, 2, 0, 0⟩, ⟨Numerics.c65, 5, 1, 3, 1, 0, 0⟩, ⟨Numerics.c66, 5, 1, 3, 2, 0, 0⟩, ⟨Numerics.c31, 5, 1, 4, 1, 0, 0⟩, ⟨Numerics.c67, 5, 1, 4, 2, 0, 0⟩, ⟨Numerics.c64, 5, 2, 1, 1, 0, 0⟩, ⟨Numerics.c26, 5, 2, 1, 2, 0, 0⟩, ⟨Numerics.c63, 5, 2, 2, 1, 0, 0⟩, ⟨Numerics.c62, 5, 2, 2, 2, 0, 0⟩, ⟨Numerics.c62, 5, 2, 3, 1, 0, 0⟩, ⟨Numerics.c63, 5, 2, 3, 2, 0, 0⟩, ⟨Numerics.c26, 5, 2, 4, 1, 0, 0⟩, ⟨Numerics.c64, 5, 2, 4, 2, 0, 0⟩]
lemma val_X1P3 (p y s a b e : ℝ) : tval p y s a b e LX1P3 = 2*(pt 0 p y s a b e).p*(pt 0 p y s a b e).u*(pt 0 p y s a b e).w*(-Numerics.ga*(pt 0 p y s a b e).a^2*(pt 0 p y s a b e).p^2*(pt 0 p y s a b e).s + Numerics.ga*(pt 0 p y s a b e).a^2*(pt 0 p y s a b e).p*(pt 0 p y s a b e).s + Numerics.ga*(pt 0 p y s a b e).a*(pt 0 p y s a b e).p^2*(pt 0 p y s a b e).s - Numerics.ga*(pt 0 p y s a b e).a*(pt 0 p y s a b e).p*(pt 0 p y s a b e).s + Numerics.ka*(pt 0 p y s a b e).a^2*(pt 0 p y s a b e).p^4*(pt 0 p y s a b e).s^2*(pt 0 p y s a b e).v - Numerics.ka*(pt 0 p y s a b e).a^2*(pt 0 p y s a b e).p^4*(pt 0 p y s a b e).s*(pt 0 p y s a b e).v - Numerics.ka*(pt 0 p y s a b e).a^2*(pt 0 p y s a b e).p^4*(pt 0 p y s a b e).s + Numerics.ka*(pt 0 p y s a b e).a^2*(pt 0 p y s a b e).p^2*(pt 0 p y s a b e).s^2*(pt 0 p y s a b e).v - Numerics.ka*(pt 0 p y s a b e).a^2*(pt 0 p y s a b e).p^2*(pt 0 p y s a b e).s*(pt 0 p y s a b e).v - 5*Numerics.ka*(pt 0 p y s a b e).a^2*(pt 0 p y s a b e).p^2*(pt 0 p y s a b e).s + 6*Numerics.ka*(pt 0 p y s a b e).a^2*(pt 0 p y s a b e).p*(pt 0 p y s a b e).s - Numerics.ka*(pt 0 p y s a b e).a*(pt 0 p y s a b e).p^4*(pt 0 p y s a b e).s^2*(pt 0 p y s a b e).v + Numerics.ka*(pt 0 p y s a b e).a*(pt 0 p y s a b e).p^4*(pt 0 p y s a b e).s*(pt 0 p y s a b e).v + Numerics.ka*(pt 0 p y s a b e).a*(pt 0 p y s a b e).p^4*(pt 0 p y s a b e).s - Numerics.ka*(pt 0 p y s a b e).a*(pt 0 p y s a b e).p^2*(pt 0 p y s a b e).s^2*(pt 0 p y s a b e).v + Numerics.ka*(pt 0 p y s a b e).a*(pt 0 p y s a b e).p^2*(pt 0 p y s a b e).s*(pt 0 p y s a b e).v + 5*Numerics.ka*(pt 0 p y s a b e).a*(pt 0 p y s a b e).p^2*(pt 0 p y s a b e).s - 6*Numerics.ka*(pt 0 p y s a b e).a*(pt 0 p y s a b e).p*(pt 0 p y s a b e).s - Numerics.mu*(pt 0 p y s a b e).a^2*(pt 0 p y s a b e).p^2*(pt 0 p y s a b e).s*(pt 0 p y s a b e).u + Numerics.mu*(pt 0 p y s a b e).a*(pt 0 p y s a b e).p^2*(pt 0 p y s a b e).s*(pt 0 p y s a b e).u + (pt 0 p y s a b e).a^2*(pt 0 p y s a b e).u - (pt 0 p y s a b e).a*(pt 0 p y s a b e).u + 2*(pt 0 p y s a b e).u) := by
  simp only [LX1P3, tval, pt, Numerics.c149, Numerics.c150, Numerics.c151, Numerics.c152, Numerics.c153, Numerics.c154, Numerics.c155, Numerics.c156, Numerics.c157, Numerics.c158, Numerics.c159, Numerics.c26, Numerics.c31, Numerics.c62, Numerics.c63, Numerics.c64, Numerics.c65, Numerics.c66, Numerics.c67, Numerics.c68, Numerics.c72, Numerics.c73, Numerics.c76, Numerics.c77, Numerics.c78, Numerics.c79, Numerics.c80, Numerics.c81, Numerics.c82, Numerics.c83, Numerics.c88, Numerics.c89, Numerics.c90]; ring
lemma rep_X1P3 (S : Slots) {l : ℕ} {f : Poly} (h : Coefs ⟨2, 2, 2, 2, 2, 2, 2, 2⟩ (Numerics.P l) f) (p y s a b e : ℝ) :
    Rep ![p, y, s, a, b, e] ⟨7, 4, 6, 3, 2, 2, 13, 3⟩ (Numerics.X1P3 l) (tval p y s a b e LX1P3 * (pt f p y s a b e).P1 3) :=
  (rep_P3 S h p y s a b e).sten ⟨7, 4, 6, 3, 2, 2, 13, 3⟩ LX1P3 rfl
def LX1P33 : List Term := [⟨Numerics.c87, 0, 0, 1, 1, 0, 0⟩, ⟨Numerics.c84, 0, 0, 1, 2, 0, 0⟩, ⟨Numerics.c72, 0, 0, 2, 1, 0, 0⟩, ⟨Numerics.c88, 0, 0, 2, 2, 0, 0⟩, ⟨Numerics.c87, 0, 0, 3, 1, 0, 0⟩, ⟨Numerics.c84, 0, 0, 3, 2, 0, 0⟩, ⟨Numerics.c87, 0, 1, 0, 1, 0, 0⟩, ⟨Numerics.c84, 0, 1, 0, 2, 0, 0⟩, ⟨Numerics.c86, 0, 1, 1, 1, 0, 0⟩, ⟨Numerics.c85, 0, 1, 1, 2, 0, 0⟩, ⟨Numerics.c85, 0, 1, 2, 1, 0, 0⟩, ⟨Numerics.c86, 0, 1, 2, 2, 0, 0⟩, ⟨Numerics.c84, 0, 1, 3, 1, 0, 0⟩, ⟨Numerics.c87, 0, 1, 3, 2, 0, 0⟩, ⟨Numerics.c87, 2, 0, 1, 1, 0, 0⟩, ⟨Numerics.c84, 2, 0, 1, 2, 0, 0⟩, ⟨Numerics.c72, 2, 0, 2, 1, 0, 0⟩, ⟨Numerics.c88, 2, 0, 2, 2, 0, 0⟩, ⟨Numerics.c87, 2, 0, 3, 1, 0, 0⟩, ⟨Numerics.c84, 2, 0, 3, 2, 0, 0⟩, ⟨Numerics.c87, 2, 1, 0, 1, 0, 0⟩, ⟨Numerics.c84, 2, 1, 0, 2, 0, 0⟩, ⟨Numerics.c86, 2, 1, 1, 1, 0, 0⟩, ⟨Numerics.c85, 2, 1, 1, 2, 0, 0⟩, ⟨Numerics.c85, 2, 1, 2, 1, 0, 0⟩, ⟨Numerics.c86, 2, 1, 2, 2, 0, 0⟩, ⟨Numerics.c84, 2, 1, 3, 1, 0, 0⟩, ⟨Numerics.c87, 2, 1, 3, 2, 0, 0⟩]
lemma val_X1P33 (p y s a b e : ℝ) : tval p y s a b e LX1P33 = -(pt 0 p y s a b e).a*(pt 0 p y s a b e).u^2*(pt 0 p y s a b e).w*((pt 0 p y s a b e).a - 1)*((pt 0 p y s a b e).p^2 + 1) := …  -- left out, as it's much like another proof
lemma rep_X1P33 (S : Slots) {l : ℕ} {f : Poly} (h : Coefs ⟨2, 2, 2, 2, 2, 2, 2, 2⟩ (Numerics.P l) f) (p y s a b e : ℝ) :
    Rep ![p, y, s, a, b, e] ⟨7, 4, 6, 3, 2, 2, 13, 3⟩ (Numerics.X1P33 l) (tval p y s a b e LX1P33 * (pt f p y s a b e).P2 3 3) :=
  (rep_P33 S h p y s a b e).sten ⟨7, 4, 6, 3, 2, 2, 13, 3⟩ LX1P33 rfl
lemma rep_X1 (S : Slots) {l : ℕ} {f : Poly} (h : Coefs ⟨2, 2, 2, 2, 2, 2, 2, 2⟩ (Numerics.P l) f) (p y s a b e : ℝ) :
    Rep ![p, y, s, a, b, e] ⟨7, 4, 6, 3, 2, 2, 13, 3⟩ (Numerics.X1 l) (X1 par (pt f p y s a b e)) := …  -- left out, as it's much like another proof
def LX2P : List Term := [⟨Numerics.c146, 2, 0, 3, 0, 0, 0⟩, ⟨Numerics.c148, 2, 0, 4, 0, 0, 0⟩, ⟨Numerics.c146, 2, 1, 2, 0, 0, 0⟩, ⟨Numerics.c161, 2, 1, 3, 0, 0, 0⟩, ⟨Numerics.c160, 2, 1, 4, 0, 0, 0⟩, ⟨Numerics.c148, 2, 2, 2, 0, 0, 0⟩, ⟨Numerics.c160, 2, 2, 3, 0, 0, 0⟩, ⟨Numerics.c148, 2, 2, 4, 0, 0, 0⟩]
lemma val_X2P (p y s a b e : ℝ) : tval p y s a b e LX2P = -2*Numerics.cc*(pt 0 p y s a b e).p^2*(pt 0 p y s a b e).s^2*(pt 0 p y s a b e).u*(pt 0 p y s a b e).v*(pt 0 p y s a b e).w := …  -- left out, as it's much like another proof
lemma rep_X2P (S : Slots) {l : ℕ} {f : Poly} (h : Coefs ⟨2, 2, 2, 2, 2, 2, 2, 2⟩ (Numerics.P l) f) (p y s a b e : ℝ) :
    Rep ![p, y, s, a, b, e] ⟨7, 6, 7, 2, 3, 2, 16, 3⟩ (Numerics.X2P l) (tval p y s a b e LX2P * (pt f p y s a b e).P) :=
  (rep_P S h p y s a b e).sten ⟨7, 6, 7, 2, 3, 2, 16, 3⟩ LX2P rfl
def LX2P04 : List Term := [⟨Numerics.c88, 2, 0, 2, 0, 1, 0⟩, ⟨Numerics.c72, 2, 0, 2, 0, 2, 0⟩, ⟨Numerics.c79, 2, 0, 3, 0, 1, 0⟩, ⟨Numerics.c82, 2, 0, 3, 0, 2, 0⟩, ⟨Numerics.c88, 2, 0, 4, 0, 1, 0⟩, ⟨Numerics.c72, 2, 0, 4, 0, 2, 0⟩, ⟨Numerics.c88, 2, 1, 1, 0, 1, 0⟩, ⟨Numerics.c72, 2, 1, 1, 0, 2, 0⟩, ⟨Numerics.c83, 2, 1, 2, 0, 1, 0⟩, ⟨Numerics.c92, 2, 1, 2, 0, 2, 0⟩, ⟨Numerics.c91, 2, 1, 3, 0, 1, 0⟩, ⟨Numerics.c144, 2, 1, 3, 0, 2, 0⟩, ⟨Numerics.c79, 2, 1, 4, 0, 1, 0⟩, ⟨Numerics.c82, 2, 1, 4, 0, 2, 0⟩, ⟨Numerics.c72, 2, 2, 1, 0, 1, 0⟩, ⟨Numerics.c88, 2, 2, 1, 0, 2, 0⟩, ⟨Numerics.c90, 2, 2, 2, 0, 1, 0⟩, ⟨Numerics.c89, 2, 2, 2, 0, 2, 0⟩, ⟨Numerics.c89, 2, 2, 3, 0, 1, 0⟩, ⟨Numerics.c90, 2, 2, 3, 0, 2, 0⟩, ⟨Numerics.c88, 2, 2, 4, 0, 1, 0⟩, ⟨Numerics.c72, 2, 2, 4, 0, 2, 0⟩]
lemma val_X2P04 (p y s a b e : ℝ) : tval p y s a b e LX2P04 = -2*(pt 0 p y s a b e).b*(pt 0 p y s a b e).p^2*(pt 0 p y s a b e).s*(pt 0 p y s a b e).u^2*(pt 0 p y s a b e).v*(pt 0 p y s a b e).w*((pt 0 p y s a b e).b - 1) := …  -- left out, as it's much like another proof
lemma rep_X2P04 (S : Slots) {l : ℕ} {f : Poly} (h : Coefs ⟨2, 2, 2, 2, 2, 2, 2, 2⟩ (Numerics.P l) f) (p y s a b e : ℝ) :
    Rep ![p, y, s, a, b, e] ⟨7, 6, 7, 2, 3, 2, 16, 3⟩ (Numerics.X2P04 l) (tval p y s a b e LX2P04 * (pt f p y s a b e).P2 0 4) :=
  (rep_P04 S h p y s a b e).sten ⟨7, 6, 7, 2, 3, 2, 16, 3⟩ LX2P04 rfl
def LX2P14 : List Term := [⟨Numerics.c72, 3, 0, 3, 0, 1, 0⟩, ⟨Numerics.c88, 3, 0, 3, 0, 2, 0⟩, ⟨Numerics.c82, 3, 0, 4, 0, 1, 0⟩, ⟨Numerics.c79, 3, 0, 4, 0, 2, 0⟩, ⟨Numerics.c72, 3, 0, 5, 0, 1, 0⟩, ⟨Numerics.c88, 3, 0, 5, 0, 2, 0⟩, ⟨Numerics.c92, 3, 1, 3, 0, 1, 0⟩, ⟨Numerics.c83, 3, 1, 3, 0, 2, 0⟩, ⟨Numerics.c163, 3, 1, 4, 0, 1, 0⟩, ⟨Numerics.c162, 3, 1, 4, 0, 2, 0⟩, ⟨Numerics.c92, 3, 1, 5, 0, 1, 0⟩, ⟨Numerics.c83, 3, 1, 5, 0, 2, 0⟩, ⟨Numerics.c81, 3, 2, 3, 0, 1, 0⟩, ⟨Numerics.c80, 3, 2, 3, 0, 2, 0⟩, ⟨Numerics.c165, 3, 2, 4, 0, 1, 0⟩, ⟨Numerics.c164, 3, 2, 4, 0, 2, 0⟩, ⟨Numerics.c81, 3, 2, 5, 0, 1, 0⟩, ⟨Numerics.c80, 3, 2, 5, 0, 2, 0⟩, ⟨Numerics.c92, 3, 3, 3, 0, 1, 0⟩, ⟨Numerics.c83, 3, 3, 3, 0, 2, 0⟩, ⟨Numerics.c163, 3, 3, 4, 0, 1, 0⟩, ⟨Numerics.c162, 3, 3, 4, 0, 2, 0⟩, ⟨Numerics.c92, 3, 3, 5, 0, 1, 0⟩, ⟨Numerics.c83, 3, 3, 5, 0, 2, 0⟩, ⟨Numerics.c72, 3, 4, 3, 0, 1, 0⟩, ⟨Numerics.c88, 3, 4, 3, 0, 2, 0⟩, ⟨Numerics.c82, 3, 4, 4, 0, 1, 0⟩, ⟨Numerics.c79, 3, 4, 4, 0, 2, 0⟩, ⟨Numerics.c72, 3, 4, 5, 0, 1, 0⟩, ⟨Numerics.c88, 3, 4, 5, 0, 2, 0⟩]
lemma val_X2P14 (p y s a b e : ℝ) : tval p y s a b e LX2P14 = 2*(pt 0 p y s a b e).b*(pt 0 p y s a b e).p^3*(pt 0 p y s a b e).s^3*(pt 0 p y s a b e).u^2*(pt 0 p y s a b e).v^4*((pt 0 p y s a b e).b - 1) := by
  simp only [LX2P14, tval, pt, Numerics.c162, Numerics.c163, Numerics.c164, Numerics.c165, Numerics.c72, Numerics.c79, Numerics.c80, Numerics.c81, Numerics.c82, Numerics.c83, Numerics.c88, Numerics.c92]; ring
lemma rep_X2P14 (S : Slots) {l : ℕ} {f : Poly} (h : Coefs ⟨2, 2, 2, 2, 2, 2, 2, 2⟩ (Numerics.P l) f) (p y s a b e : ℝ) :
    Rep ![p, y, s, a, b, e] ⟨7, 6, 7, 2, 3, 2, 16, 3⟩ (Numerics.X2P14 l) (tval p y s a b e LX2P14 * (pt f p y s a b e).P2 1 4) :=
  (rep_P14 S h p y s a b e).sten ⟨7, 6, 7, 2, 3, 2, 16, 3⟩ LX2P14 rfl
def LX2P4 : List Term := [⟨Numerics.c82, 1, 0, 2, 0, 0, 0⟩, ⟨Numerics.c72, 1, 0, 2, 0, 1, 0⟩, ⟨Numerics.c88, 1, 0, 2, 0, 2, 0⟩, ⟨Numerics.c83, 1, 0, 3, 0, 0, 0⟩, ⟨Numerics.c82, 1, 0, 3, 0, 1, 0⟩, ⟨Numerics.c79, 1, 0, 3, 0, 2, 0⟩, ⟨Numerics.c82, 1, 0, 4, 0, 0, 0⟩, ⟨Numerics.c72, 1, 0, 4, 0, 1, 0⟩, ⟨Numerics.c88, 1, 0, 4, 0, 2, 0⟩, ⟨Numerics.c82, 1, 1, 1, 0, 0, 0⟩, ⟨Numerics.c72, 1, 1, 1, 0, 1, 0⟩, ⟨Numerics.c88, 1, 1, 1, 0, 2, 0⟩, ⟨Numerics.c163, 1, 1, 2, 0, 0, 0⟩, ⟨Numerics.c92, 1, 1, 2, 0, 1, 0⟩, ⟨Numerics.c83, 1, 1, 2, 0, 2, 0⟩, ⟨Numerics.c192, 1, 1, 3, 0, 0, 0⟩, ⟨Numerics.c144, 1, 1, 3, 0,  … (2964 more characters)
lemma val_X2P4 (p y s a b e : ℝ) : tval p y s a b e LX2P4 = -2*(pt 0 p y s a b e).p*(pt 0 p y s a b e).s*(pt 0 p y s a b e).u*(pt 0 p y s a b e).v*(Numerics.ga*(pt 0 p y s a b e).b^2*(pt 0 p y s a b e).p^2*(pt 0 p y s a b e).s^2*(pt 0 p y s a b e).v - Numerics.ga*(pt 0 p y s a b e).b^2*(pt 0 p y s a b e).p*(pt 0 p y s a b e).s*(pt 0 p y s a b e).w - Numerics.ga*(pt 0 p y s a b e).b*(pt 0 p y s a b e).p^2*(pt 0 p y s a b e).s^2*(pt 0 p y s a b e).v + Numerics.ga*(pt 0 p y s a b e).b*(pt 0 p y s a b e).p*(pt 0 p y s a b e).s*(pt 0 p y s a b e).w + Numerics.ka*(pt 0 p y s a b e).b^2*(pt 0 p y s a b e).p^4*(pt 0 p y s a b e).s^3*(pt 0 p y s a b e).v^3 + Numerics.ka*(pt 0 p y s a b e).b^2*(pt 0 p y s a b e).p^2*(pt 0 p y s a b e).s^3*(pt 0 p y s a b e).v^3 + 2*Numerics.ka*(pt 0 p y s a b e).b^2*(pt 0 p y s a b e).p^2*(pt 0 p y s a b e).s*(pt 0 p y s a b e).v*(pt 0 p y s a b e).w + 2*Numerics.ka*(pt 0 p y s a b e).b^2*(pt 0 p y s a b e).p^2*(pt 0 p y s a b e).s*(pt 0 p y s a b e).w - 6*Numerics.ka*(pt 0 p y s a b e).b^2*(pt 0 p y s a b e).p*(pt 0 p y s a b e).s*(pt 0 p y s a b e).w - Numerics.ka*(pt 0 p y s a b e).b*(pt 0 p y s a b e).p^4*(pt 0 p y s a b e).s^3*(pt 0 p y s a b e).v^3 - Numerics.ka*(pt 0 p y s a b e).b*(pt 0 p y s a b e).p^2*(pt 0 p y s a b e).s^3*(pt 0 p y s a b e).v^3 - 2*Numerics.ka*(pt 0 p y s a b e).b*(pt 0 p y s a b e).p^2*(pt 0 p y s a b e).s*(pt 0 p y s a b e).v*(pt 0 p y s a b e).w - 2*Numerics.ka*(pt 0 p y s a b e).b*(pt 0 p y s a b e).p^2*(pt 0 p y s a b e).s*(pt 0 p y s a b e).w + 6*Numerics.ka*(pt 0 p y s a b e).b*(pt 0 p y s a b e).p*(pt 0 p y s a b e).s*(pt 0 p y s a b e).w + Numerics.nu*(pt 0 p y s a b e).b^2*(pt 0 p y s a b e).p^2*(pt 0 p y s a b e).s^2*(pt 0 p y s a b e).u*(pt 0 p y s a b e).v^2 - Numerics.nu*(pt 0 p y s a b e).b*(pt 0 p y s a b e).p^2*(pt 0 p y s a b e).s^2*(pt 0 p y s a b e).u*(pt 0 p y s a b e).v^2 - (pt 0 p y s a b e).b^2*(pt 0 p y s a b e).u*(pt 0 p y s a b e).w + (pt 0 p y s a b e).b*(pt 0 p y s a b e).u*(pt 0 p y s a b e).w - 2*(pt 0 p y s a b e).u*(pt 0 p y s a b e).w) := by
  simp only [LX2P4, tval, pt, Numerics.c102, Numerics.c144, Numerics.c159, Numerics.c163, Numerics.c166, Numerics.c167, Numerics.c168, Numerics.c169, Numerics.c170, Numerics.c171, Numerics.c172, Numerics.c173, Numerics.c174, Numerics.c175, Numerics.c176, Numerics.c177, Numerics.c178, Numerics.c179, Numerics.c180, Numerics.c181, Numerics.c182, Numerics.c183, Numerics.c184, Numerics.c185, Numerics.c186, Numerics.c187, Numerics.c188, Numerics.c189, Numerics.c190, Numerics.c191, Numerics.c192, Numerics.c26, Numerics.c31, Numerics.c64, Numerics.c65, Numerics.c66, Numerics.c67, Numerics.c72, Numerics.c76, Numerics.c77, Numerics.c78, Numerics.c79, Numerics.c80, Numerics.c81, Numerics.c82, Numerics.c83, Numerics.c88, Numerics.c89, Numerics.c90, Numerics.c91, Numerics.c92, Numerics.c95]; ring
lemma rep_X2P4 (S : Slots) {l : ℕ} {f : Poly} (h : Coefs ⟨2, 2, 2, 2, 2, 2, 2, 2⟩ (Numerics.P l) f) (p y s a b e : ℝ) :
    Rep ![p, y, s, a, b, e] ⟨7, 6, 7, 2, 3, 2, 16, 3⟩ (Numerics.X2P4 l) (tval p y s a b e LX2P4 * (pt f p y s a b e).P1 4) :=
  (rep_P4 S h p y s a b e).sten ⟨7, 6, 7, 2, 3, 2, 16, 3⟩ LX2P4 rfl
def LX2P44 : List Term := [⟨Numerics.c87, 0, 0, 2, 0, 1, 0⟩, ⟨Numerics.c84, 0, 0, 2, 0, 2, 0⟩, ⟨Numerics.c72, 0, 0, 3, 0, 1, 0⟩, ⟨Numerics.c88, 0, 0, 3, 0, 2, 0⟩, ⟨Numerics.c87, 0, 0, 4, 0, 1, 0⟩, ⟨Numerics.c84, 0, 0, 4, 0, 2, 0⟩, ⟨Numerics.c88, 0, 1, 1, 0, 1, 0⟩, ⟨Numerics.c72, 0, 1, 1, 0, 2, 0⟩, ⟨Numerics.c89, 0, 1, 2, 0, 1, 0⟩, ⟨Numerics.c90, 0, 1, 2, 0, 2, 0⟩, ⟨Numerics.c90, 0, 1, 3, 0, 1, 0⟩, ⟨Numerics.c89, 0, 1, 3, 0, 2, 0⟩, ⟨Numerics.c72, 0, 1, 4, 0, 1, 0⟩, ⟨Numerics.c88, 0, 1, 4, 0, 2, 0⟩, ⟨Numerics.c87, 0, 2, 0, 0, 1, 0⟩, ⟨Numerics.c84, 0, 2, 0, 0, 2, 0⟩, ⟨Numerics.c79, 0, 2, 1, 0, 1, 0⟩, ⟨Numerics.c82, 0, 2, 1, 0, 2, 0⟩, ⟨Numerics.c90, 0, 2, 2, 0, 1, 0⟩, ⟨Numerics.c89, 0, 2, 2, 0, 2, 0⟩, ⟨Numerics.c79, 0, 2, 3, 0, 1, 0⟩, ⟨Numerics.c82, 0, 2, 3, 0, 2, 0⟩, ⟨Numerics.c87, 0, 2, 4, 0, 1, 0⟩, ⟨Numerics.c84, 0, 2, 4, 0, 2, 0⟩, ⟨Numerics.c87, 2, 0, 2, 0, 1, 0⟩, ⟨Numerics.c84, 2, 0, 2, 0, 2, 0⟩, ⟨Numerics.c72, 2, 0, 3, 0, 1, 0⟩, ⟨Numerics.c88, 2, 0, 3, 0, 2, 0⟩, ⟨Numerics.c87, 2, 0, 4, 0, 1, 0⟩, ⟨Numerics.c84, 2, 0, 4, 0, 2, 0⟩, ⟨Numerics.c72, 2, 1, 2, 0, 1, 0⟩, ⟨Numerics.c88, 2, 1, 2, 0, 2, 0⟩, ⟨Numerics.c82, 2, 1, 3, 0, 1, 0⟩, ⟨Numerics.c79, 2, 1, 3, 0, 2, 0⟩, ⟨Numerics.c72, 2, 1, 4, 0, 1, 0⟩, ⟨Numerics.c88, 2, 1, 4, 0, 2, 0⟩, ⟨Numerics.c87, 2, 2, 2, 0, 1, 0⟩, ⟨Numerics.c84, 2, 2, 2, 0, 2, 0⟩, ⟨Numerics.c72, 2, 2, 3, 0, 1, 0⟩, ⟨Numerics.c88, 2, 2, 3, 0, 2, 0⟩, ⟨Numerics.c87, 2, 2, 4, 0, 1, 0⟩, ⟨Numerics.c84, 2, 2, 4, 0, 2, 0⟩]
lemma val_X2P44 (p y s a b e : ℝ) : tval p y s a b e LX2P44 = -(pt 0 p y s a b e).b*(pt 0 p y s a b e).u^2*((pt 0 p y s a b e).b - 1)*((pt 0 p y s a b e).p^2*(pt 0 p y s a b e).s^2*(pt 0 p y s a b e).v^2 + (pt 0 p y s a b e).w^2) := by
  simp only [LX2P44, tval, pt, Numerics.c72, Numerics.c79, Numerics.c82, Numerics.c84, Numerics.c87, Numerics.c88, Numerics.c89, Numerics.c90]; ring

-- Left out here: 9 repetitive declarations (rep_X2P44, rep_X2, LX3P, …, LX3P15).
lemma val_X3P15 (p y s a b e : ℝ) : tval p y s a b e LX3P15 = 2*(pt 0 p y s a b e).e*(pt 0 p y s a b e).p^2*(pt 0 p y s a b e).s^2*(pt 0 p y s a b e).u^2*(pt 0 p y s a b e).v^2*((pt 0 p y s a b e).e - 1)*((pt 0 p y s a b e).s*(pt 0 p y s a b e).v^2 + (pt 0 p y s a b e).w) := by
  simp only [LX3P15, tval, pt, Numerics.c122, Numerics.c130, Numerics.c131, Numerics.c132, Numerics.c144, Numerics.c193, Numerics.c194, Numerics.c195, Numerics.c196, Numerics.c197, Numerics.c198, Numerics.c199, Numerics.c200, Numerics.c72, Numerics.c79, Numerics.c82, Numerics.c83, Numerics.c88, Numerics.c91, Numerics.c92]; ring
lemma rep_X3P15 (S : Slots) {l : ℕ} {f : Poly} (h : Coefs ⟨2, 2, 2, 2, 2, 2, 2, 2⟩ (Numerics.P l) f) (p y s a b e : ℝ) :
    Rep ![p, y, s, a, b, e] ⟨6, 6, 7, 2, 2, 3, 15, 3⟩ (Numerics.X3P15 l) (tval p y s a b e LX3P15 * (pt f p y s a b e).P2 1 5) :=
  (rep_P15 S h p y s a b e).sten ⟨6, 6, 7, 2, 2, 3, 15, 3⟩ LX3P15 rfl
def LX3P25 : List Term := [⟨Numerics.c88, 2, 0, 3, 0, 0, 1⟩, ⟨Numerics.c72, 2, 0, 3, 0, 0, 2⟩, ⟨Numerics.c89, 2, 0, 4, 0, 0, 1⟩, ⟨Numerics.c90, 2, 0, 4, 0, 0, 2⟩, ⟨Numerics.c90, 2, 0, 5, 0, 0, 1⟩, ⟨Numerics.c89, 2, 0, 5, 0, 0, 2⟩, ⟨Numerics.c72, 2, 0, 6, 0, 0, 1⟩, ⟨Numerics.c88, 2, 0, 6, 0, 0, 2⟩, ⟨Numerics.c88, 2, 1, 2, 0, 0, 1⟩, ⟨Numerics.c72, 2, 1, 2, 0, 0, 2⟩, ⟨Numerics.c144, 2, 1, 3, 0, 0, 1⟩, ⟨Numerics.c91, 2, 1, 3, 0, 0, 2⟩, ⟨Numerics.c130, 2, 1, 4, 0, 0, 1⟩, ⟨Numerics.c132, 2, 1, 4, 0, 0, 2⟩, ⟨Numerics.c122, 2, 1, 5, 0, 0, 1⟩, ⟨Numerics.c131, 2, 1, 5, 0, 0, 2⟩, ⟨Numerics.c82, 2, 1, 6, 0, 0, 1⟩, ⟨Numerics.c79, 2, 1, 6, 0, 0, 2⟩, ⟨Numerics.c72, 2, 2, 2, 0, 0, 1⟩, ⟨Numerics.c88, 2, 2, 2, 0, 0, 2⟩, ⟨Numerics.c92, 2, 2, 3, 0, 0, 1⟩, ⟨Numerics.c83, 2, 2, 3, 0, 0, 2⟩, ⟨Numerics.c81, 2, 2, 4, 0, 0, 1⟩, ⟨Numerics.c80, 2, 2, 4, 0, 0, 2⟩, ⟨Numerics.c92, 2, 2, 5, 0, 0, 1⟩, ⟨Numerics.c83, 2, 2, 5, 0, 0, 2⟩, ⟨Numerics.c72, 2, 2, 6, 0, 0, 1⟩, ⟨Numerics.c88, 2, 2, 6, 0, 0, 2⟩]
lemma val_X3P25 (p y s a b e : ℝ) : tval p y s a b e LX3P25 = -2*(pt 0 p y s a b e).e*(pt 0 p y s a b e).p^2*(pt 0 p y s a b e).s^2*(pt 0 p y s a b e).u^3*(pt 0 p y s a b e).v*(pt 0 p y s a b e).w*((pt 0 p y s a b e).e - 1) := …  -- left out, as it's much like another proof
lemma rep_X3P25 (S : Slots) {l : ℕ} {f : Poly} (h : Coefs ⟨2, 2, 2, 2, 2, 2, 2, 2⟩ (Numerics.P l) f) (p y s a b e : ℝ) :
    Rep ![p, y, s, a, b, e] ⟨6, 6, 7, 2, 2, 3, 15, 3⟩ (Numerics.X3P25 l) (tval p y s a b e LX3P25 * (pt f p y s a b e).P2 2 5) :=
  (rep_P25 S h p y s a b e).sten ⟨6, 6, 7, 2, 2, 3, 15, 3⟩ LX3P25 rfl
def LX3P5 : List Term := [⟨Numerics.c82, 2, 0, 2, 0, 0, 0⟩, ⟨Numerics.c72, 2, 0, 2, 0, 0, 1⟩, ⟨Numerics.c88, 2, 0, 2, 0, 0, 2⟩, ⟨Numerics.c83, 2, 0, 3, 0, 0, 0⟩, ⟨Numerics.c233, 2, 0, 3, 0, 0, 1⟩, ⟨Numerics.c232, 2, 0, 3, 0, 0, 2⟩, ⟨Numerics.c82, 2, 0, 4, 0, 0, 0⟩, ⟨Numerics.c231, 2, 0, 4, 0, 0, 1⟩, ⟨Numerics.c230, 2, 0, 4, 0, 0, 2⟩, ⟨Numerics.c229, 2, 0, 5, 0, 0, 1⟩, ⟨Numerics.c228, 2, 0, 5, 0, 0, 2⟩, ⟨Numerics.c82, 2, 1, 1, 0, 0, 0⟩, ⟨Numerics.c72, 2, 1, 1, 0, 0, 1⟩, ⟨Numerics.c88, 2, 1, 1, 0, 0, 2⟩, ⟨Numerics.c163, 2, 1, 2, 0, 0, 0⟩, ⟨Numerics.c227, 2, 1, 2, 0, 0, 1⟩, ⟨Numerics.c226, 2, 1, 2, 0, 0, 2⟩, ⟨Numerics.c192, 2, 1, 3, 0, 0, 0⟩, ⟨Numerics.c225, 2, 1, 3, 0, 0, 1⟩, ⟨Numerics.c224, 2, 1, 3, 0, 0, 2⟩, ⟨Numerics.c83, 2, 1, 4, 0, 0, 0⟩, ⟨Numerics.c223, 2, 1, 4, 0, 0, 1⟩, ⟨Numerics.c222, 2, 1, 4, 0, 0, 2⟩, ⟨Numerics.c221, 2, 1, 5, 0, 0, 1⟩, ⟨Numerics.c220, 2, 1, 5, 0, 0, 2⟩, ⟨Numerics.c79, 2, 2, 1, 0, 0, 0⟩, ⟨Numerics.c88, 2, 2, 1, 0, 0, 1⟩, ⟨Numerics.c72, 2, 2, 1, 0, 0, 2⟩, ⟨Numerics.c80, 2, 2, 2, 0, 0, 0⟩, ⟨Numerics.c219, 2, 2, 2, 0, 0, 1⟩, ⟨Numerics.c218, 2, 2, 2, 0, 0, 2⟩, ⟨Numerics.c81, 2, 2, 3, 0, 0, 0⟩, ⟨Numerics.c217, 2, 2, 3, 0, 0, 1⟩, ⟨Numerics.c216, 2, 2, 3, 0, 0, 2⟩, ⟨Numerics.c82, 2, 2, 4, 0, 0, 0⟩, ⟨Numerics.c215, 2, 2, 4, 0, 0, 1⟩, ⟨Numerics.c214, 2, 2, 4, 0, 0, 2⟩, ⟨Numerics.c213, 2, 2, 5, 0, 0, 1⟩, ⟨Numerics.c212, 2, 2, 5, 0, 0, 2⟩, ⟨Numerics.c26, 2, 3, 2, 0, 0, 1⟩, ⟨Numerics.c64, 2, 3, 2, 0, 0, 2⟩, ⟨Numerics.c211, 2, 3, 3, 0, 0, 1⟩, ⟨Numerics.c210, 2, 3, 3, 0, 0, 2⟩, ⟨Numerics.c209, 2, 3, 4, 0, 0, 1⟩, ⟨Numerics.c208, 2, 3, 4, 0, 0, 2⟩, ⟨Numerics.c207, 2, 3, 5, 0, 0, 1⟩, ⟨Numerics.c206, 2, 3, 5, 0, 0, 2⟩, ⟨Numerics.c26, 2, 4, 4, 0, 0, 1⟩, ⟨Numerics.c64, 2, 4, 4, 0, 0, 2⟩, ⟨Numerics.c64, 2, 4, 5, 0, 0, 1⟩, ⟨Numerics.c26, 2, 4, 5, 0, 0, 2⟩, ⟨Numerics.c31, 4, 0, 3, 0, 0, 1⟩, ⟨Numerics.c67, 4, 0, 3, 0, 0, 2⟩, ⟨Numerics.c95, 4, 0, 4, 0, 0, 1⟩, ⟨Numerics.c102, 4, 0, 4, 0, 0, 2⟩, ⟨Numerics.c31, 4, 0, 5, 0, 0, 1⟩, ⟨Numerics.c67, 4, 0, 5, 0, 0, 2⟩, ⟨Numerics.c31, 4, 1, 2, 0, 0, 1⟩, ⟨Numerics.c67, 4, 1, 2, 0, 0, 2⟩, ⟨Numerics.c133, 4, 1, 3, 0, 0, 1⟩, ⟨Numerics.c100, 4, 1, 3, 0, 0, 2⟩, ⟨Numerics.c205, 4, 1, 4, 0, 0, 1⟩, ⟨Numerics.c98, 4, 1, 4, 0, 0, 2⟩, ⟨Numerics.c202, 4, 1, 5, 0, 0, 1⟩, ⟨Numerics.c49, 4, 1, 5, 0, 0, 2⟩, ⟨Numerics.c63, 4, 2, 2, 0, 0, 1⟩, ⟨Numerics.c62, 4, 2, 2, 0, 0, 2⟩, ⟨Numerics.c94, 4, 2, 3, 0, 0, 1⟩, ⟨Numerics.c203, 4, 2, 3, 0, 0, 2⟩, ⟨Numerics.c101, 4, 2, 4, 0, 0, 1⟩, ⟨Numerics.c204, 4, 2, 4, 0, 0, 2⟩, ⟨Numerics.c94, 4, 2, 5, 0, 0, 1⟩, ⟨Numerics.c203, 4, 2, 5, 0, 0, 2⟩, ⟨Numerics.c64, 4, 3, 2, 0, 0, 1⟩, ⟨Numerics.c26, 4, 3, 2, 0, 0, 2⟩, ⟨Numerics.c63, 4, 3, 3, 0, 0, 1⟩, ⟨Numerics.c62, 4, 3, 3, 0, 0, 2⟩, ⟨Numerics.c49, 4, 3, 4, 0, 0, 1⟩, ⟨Numerics.c202, 4, 3, 4, 0, 0, 2⟩, ⟨Numerics.c93, 4, 3, 5, 0, 0, 1⟩, ⟨Numerics.c201, 4, 3, 5, 0, 0, 2⟩, ⟨Numerics.c26, 4, 4, 4, 0, 0, 1⟩, ⟨Numerics.c64, 4, 4, 4, 0, 0, 2⟩, ⟨Numerics.c64, 4, 4, 5, 0, 0, 1⟩, ⟨Numerics.c26, 4, 4, 5, 0, 0, 2⟩]
lemma val_X3P5 (p y s a b e : ℝ) : tval p y s a b e LX3P5 = -2*(pt 0 p y s a b e).p^2*(pt 0 p y s a b e).s*(pt 0 p y s a b e).u*(pt 0 p y s a b e).v*(Numerics.ga*(pt 0 p y s a b e).e^2*(pt 0 p y s a b e).s^2*(pt 0 p y s a b e).v - Numerics.ga*(pt 0 p y s a b e).e^2*(pt 0 p y s a b e).s*(pt 0 p y s a b e).w - Numerics.ga*(pt 0 p y s a b e).e*(pt 0 p y s a b e).s^2*(pt 0 p y s a b e).v + Numerics.ga*(pt 0 p y s a b e).e*(pt 0 p y s a b e).s*(pt 0 p y s a b e).w + Numerics.ka*(pt 0 p y s a b e).e^2*(pt 0 p y s a b e).p^2*(pt 0 p y s a b e).s^3*(pt 0 p y s a b e).v^3 + Numerics.ka*(pt 0 p y s a b e).e^2*(pt 0 p y s a b e).p^2*(pt 0 p y s a b e).s^2*(pt 0 p y s a b e).v*(pt 0 p y s a b e).w - Numerics.ka*(pt 0 p y s a b e).e^2*(pt 0 p y s a b e).p^2*(pt 0 p y s a b e).s*(pt 0 p y s a b e).v*(pt 0 p y s a b e).w - Numerics.ka*(pt 0 p y s a b e).e^2*(pt 0 p y s a b e).p^2*(pt 0 p y s a b e).s*(pt 0 p y s a b e).w + Numerics.ka*(pt 0 p y s a b e).e^2*(pt 0 p y s a b e).s^3*(pt 0 p y s a b e).v^3 + Numerics.ka*(pt 0 p y s a b e).e^2*(pt 0 p y s a b e).s^2*(pt 0 p y s a b e).v*(pt 0 p y s a b e).w + Numerics.ka*(pt 0 p y s a b e).e^2*(pt 0 p y s a b e).s*(pt 0 p y s a b e).v*(pt 0 p y s a b e).w - 3*Numerics.ka*(pt 0 p y s a b e).e^2*(pt 0 p y s a b e).s*(pt 0 p y s a b e).w - Numerics.ka*(pt 0 p y s a b e).e*(pt 0 p y s a b e).p^2*(pt 0 p y s a b e).s^3*(pt 0 p y s a b e).v^3 - Numerics.ka*(pt 0 p y s a b e).e*(pt 0 p y s a b e).p^2*(pt 0 p y s a b e).s^2*(pt 0 p y s a b e).v*(pt 0 p y s a b e).w + Numerics.ka*(pt 0 p y s a b e).e*(pt 0 p y s a b e).p^2*(pt 0 p y s a b e).s*(pt 0 p y s a b e).v*(pt 0 p y s a b e).w + Numerics.ka*(pt 0 p y s a b e).e*(pt 0 p y s a b e).p^2*(pt 0 p y s a b e).s*(pt 0 p y s a b e).w - Numerics.ka*(pt 0 p y s a b e).e*(pt 0 p y s a b e).s^3*(pt 0 p y s a b e).v^3 - Numerics.ka*(pt 0 p y s a b e).e*(pt 0 p y s a b e).s^2*(pt 0 p y s a b e).v*(pt 0 p y s a b e).w - Numerics.ka*(pt 0 p y s a b e).e*(pt 0 p y s a b e).s*(pt 0 p y s a b e).v*(pt 0 p y s a b e).w + 3*Numerics.ka*(pt 0 p y s a b e).e*(pt 0 p y s a b e).s*(pt 0 p y s a b e).w - Numerics.mu*(pt 0 p y s a b e).e^2*(pt 0 p y s a b e).s*(pt 0 p y s a b e).u*(pt 0 p y s a b e).w + Numerics.mu*(pt 0 p y s a b e).e*(pt 0 p y s a b e).s*(pt 0 p y s a b e).u*(pt 0 p y s a b e).w + Numerics.nu*(pt 0 p y s a b e).e^2*(pt 0 p y s a b e).s^2*(pt 0 p y s a b e).u*(pt 0 p y s a b e).v^2 - Numerics.nu*(pt 0 p y s a b e).e*(pt 0 p y s a b e).s^2*(pt 0 p y s a b e).u*(pt 0 p y s a b e).v^2 - (pt 0 p y s a b e).e^2*(pt 0 p y s a b e).u*(pt 0 p y s a b e).w + (pt 0 p y s a b e).e*(pt 0 p y s a b e).u*(pt 0 p y s a b e).w - 2*(pt 0 p y s a b e).u*(pt 0 p y s a b e).w) := …  -- left out, as it's much like another proof
lemma rep_X3P5 (S : Slots) {l : ℕ} {f : Poly} (h : Coefs ⟨2, 2, 2, 2, 2, 2, 2, 2⟩ (Numerics.P l) f) (p y s a b e : ℝ) :
    Rep ![p, y, s, a, b, e] ⟨6, 6, 7, 2, 2, 3, 15, 3⟩ (Numerics.X3P5 l) (tval p y s a b e LX3P5 * (pt f p y s a b e).P1 5) :=
  (rep_P5 S h p y s a b e).sten ⟨6, 6, 7, 2, 2, 3, 15, 3⟩ LX3P5 rfl
def LX3P55 : List Term := [⟨Numerics.c88, 2, 0, 2, 0, 0, 1⟩, ⟨Numerics.c72, 2, 0, 2, 0, 0, 2⟩, ⟨Numerics.c79, 2, 0, 3, 0, 0, 1⟩, ⟨Numerics.c82, 2, 0, 3, 0, 0, 2⟩, ⟨Numerics.c88, 2, 0, 4, 0, 0, 1⟩, ⟨Numerics.c72, 2, 0, 4, 0, 0, 2⟩, ⟨Numerics.c88, 2, 1, 1, 0, 0, 1⟩, ⟨Numerics.c72, 2, 1, 1, 0, 0, 2⟩, ⟨Numerics.c83, 2, 1, 2, 0, 0, 1⟩, ⟨Numerics.c92, 2, 1, 2, 0, 0, 2⟩, ⟨Numerics.c91, 2, 1, 3, 0, 0, 1⟩, ⟨Numerics.c144, 2, 1, 3, 0, 0, 2⟩, ⟨Numerics.c79, 2, 1, 4, 0, 0, 1⟩, ⟨Numerics.c82, 2, 1, 4, 0, 0, 2⟩, ⟨Numerics.c87, 2, 2, 0, 0, 0, 1⟩, ⟨Numerics.c84, 2, 2, 0, 0, 0, 2⟩, ⟨Numerics.c79, 2, 2, 1, 0, 0, 1⟩, ⟨Numerics.c82, 2, 2, 1, 0, 0, 2⟩, ⟨Numerics.c127, 2, 2, 2, 0, 0, 1⟩, ⟨Numerics.c234, 2, 2, 2, 0, 0, 2⟩, ⟨Numerics.c89, 2, 2, 3, 0, 0, 1⟩, ⟨Numerics.c90, 2, 2, 3, 0, 0, 2⟩, ⟨Numerics.c88, 2, 2, 4, 0, 0, 1⟩, ⟨Numerics.c72, 2, 2, 4, 0, 0, 2⟩]
lemma val_X3P55 (p y s a b e : ℝ) : tval p y s a b e LX3P55 = -(pt 0 p y s a b e).e*(pt 0 p y s a b e).p^2*(pt 0 p y s a b e).u^2*((pt 0 p y s a b e).e - 1)*((pt 0 p y s a b e).s^2*(pt 0 p y s a b e).v^2 + (pt 0 p y s a b e).w^2) := …  -- left out, as it's much like another proof
lemma rep_X3P55 (S : Slots) {l : ℕ} {f : Poly} (h : Coefs ⟨2, 2, 2, 2, 2, 2, 2, 2⟩ (Numerics.P l) f) (p y s a b e : ℝ) :
    Rep ![p, y, s, a, b, e] ⟨6, 6, 7, 2, 2, 3, 15, 3⟩ (Numerics.X3P55 l) (tval p y s a b e LX3P55 * (pt f p y s a b e).P2 5 5) :=
  (rep_P55 S h p y s a b e).sten ⟨6, 6, 7, 2, 2, 3, 15, 3⟩ LX3P55 rfl
lemma rep_X3 (S : Slots) {l : ℕ} {f : Poly} (h : Coefs ⟨2, 2, 2, 2, 2, 2, 2, 2⟩ (Numerics.P l) f) (p y s a b e : ℝ) :
    Rep ![p, y, s, a, b, e] ⟨6, 6, 7, 2, 2, 3, 15, 3⟩ (Numerics.X3 l) (X3 par (pt f p y s a b e)) := …  -- left out, as it's much like another proof
def LY1P45 : List Term := [⟨Numerics.c87, 2, 0, 3, 0, 0, 2⟩, ⟨Numerics.c87, 2, 0, 3, 0, 1, 0⟩, ⟨Numerics.c72, 2, 0, 3, 0, 1, 2⟩, ⟨Numerics.c84, 2, 0, 3, 1, 0, 0⟩, ⟨Numerics.c87, 2, 1, 2, 0, 0, 1⟩, ⟨Numerics.c87, 2, 1, 2, 0, 1, 0⟩, ⟨Numerics.c72, 2, 1, 2, 0, 1, 1⟩, ⟨Numerics.c84, 2, 1, 2, 1, 0, 0⟩, ⟨Numerics.c86, 2, 1, 3, 0, 0, 2⟩, ⟨Numerics.c86, 2, 1, 3, 0, 1, 0⟩, ⟨Numerics.c90, 2, 1, 3, 0, 1, 2⟩, ⟨Numerics.c85, 2, 1, 3, 1, 0, 0⟩, ⟨Numerics.c72, 2, 2, 2, 0, 0, 1⟩, ⟨Numerics.c72, 2, 2, 2, 0, 1, 0⟩, ⟨Numerics.c82, 2, 2, 2, 0, 1, 1⟩, ⟨Numerics.c88, 2, 2, 2, 1, 0, 0⟩, ⟨Numerics.c85, 2, 2, 3, 0, 0, 2⟩, ⟨Numerics.c85, 2, 2, 3, 0, 1, 0⟩, ⟨Numerics.c89, 2, 2, 3, 0, 1, 2⟩, ⟨Numerics.c86, 2, 2, 3, 1, 0, 0⟩, ⟨Numerics.c87, 2, 3, 2, 0, 0, 1⟩, ⟨Numerics.c87, 2, 3, 2, 0, 1, 0⟩, ⟨Numerics.c72, 2, 3, 2, 0, 1, 1⟩, ⟨Numerics.c84, 2, 3, 2, 1, 0, 0⟩, ⟨Numerics.c84, 2, 3, 3, 0, 0, 2⟩, ⟨Numerics.c84, 2, 3, 3, 0, 1, 0⟩, ⟨Numerics.c88, 2, 3, 3, 0, 1, 2⟩, ⟨Numerics.c87, 2, 3, 3, 1, 0, 0⟩, ⟨Numerics.c84, 3, 0, 3, 0, 1, 0⟩, ⟨Numerics.c88, 3, 0, 3, 0, 1, 1⟩, ⟨Numerics.c87, 3, 0, 3, 0, 2, 0⟩, ⟨Numerics.c72, 3, 0, 3, 0, 2, 1⟩, ⟨Numerics.c87, 3, 0, 3, 1, 0, 0⟩, ⟨Numerics.c84, 3, 0, 3, 2, 0, 0⟩, ⟨Numerics.c87, 3, 1, 2, 1, 0, 0⟩, ⟨Numerics.c84, 3, 1, 2, 2, 0, 0⟩, ⟨Numerics.c85, 3, 1, 3, 0, 1, 0⟩, ⟨Numerics.c89, 3, 1, 3, 0, 1, 1⟩, ⟨Numerics.c86, 3, 1, 3, 0, 2, 0⟩, ⟨Numerics.c90, 3, 1, 3, 0, 2, 1⟩, ⟨Numerics.c86, 3, 1, 3, 1, 0, 0⟩, ⟨Numerics.c85, 3, 1, 3, 2, 0, 0⟩, ⟨Numerics.c72, 3, 2, 2, 1, 0, 0⟩, ⟨Numerics.c88, 3, 2, 2, 2, 0, 0⟩, ⟨Numerics.c86, 3, 2, 3, 0, 1, 0⟩, ⟨Numerics.c90, 3, 2, 3, 0, 1, 1⟩, ⟨Numerics.c85, 3, 2, 3, 0, 2, 0⟩, ⟨Numerics.c89, 3, 2, 3, 0, 2, 1⟩, ⟨Numerics.c85, 3, 2, 3, 1, 0, 0⟩, ⟨Numerics.c86, 3, 2, 3, 2, 0, 0⟩, ⟨Numerics.c87, 3, 3, 2, 1, 0, 0⟩, ⟨Numerics.c84, 3, 3, 2, 2, 0, 0⟩, ⟨Numerics.c87, 3, 3, 3, 0, 1, 0⟩, ⟨Numerics.c72, 3, 3, 3, 0, 1, 1⟩, ⟨Numerics.c84, 3, 3, 3, 0, 2, 0⟩, ⟨Numerics.c88, 3, 3, 3, 0, 2, 1⟩, ⟨Numerics.c84, 3, 3, 3, 1, 0, 0⟩, ⟨Numerics.c87, 3, 3, 3, 2, 0, 0⟩]
lemma val_Y1P45 (p y s a b e : ℝ) : tval p y s a b e LY1P45 = (pt 0 p y s a b e).p*(pt 0 p y s a b e).s^2*(pt 0 p y s a b e).v^2*(-(pt 0 p y s a b e).A^2*(pt 0 p y s a b e).w - 4*(pt 0 p y s a b e).B*(pt 0 p y s a b e).e^2 + 4*(pt 0 p y s a b e).B*(pt 0 p y s a b e).e - 4*(pt 0 p y s a b e).C*(pt 0 p y s a b e).b^2*(pt 0 p y s a b e).p^2 + 4*(pt 0 p y s a b e).C*(pt 0 p y s a b e).b*(pt 0 p y s a b e).p^2 + 4*(pt 0 p y s a b e).b^2*(pt 0 p y s a b e).p^2*(pt 0 p y s a b e).w - 8*(pt 0 p y s a b e).b*(pt 0 p y s a b e).e*(pt 0 p y s a b e).p*(pt 0 p y s a b e).w - 4*(pt 0 p y s a b e).b*(pt 0 p y s a b e).p^2*(pt 0 p y s a b e).w + 4*(pt 0 p y s a b e).b*(pt 0 p y s a b e).p*(pt 0 p y s a b e).w + 4*(pt 0 p y s a b e).e^2*(pt 0 p y s a b e).w + 4*(pt 0 p y s a b e).e*(pt 0 p y s a b e).p*(pt 0 p y s a b e).w - 4*(pt 0 p y s a b e).e*(pt 0 p y s a b e).w + (pt 0 p y s a b e).p^2*(pt 0 p y s a b e).w - 2*(pt 0 p y s a b e).p*(pt 0 p y s a b e).w + (pt 0 p y s a b e).w)/4 := by
  simp only [LY1P45, tval, pt, Numerics.c72, Numerics.c82, Numerics.c84, Numerics.c85, Numerics.c86, Numerics.c87, Numerics.c88, Numerics.c89, Numerics.c90]; ring
lemma rep_Y1P45 (S : Slots) {l : ℕ} {f : Poly} (h : Coefs ⟨2, 2, 2, 2, 2, 2, 2, 2⟩ (Numerics.P l) f) (p y s a b e : ℝ) :
    Rep ![p, y, s, a, b, e] ⟨5, 5, 5, 4, 3, 3, 11, 3⟩ (Numerics.Y1P45 l) (tval p y s a b e LY1P45 * (pt f p y s a b e).P2 4 5) :=
  (rep_P45 S h p y s a b e).sten ⟨5, 5, 5, 4, 3, 3, 11, 3⟩ LY1P45 rfl
lemma rep_Y1 (S : Slots) {l : ℕ} {f : Poly} (h : Coefs ⟨2, 2, 2, 2, 2, 2, 2, 2⟩ (Numerics.P l) f) (p y s a b e : ℝ) :
    Rep ![p, y, s, a, b, e] ⟨5, 5, 5, 4, 3, 3, 11, 3⟩ (Numerics.Y1 l) (Y1 par (pt f p y s a b e)) :=
  ((rep_Y1P45 S h p y s a b e).memo S (by decide)).cast (by simp only [val_Y1P45]; rfl)
def LY2P35 : List Term := [⟨Numerics.c87, 2, 0, 2, 0, 0, 2⟩, ⟨Numerics.c84, 2, 0, 2, 0, 1, 0⟩, ⟨Numerics.c87, 2, 0, 2, 1, 0, 0⟩, ⟨Numerics.c72, 2, 0, 2, 1, 0, 2⟩, ⟨Numerics.c87, 2, 1, 1, 0, 0, 1⟩, ⟨Numerics.c87, 2, 1, 1, 0, 0, 2⟩, ⟨Numerics.c72, 2, 1, 1, 0, 1, 0⟩, ⟨Numerics.c88, 2, 1, 1, 1, 0, 0⟩, ⟨Numerics.c72, 2, 1, 1, 1, 0, 1⟩, ⟨Numerics.c72, 2, 1, 1, 1, 0, 2⟩, ⟨Numerics.c72, 2, 1, 2, 0, 0, 2⟩, ⟨Numerics.c88, 2, 1, 2, 0, 1, 0⟩, ⟨Numerics.c72, 2, 1, 2, 1, 0, 0⟩, ⟨Numerics.c82, 2, 1, 2, 1, 0, 2⟩, ⟨Numerics.c87, 2, 2, 0, 0, 0, 1⟩, ⟨Numerics.c84, 2, 2, 0, 0, 1, 0⟩, ⟨Numerics.c87, 2, 2, 0, 1, 0, 0⟩, ⟨Numerics.c72, 2, 2, 0, 1, 0, 1⟩, ⟨Numerics.c84, 2, 2, 1, 0, 0, 1⟩, ⟨Numerics.c84, 2, 2, 1, 0, 0, 2⟩, ⟨Numerics.c88, 2, 2, 1, 0, 1, 0⟩, ⟨Numerics.c72, 2, 2, 1, 1, 0, 0⟩, ⟨Numerics.c88, 2, 2, 1, 1, 0, 1⟩, ⟨Numerics.c88, 2, 2, 1, 1, 0, 2⟩, ⟨Numerics.c87, 2, 2, 2, 0, 0, 2⟩, ⟨Numerics.c84, 2, 2, 2, 0, 1, 0⟩, ⟨Numerics.c87, 2, 2, 2, 1, 0, 0⟩, ⟨Numerics.c72, 2, 2, 2, 1, 0, 2⟩, ⟨Numerics.c87, 3, 0, 2, 0, 1, 0⟩, ⟨Numerics.c84, 3, 0, 2, 0, 2, 0⟩, ⟨Numerics.c84, 3, 0, 2, 1, 0, 0⟩, ⟨Numerics.c72, 3, 0, 2, 1, 0, 1⟩, ⟨Numerics.c82, 3, 0, 2, 1, 0, 2⟩, ⟨Numerics.c87, 3, 0, 2, 2, 0, 0⟩, ⟨Numerics.c88, 3, 0, 2, 2, 0, 1⟩, ⟨Numerics.c79, 3, 0, 2, 2, 0, 2⟩, ⟨Numerics.c87, 3, 1, 1, 0, 1, 0⟩, ⟨Numerics.c84, 3, 1, 1, 0, 2, 0⟩, ⟨Numerics.c72, 3, 1, 1, 1, 0, 0⟩, ⟨Numerics.c82, 3, 1, 1, 1, 0, 2⟩, ⟨Numerics.c88, 3, 1, 1, 2, 0, 0⟩, ⟨Numerics.c79, 3, 1, 1, 2, 0, 2⟩, ⟨Numerics.c72, 3, 1, 2, 0, 1, 0⟩, ⟨Numerics.c88, 3, 1, 2, 0, 2, 0⟩, ⟨Numerics.c88, 3, 1, 2, 1, 0, 0⟩, ⟨Numerics.c82, 3, 1, 2, 1, 0, 1⟩, ⟨Numerics.c83, 3, 1, 2, 1, 0, 2⟩, ⟨Numerics.c72, 3, 1, 2, 2, 0, 0⟩, ⟨Numerics.c79, 3, 1, 2, 2, 0, 1⟩, ⟨Numerics.c92, 3, 1, 2, 2, 0, 2⟩, ⟨Numerics.c84, 3, 2, 0, 1, 0, 0⟩, ⟨Numerics.c88, 3, 2, 0, 1, 0, 1⟩, ⟨Numerics.c87, 3, 2, 0, 2, 0, 0⟩, ⟨Numerics.c72, 3, 2, 0, 2, 0, 1⟩, ⟨Numerics.c84, 3, 2, 1, 0, 1, 0⟩, ⟨Numerics.c87, 3, 2, 1, 0, 2, 0⟩, ⟨Numerics.c88, 3, 2, 1, 1, 0, 0⟩, ⟨Numerics.c79, 3, 2, 1, 1, 0, 2⟩, ⟨Numerics.c72, 3, 2, 1, 2, 0, 0⟩, ⟨Numerics.c82, 3, 2, 1, 2, 0, 2⟩, ⟨Numerics.c87, 3, 2, 2, 0, 1, 0⟩, ⟨Numerics.c84, 3, 2, 2, 0, 2, 0⟩, ⟨Numerics.c84, 3, 2, 2, 1, 0, 0⟩, ⟨Numerics.c72, 3, 2, 2, 1, 0, 1⟩, ⟨Numerics.c82, 3, 2, 2, 1, 0, 2⟩, ⟨Numerics.c87, 3, 2, 2, 2, 0, 0⟩, ⟨Numerics.c88, 3, 2, 2, 2, 0, 1⟩, ⟨Numerics.c79, 3, 2, 2, 2, 0, 2⟩]
lemma val_Y2P35 (p y s a b e : ℝ) : tval p y s a b e LY2P35 = -(pt 0 p y s a b e).p*(pt 0 p y s a b e).w*(-(pt 0 p y s a b e).A^2*(pt 0 p y s a b e).s*(pt 0 p y s a b e).v + 4*(pt 0 p y s a b e).A*(pt 0 p y s a b e).C*(pt 0 p y s a b e).e - 2*(pt 0 p y s a b e).A*(pt 0 p y s a b e).C - 4*(pt 0 p y s a b e).A*(pt 0 p y s a b e).e^2*(pt 0 p y s a b e).s*(pt 0 p y s a b e).v + 4*(pt 0 p y s a b e).A*(pt 0 p y s a b e).e*(pt 0 p y s a b e).s*(pt 0 p y s a b e).v + 2*(pt 0 p y s a b e).B*(pt 0 p y s a b e).b*(pt 0 p y s a b e).p - 2*(pt 0 p y s a b e).B*(pt 0 p y s a b e).e - (pt 0 p y s a b e).B*(pt 0 p y s a b e).p + (pt 0 p y s a b e).B + 8*(pt 0 p y s a b e).C*(pt 0 p y s a b e).a^2*(pt 0 p y s a b e).e*(pt 0 p y s a b e).p^2 - 4*(pt 0 p y s a b e).C*(pt 0 p y s a b e).a^2*(pt 0 p y s a b e).p^2 - 8*(pt 0 p y s a b e).C*(pt 0 p y s a b e).a*(pt 0 p y s a b e).e*(pt 0 p y s a b e).p^2 + 4*(pt 0 p y s a b e).C*(pt 0 p y s a b e).a*(pt 0 p y s a b e).p^2 + 2*(pt 0 p y s a b e).C*(pt 0 p y s a b e).b*(pt 0 p y s a b e).p - 2*(pt 0 p y s a b e).C*(pt 0 p y s a b e).e - (pt 0 p y s a b e).C*(pt 0 p y s a b e).p + (pt 0 p y s a b e).C)/4 := by
  simp only [LY2P35, tval, pt, Numerics.c72, Numerics.c79, Numerics.c82, Numerics.c83, Numerics.c84, Numerics.c87, Numerics.c88, Numerics.c92]; ring
lemma rep_Y2P35 (S : Slots) {l : ℕ} {f : Poly} (h : Coefs ⟨2, 2, 2, 2, 2, 2, 2, 2⟩ (Numerics.P l) f) (p y s a b e : ℝ) :
    Rep ![p, y, s, a, b, e] ⟨5, 4, 4, 3, 4, 3, 9, 4⟩ (Numerics.Y2P35 l) (tval p y s a b e LY2P35 * (pt f p y s a b e).P2 3 5) :=
  (rep_P35 S h p y s a b e).sten ⟨5, 4, 4, 3, 4, 3, 9, 4⟩ LY2P35 rfl
lemma rep_Y2 (S : Slots) {l : ℕ} {f : Poly} (h : Coefs ⟨2, 2, 2, 2, 2, 2, 2, 2⟩ (Numerics.P l) f) (p y s a b e : ℝ) :
    Rep ![p, y, s, a, b, e] ⟨5, 4, 4, 3, 4, 3, 9, 4⟩ (Numerics.Y2 l) (Y2 par (pt f p y s a b e)) :=
  ((rep_Y2P35 S h p y s a b e).memo S (by decide)).cast (by simp only [val_Y2P35]; rfl)
def LY3P34 : List Term := [⟨Numerics.c84, 0, 0, 2, 0, 0, 2⟩, ⟨Numerics.c87, 0, 0, 2, 0, 1, 0⟩, ⟨Numerics.c87, 0, 0, 2, 1, 0, 0⟩, ⟨Numerics.c72, 0, 0, 2, 1, 1, 0⟩, ⟨Numerics.c84, 0, 1, 1, 0, 0, 1⟩, ⟨Numerics.c84, 0, 1, 1, 0, 0, 2⟩, ⟨Numerics.c88, 0, 1, 1, 0, 1, 0⟩, ⟨Numerics.c88, 0, 1, 1, 1, 0, 0⟩, ⟨Numerics.c79, 0, 1, 1, 1, 1, 0⟩, ⟨Numerics.c88, 0, 1, 2, 0, 0, 2⟩, ⟨Numerics.c72, 0, 1, 2, 0, 1, 0⟩, ⟨Numerics.c72, 0, 1, 2, 1, 0, 0⟩, ⟨Numerics.c82, 0, 1, 2, 1, 1, 0⟩, ⟨Numerics.c84, 0, 2, 0, 0, 0, 1⟩, ⟨Numerics.c87, 0, 2, 0, 0, 1, 0⟩, ⟨Numerics.c87, 0, 2, 0, 1, 0, 0⟩, ⟨Numerics.c72, 0, 2, 0, 1, 1, 0⟩, ⟨Numerics.c87, 0, 2, 1, 0, 0, 1⟩, ⟨Numerics.c87, 0, 2, 1, 0, 0, 2⟩, ⟨Numerics.c72, 0, 2, 1, 0, 1, 0⟩, ⟨Numerics.c72, 0, 2, 1, 1, 0, 0⟩, ⟨Numerics.c82, 0, 2, 1, 1, 1, 0⟩, ⟨Numerics.c84, 0, 2, 2, 0, 0, 2⟩, ⟨Numerics.c87, 0, 2, 2, 0, 1, 0⟩, ⟨Numerics.c87, 0, 2, 2, 1, 0, 0⟩, ⟨Numerics.c72, 0, 2, 2, 1, 1, 0⟩, ⟨Numerics.c84, 1, 0, 2, 0, 1, 0⟩, ⟨Numerics.c87, 1, 0, 2, 0, 2, 0⟩, ⟨Numerics.c84, 1, 0, 2, 1, 0, 0⟩, ⟨Numerics.c82, 1, 0, 2, 1, 1, 0⟩, ⟨Numerics.c72, 1, 0, 2, 1, 2, 0⟩, ⟨Numerics.c87, 1, 0, 2, 2, 0, 0⟩, ⟨Numerics.c72, 1, 0, 2, 2, 1, 0⟩, ⟨Numerics.c84, 1, 1, 1, 0, 1, 0⟩, ⟨Numerics.c87, 1, 1, 1, 0, 2, 0⟩, ⟨Numerics.c72, 1, 1, 1, 1, 0, 0⟩, ⟨Numerics.c90, 1, 1, 1, 1, 1, 0⟩, ⟨Numerics.c72, 1, 1, 1, 1, 2, 0⟩, ⟨Numerics.c88, 1, 1, 1, 2, 0, 0⟩, ⟨Numerics.c79, 1, 1, 1, 2, 1, 0⟩, ⟨Numerics.c88, 1, 1, 2, 0, 1, 0⟩, ⟨Numerics.c72, 1, 1, 2, 0, 2, 0⟩, ⟨Numerics.c88, 1, 1, 2, 1, 0, 0⟩, ⟨Numerics.c83, 1, 1, 2, 1, 1, 0⟩, ⟨Numerics.c82, 1, 1, 2, 1, 2, 0⟩, ⟨Numerics.c72, 1, 1, 2, 2, 0, 0⟩, ⟨Numerics.c82, 1, 1, 2, 2, 1, 0⟩, ⟨Numerics.c84, 1, 2, 0, 1, 0, 0⟩, ⟨Numerics.c88, 1, 2, 0, 1, 1, 0⟩, ⟨Numerics.c87, 1, 2, 0, 2, 0, 0⟩, ⟨Numerics.c72, 1, 2, 0, 2, 1, 0⟩, ⟨Numerics.c87, 1, 2, 1, 0, 1, 0⟩, ⟨Numerics.c84, 1, 2, 1, 0, 2, 0⟩, ⟨Numerics.c88, 1, 2, 1, 1, 0, 0⟩, ⟨Numerics.c89, 1, 2, 1, 1, 1, 0⟩, ⟨Numerics.c88, 1, 2, 1, 1, 2, 0⟩, ⟨Numerics.c72, 1, 2, 1, 2, 0, 0⟩, ⟨Numerics.c82, 1, 2, 1, 2, 1, 0⟩, ⟨Numerics.c84, 1, 2, 2, 0, 1, 0⟩, ⟨Numerics.c87, 1, 2, 2, 0, 2, 0⟩, ⟨Numerics.c84, 1, 2, 2, 1, 0, 0⟩, ⟨Numerics.c82, 1, 2, 2, 1, 1, 0⟩, ⟨Numerics.c72, 1, 2, 2, 1, 2, 0⟩, ⟨Numerics.c87, 1, 2, 2, 2, 0, 0⟩, ⟨Numerics.c72, 1, 2, 2, 2, 1, 0⟩]
lemma val_Y3P34 (p y s a b e : ℝ) : tval p y s a b e LY3P34 = (pt 0 p y s a b e).w*((pt 0 p y s a b e).A^2*(pt 0 p y s a b e).s*(pt 0 p y s a b e).v - 8*(pt 0 p y s a b e).A*(pt 0 p y s a b e).B*(pt 0 p y s a b e).a*(pt 0 p y s a b e).b + 4*(pt 0 p y s a b e).A*(pt 0 p y s a b e).B*(pt 0 p y s a b e).a + 4*(pt 0 p y s a b e).A*(pt 0 p y s a b e).B*(pt 0 p y s a b e).b - 2*(pt 0 p y s a b e).A*(pt 0 p y s a b e).B + 8*(pt 0 p y s a b e).A*(pt 0 p y s a b e).a*(pt 0 p y s a b e).b^2*(pt 0 p y s a b e).p*(pt 0 p y s a b e).s*(pt 0 p y s a b e).v - 8*(pt 0 p y s a b e).A*(pt 0 p y s a b e).a*(pt 0 p y s a b e).b*(pt 0 p y s a b e).p*(pt 0 p y s a b e).s*(pt 0 p y s a b e).v - 4*(pt 0 p y s a b e).A*(pt 0 p y s a b e).b^2*(pt 0 p y s a b e).p*(pt 0 p y s a b e).s*(pt 0 p y s a b e).v + 4*(pt 0 p y s a b e).A*(pt 0 p y s a b e).b*(pt 0 p y s a b e).p*(pt 0 p y s a b e).s*(pt 0 p y s a b e).v + 8*(pt 0 p y s a b e).B*(pt 0 p y s a b e).a^2*(pt 0 p y s a b e).b*(pt 0 p y s a b e).p - 4*(pt 0 p y s a b e).B*(pt 0 p y s a b e).a^2*(pt 0 p y s a b e).p - 8*(pt 0 p y s a b e).B*(pt 0 p y s a b e).a*(pt 0 p y s a b e).b*(pt 0 p y s a b e).p + 4*(pt 0 p y s a b e).B*(pt 0 p y s a b e).a*(pt 0 p y s a b e).p + 2*(pt 0 p y s a b e).B*(pt 0 p y s a b e).b*(pt 0 p y s a b e).p - 2*(pt 0 p y s a b e).B*(pt 0 p y s a b e).e - (pt 0 p y s a b e).B*(pt 0 p y s a b e).p + (pt 0 p y s a b e).B + 2*(pt 0 p y s a b e).C*(pt 0 p y s a b e).b*(pt 0 p y s a b e).p - 2*(pt 0 p y s a b e).C*(pt 0 p y s a b e).e - (pt 0 p y s a b e).C*(pt 0 p y s a b e).p + (pt 0 p y s a b e).C)/4 := by
  simp only [LY3P34, tval, pt, Numerics.c72, Numerics.c79, Numerics.c82, Numerics.c83, Numerics.c84, Numerics.c87, Numerics.c88, Numerics.c89, Numerics.c90]; ring
lemma rep_Y3P34 (S : Slots) {l : ℕ} {f : Poly} (h : Coefs ⟨2, 2, 2, 2, 2, 2, 2, 2⟩ (Numerics.P l) f) (p y s a b e : ℝ) :
    Rep ![p, y, s, a, b, e] ⟨3, 4, 4, 3, 3, 4, 7, 3⟩ (Numerics.Y3P34 l) (tval p y s a b e LY3P34 * (pt f p y s a b e).P2 3 4) :=
  (rep_P34 S h p y s a b e).sten ⟨3, 4, 4, 3, 3, 4, 7, 3⟩ LY3P34 rfl
lemma rep_Y3 (S : Slots) {l : ℕ} {f : Poly} (h : Coefs ⟨2, 2, 2, 2, 2, 2, 2, 2⟩ (Numerics.P l) f) (p y s a b e : ℝ) :
    Rep ![p, y, s, a, b, e] ⟨3, 4, 4, 3, 3, 4, 7, 3⟩ (Numerics.Y3 l) (Y3 par (pt f p y s a b e)) :=
  ((rep_Y3P34 S h p y s a b e).memo S (by decide)).cast (by simp only [val_Y3P34]; rfl)
def LF1P : List Term := [⟨Numerics.c149, 0, 0, 3, 0, 0, 1⟩, ⟨Numerics.c68, 0, 0, 4, 0, 0, 1⟩, ⟨Numerics.c247, 0, 1, 2, 0, 0, 0⟩, ⟨Numerics.c149, 0, 1, 2, 0, 0, 1⟩, ⟨Numerics.c248, 0, 1, 3, 0, 0, 0⟩, ⟨Numerics.c253, 0, 1, 3, 0, 0, 1⟩, ⟨Numerics.c246, 0, 1, 4, 0, 0, 1⟩, ⟨Numerics.c247, 0, 2, 1, 0, 0, 0⟩, ⟨Numerics.c252, 0, 2, 2, 0, 0, 0⟩, ⟨Numerics.c241, 0, 2, 2, 0, 0, 1⟩, ⟨Numerics.c242, 0, 2, 3, 0, 0, 0⟩, ⟨Numerics.c251, 0, 2, 3, 0, 0, 1⟩, ⟨Numerics.c239, 0, 2, 4, 0, 0, 1⟩, ⟨Numerics.c64, 0, 3, 1, 0, 0, 0⟩, ⟨Numerics.c67, 0, 3, 2, 0, 0, 0⟩, ⟨Numerics.c67, 0, 3, 2, 0, 0, 1⟩, ⟨Numerics.c64, 0, 3, 3, 0, 0, 0⟩, ⟨Numerics.c102, 0, 3, 3, 0, 0, 1⟩, ⟨Numerics.c67, 0, 3, 4, 0, 0, 1⟩, ⟨Numerics.c68, 1, 0, 3, 0, 0, 1⟩, ⟨Numerics.c250, 1, 0, 3, 0, 1, 1⟩, ⟨Numerics.c149, 1, 0, 4, 0, 0, 1⟩, ⟨Numerics.c249, 1, 0, 4, 0, 1, 1⟩, ⟨Numerics.c248, 1, 1, 2, 0, 0, 0⟩, ⟨Numerics.c149, 1, 1, 2, 0, 1, 0⟩, ⟨Numerics.c247, 1, 1, 3, 0, 0, 0⟩, ⟨Numerics.c246, 1, 1, 3, 0, 0, 1⟩, ⟨Numerics.c68, 1, 1, 3, 0, 1, 0⟩, ⟨Numerics.c245, 1, 1, 3, 0, 1, 1⟩, ⟨Numerics.c244, 1, 1, 4, 0, 0, 1⟩, ⟨Numerics.c243, 1, 1, 4, 0, 1, 1⟩, ⟨Numerics.c242, 1, 2, 2, 0, 0, 0⟩, ⟨Numerics.c241, 1, 2, 2, 0, 1, 0⟩, ⟨Numerics.c240, 1, 2, 3, 0, 0, 0⟩, ⟨Numerics.c239, 1, 2, 3, 0, 0, 1⟩, ⟨Numerics.c238, 1, 2, 3, 0, 1, 0⟩, ⟨Numerics.c237, 1, 2, 3, 0, 1, 1⟩, ⟨Numerics.c236, 1, 2, 4, 0, 0, 1⟩, ⟨Numerics.c235, 1, 2, 4, 0, 1, 1⟩, ⟨Numerics.c64, 1, 3, 2, 0, 0, 0⟩, ⟨Numerics.c67, 1, 3, 2, 0, 1, 0⟩, ⟨Numerics.c26, 1, 3, 3, 0, 0, 0⟩, ⟨Numerics.c67, 1, 3, 3, 0, 0, 1⟩, ⟨Numerics.c31, 1, 3, 3, 0, 1, 0⟩, ⟨Numerics.c102, 1, 3, 3, 0, 1, 1⟩, ⟨Numerics.c31, 1, 3, 4, 0, 0, 1⟩, ⟨Numerics.c95, 1, 3, 4, 0, 1, 1⟩]
lemma val_F1P (p y s a b e : ℝ) : tval p y s a b e LF1P = -(pt 0 p y s a b e).B*(pt 0 p y s a b e).C*(pt 0 p y s a b e).s*(2*Numerics.ka*(pt 0 p y s a b e).s*(pt 0 p y s a b e).v - 2*Numerics.ka*(pt 0 p y s a b e).v - Numerics.mu*(pt 0 p y s a b e).u) := by
  simp only [LF1P, tval, pt, Numerics.c102, Numerics.c149, Numerics.c235, Numerics.c236, Numerics.c237, Numerics.c238, Numerics.c239, Numerics.c240, Numerics.c241, Numerics.c242, Numerics.c243, Numerics.c244, Numerics.c245, Numerics.c246, Numerics.c247, Numerics.c248, Numerics.c249, Numerics.c250, Numerics.c251, Numerics.c252, Numerics.c253, Numerics.c26, Numerics.c31, Numerics.c64, Numerics.c67, Numerics.c68, Numerics.c95]; ring
lemma rep_F1P (S : Slots) {l : ℕ} {f : Poly} (h : Coefs ⟨2, 2, 2, 2, 2, 2, 2, 2⟩ (Numerics.P l) f) (p y s a b e : ℝ) :
    Rep ![p, y, s, a, b, e] ⟨3, 5, 6, 2, 3, 3, 10, 4⟩ (Numerics.F1P l) (tval p y s a b e LF1P * (pt f p y s a b e).P) :=
  (rep_P S h p y s a b e).sten ⟨3, 5, 6, 2, 3, 3, 10, 4⟩ LF1P rfl
def LF1P0 : List Term := [⟨Numerics.c82, 0, 0, 2, 0, 0, 1⟩, ⟨Numerics.c79, 0, 0, 3, 0, 0, 1⟩, ⟨Numerics.c88, 0, 1, 1, 0, 0, 0⟩, ⟨Numerics.c82, 0, 1, 1, 0, 0, 1⟩, ⟨Numerics.c72, 0, 1, 2, 0, 0, 0⟩, ⟨Numerics.c81, 0, 1, 2, 0, 0, 1⟩, ⟨Numerics.c92, 0, 1, 3, 0, 0, 1⟩, ⟨Numerics.c88, 0, 2, 0, 0, 0, 0⟩, ⟨Numerics.c79, 0, 2, 1, 0, 0, 0⟩, ⟨Numerics.c79, 0, 2, 1, 0, 0, 1⟩, ⟨Numerics.c88, 0, 2, 2, 0, 0, 0⟩, ⟨Numerics.c92, 0, 2, 2, 0, 0, 1⟩, ⟨Numerics.c79, 0, 2, 3, 0, 0, 1⟩, ⟨Numerics.c79, 1, 0, 2, 0, 0, 1⟩, ⟨Numerics.c92, 1, 0, 2, 0, 1, 1⟩, ⟨Numerics.c82, 1, 0, 3, 0, 0, 1⟩, ⟨Numerics.c83, 1, 0, 3, 0, 1, 1⟩, ⟨Numerics.c72, 1, 1, 1, 0, 0, 0⟩, ⟨Numerics.c82, 1, 1, 1, 0, 1, 0⟩, ⟨Numerics.c88, 1, 1, 2, 0, 0, 0⟩, ⟨Numerics.c92, 1, 1, 2, 0, 0, 1⟩, ⟨Numerics.c79, 1, 1, 2, 0, 1, 0⟩, ⟨Numerics.c163, 1, 1, 2, 0, 1, 1⟩, ⟨Numerics.c83, 1, 1, 3, 0, 0, 1⟩, ⟨Numerics.c162, 1, 1, 3, 0, 1, 1⟩, ⟨Numerics.c88, 1, 2, 1, 0, 0, 0⟩, ⟨Numerics.c79, 1, 2, 1, 0, 1, 0⟩, ⟨Numerics.c72, 1, 2, 2, 0, 0, 0⟩, ⟨Numerics.c79, 1, 2, 2, 0, 0, 1⟩, ⟨Numerics.c82, 1, 2, 2, 0, 1, 0⟩, ⟨Numerics.c92, 1, 2, 2, 0, 1, 1⟩, ⟨Numerics.c82, 1, 2, 3, 0, 0, 1⟩, ⟨Numerics.c83, 1, 2, 3, 0, 1, 1⟩]
lemma val_F1P0 (p y s a b e : ℝ) : tval p y s a b e LF1P0 = 2*(pt 0 p y s a b e).B*(pt 0 p y s a b e).C*(pt 0 p y s a b e).u := by
  simp only [LF1P0, tval, pt, Numerics.c162, Numerics.c163, Numerics.c72, Numerics.c79, Numerics.c81, Numerics.c82, Numerics.c83, Numerics.c88, Numerics.c92]; ring
lemma rep_F1P0 (S : Slots) {l : ℕ} {f : Poly} (h : Coefs ⟨2, 2, 2, 2, 2, 2, 2, 2⟩ (Numerics.P l) f) (p y s a b e : ℝ) :
    Rep ![p, y, s, a, b, e] ⟨3, 5, 6, 2, 3, 3, 10, 4⟩ (Numerics.F1P0 l) (tval p y s a b e LF1P0 * (pt f p y s a b e).P1 0) :=
  (rep_P0 S h p y s a b e).sten ⟨3, 5, 6, 2, 3, 3, 10, 4⟩ LF1P0 rfl
def LF1P1 : List Term := [⟨Numerics.c88, 0, 0, 3, 0, 0, 1⟩, ⟨Numerics.c72, 0, 0, 4, 0, 0, 1⟩, ⟨Numerics.c87, 0, 1, 2, 0, 0, 0⟩, ⟨Numerics.c88, 0, 1, 2, 0, 0, 1⟩, ⟨Numerics.c84, 0, 1, 3, 0, 0, 0⟩, ⟨Numerics.c83, 0, 1, 3, 0, 0, 1⟩, ⟨Numerics.c90, 0, 1, 4, 0, 0, 1⟩, ⟨Numerics.c87, 0, 2, 1, 0, 0, 0⟩, ⟨Numerics.c86, 0, 2, 2, 0, 0, 0⟩, ⟨Numerics.c79, 0, 2, 2, 0, 0, 1⟩, ⟨Numerics.c88, 0, 2, 3, 0, 0, 0⟩, ⟨Numerics.c91, 0, 2, 3, 0, 0, 1⟩, ⟨Numerics.c89, 0, 2, 4, 0, 0, 1⟩, ⟨Numerics.c84, 0, 3, 1, 0, 0, 0⟩, ⟨Numerics.c88, 0, 3, 2, 0, 0, 0⟩, ⟨Numerics.c88, 0, 3, 2, 0, 0, 1⟩, ⟨Numerics.c84, 0, 3, 3, 0, 0, 0⟩, ⟨Numerics.c79, 0, 3, 3, 0, 0, 1⟩, ⟨Numerics.c88, 0, 3, 4, 0, 0, 1⟩, ⟨Numerics.c72, 1, 0, 3, 0, 0, 1⟩, ⟨Numerics.c82, 1, 0, 3, 0, 1, 1⟩, ⟨Numerics.c88, 1, 0, 4, 0, 0, 1⟩, ⟨Numerics.c79, 1, 0, 4, 0, 1, 1⟩, ⟨Numerics.c84, 1, 1, 2, 0, 0, 0⟩, ⟨Numerics.c88, 1, 1, 2, 0, 1, 0⟩, ⟨Numerics.c87, 1, 1, 3, 0, 0, 0⟩, ⟨Numerics.c90, 1, 1, 3, 0, 0, 1⟩, ⟨Numerics.c72, 1, 1, 3, 0, 1, 0⟩, ⟨Numerics.c81, 1, 1, 3, 0, 1, 1⟩, ⟨Numerics.c89, 1, 1, 4, 0, 0, 1⟩, ⟨Numerics.c80, 1, 1, 4, 0, 1, 1⟩, ⟨Numerics.c88, 1, 2, 2, 0, 0, 0⟩, ⟨Numerics.c79, 1, 2, 2, 0, 1, 0⟩, ⟨Numerics.c72, 1, 2, 3, 0, 0, 0⟩, ⟨Numerics.c89, 1, 2, 3, 0, 0, 1⟩, ⟨Numerics.c82, 1, 2, 3, 0, 1, 0⟩, ⟨Numerics.c80, 1, 2, 3, 0, 1, 1⟩, ⟨Numerics.c90, 1, 2, 4, 0, 0, 1⟩, ⟨Numerics.c81, 1, 2, 4, 0, 1, 1⟩, ⟨Numerics.c84, 1, 3, 2, 0, 0, 0⟩, ⟨Numerics.c88, 1, 3, 2, 0, 1, 0⟩, ⟨Numerics.c87, 1, 3, 3, 0, 0, 0⟩, ⟨Numerics.c88, 1, 3, 3, 0, 0, 1⟩, ⟨Numerics.c72, 1, 3, 3, 0, 1, 0⟩, ⟨Numerics.c79, 1, 3, 3, 0, 1, 1⟩, ⟨Numerics.c72, 1, 3, 4, 0, 0, 1⟩, ⟨Numerics.c82, 1, 3, 4, 0, 1, 1⟩]
lemma val_F1P1 (p y s a b e : ℝ) : tval p y s a b e LF1P1 = (pt 0 p y s a b e).B*(pt 0 p y s a b e).C*(pt 0 p y s a b e).s*(pt 0 p y s a b e).u*(pt 0 p y s a b e).v := by
  simp only [LF1P1, tval, pt, Numerics.c72, Numerics.c79, Numerics.c80, Numerics.c81, Numerics.c82, Numerics.c83, Numerics.c84, Numerics.c86, Numerics.c87, Numerics.c88, Numerics.c89, Numerics.c90, Numerics.c91]; ring
lemma rep_F1P1 (S : Slots) {l : ℕ} {f : Poly} (h : Coefs ⟨2, 2, 2, 2, 2, 2, 2, 2⟩ (Numerics.P l) f) (p y s a b e : ℝ) :
    Rep ![p, y, s, a, b, e] ⟨3, 5, 6, 2, 3, 3, 10, 4⟩ (Numerics.F1P1 l) (tval p y s a b e LF1P1 * (pt f p y s a b e).P1 1) :=
  (rep_P1 S h p y s a b e).sten ⟨3, 5, 6, 2, 3, 3, 10, 4⟩ LF1P1 rfl
def LF1P2 : List Term := [⟨Numerics.c72, 0, 0, 3, 0, 0, 1⟩, ⟨Numerics.c82, 0, 0, 4, 0, 0, 1⟩, ⟨Numerics.c72, 0, 0, 5, 0, 0, 1⟩, ⟨Numerics.c84, 0, 1, 2, 0, 0, 0⟩, ⟨Numerics.c72, 0, 1, 2, 0, 0, 1⟩, ⟨Numerics.c88, 0, 1, 3, 0, 0, 0⟩, ⟨Numerics.c92, 0, 1, 3, 0, 0, 1⟩, ⟨Numerics.c84, 0, 1, 4, 0, 0, 0⟩, ⟨Numerics.c144, 0, 1, 4, 0, 0, 1⟩, ⟨Numerics.c82, 0, 1, 5, 0, 0, 1⟩, ⟨Numerics.c84, 0, 2, 1, 0, 0, 0⟩, ⟨Numerics.c85, 0, 2, 2, 0, 0, 0⟩, ⟨Numerics.c88, 0, 2, 2, 0, 0, 1⟩, ⟨Numerics.c86, 0, 2, 3, 0, 0, 0⟩, ⟨Numerics.c89, 0, 2, 3, 0, 0, 1⟩, ⟨Numerics.c87, 0, 2, 4, 0, 0, 0⟩, ⟨Numerics.c90, 0, 2, 4, 0, 0, 1⟩, ⟨Numerics.c72, 0, 2, 5, 0, 0, 1⟩, ⟨Numerics.c88, 1, 0, 3, 0, 0, 1⟩, ⟨Numerics.c79, 1, 0, 3, 0, 1, 1⟩, ⟨Numerics.c79, 1, 0, 4, 0, 0, 1⟩, ⟨Numerics.c92, 1, 0, 4, 0, 1, 1⟩, ⟨Numerics.c88, 1, 0, 5, 0, 0, 1⟩, ⟨Numerics.c79, 1, 0, 5, 0, 1, 1⟩, ⟨Numerics.c87, 1, 1, 2, 0, 0, 0⟩, ⟨Numerics.c72, 1, 1, 2, 0, 1, 0⟩, ⟨Numerics.c72, 1, 1, 3, 0, 0, 0⟩, ⟨Numerics.c79, 1, 1, 3, 0, 0, 1⟩, ⟨Numerics.c82, 1, 1, 3, 0, 1, 0⟩, ⟨Numerics.c92, 1, 1, 3, 0, 1, 1⟩, ⟨Numerics.c87, 1, 1, 4, 0, 0, 0⟩, ⟨Numerics.c92, 1, 1, 4, 0, 0, 1⟩, ⟨Numerics.c72, 1, 1, 4, 0, 1, 0⟩, ⟨Numerics.c163, 1, 1, 4, 0, 1, 1⟩, ⟨Numerics.c79, 1, 1, 5, 0, 0, 1⟩, ⟨Numerics.c92, 1, 1, 5, 0, 1, 1⟩, ⟨Numerics.c84, 1, 2, 2, 0, 0, 0⟩, ⟨Numerics.c88, 1, 2, 2, 0, 1, 0⟩, ⟨Numerics.c88, 1, 2, 3, 0, 0, 0⟩, ⟨Numerics.c88, 1, 2, 3, 0, 0, 1⟩, ⟨Numerics.c79, 1, 2, 3, 0, 1, 0⟩, ⟨Numerics.c79, 1, 2, 3, 0, 1, 1⟩, ⟨Numerics.c84, 1, 2, 4, 0, 0, 0⟩, ⟨Numerics.c79, 1, 2, 4, 0, 0, 1⟩, ⟨Numerics.c88, 1, 2, 4, 0, 1, 0⟩, ⟨Numerics.c92, 1, 2, 4, 0, 1, 1⟩, ⟨Numerics.c88, 1, 2, 5, 0, 0, 1⟩, ⟨Numerics.c79, 1, 2, 5, 0, 1, 1⟩]
lemma val_F1P2 (p y s a b e : ℝ) : tval p y s a b e LF1P2 = -(pt 0 p y s a b e).B*(pt 0 p y s a b e).C*(pt 0 p y s a b e).s*(pt 0 p y s a b e).u^2 := by
  simp only [LF1P2, tval, pt, Numerics.c144, Numerics.c163, Numerics.c72, Numerics.c79, Numerics.c82, Numerics.c84, Numerics.c85, Numerics.c86, Numerics.c87, Numerics.c88, Numerics.c89, Numerics.c90, Numerics.c92]; ring
lemma rep_F1P2 (S : Slots) {l : ℕ} {f : Poly} (h : Coefs ⟨2, 2, 2, 2, 2, 2, 2, 2⟩ (Numerics.P l) f) (p y s a b e : ℝ) :
    Rep ![p, y, s, a, b, e] ⟨3, 5, 6, 2, 3, 3, 10, 4⟩ (Numerics.F1P2 l) (tval p y s a b e LF1P2 * (pt f p y s a b e).P1 2) :=
  (rep_P2 S h p y s a b e).sten ⟨3, 5, 6, 2, 3, 3, 10, 4⟩ LF1P2 rfl
def LF1P3 : List Term := [⟨Numerics.c88, 0, 0, 2, 0, 0, 1⟩, ⟨Numerics.c72, 0, 0, 2, 1, 0, 1⟩, ⟨Numerics.c72, 0, 0, 3, 0, 0, 1⟩, ⟨Numerics.c88, 0, 0, 3, 1, 0, 1⟩, ⟨Numerics.c87, 0, 1, 1, 0, 0, 0⟩, ⟨Numerics.c88, 0, 1, 1, 0, 0, 1⟩, ⟨Numerics.c84, 0, 1, 1, 1, 0, 0⟩, ⟨Numerics.c72, 0, 1, 1, 1, 0, 1⟩, ⟨Numerics.c84, 0, 1, 2, 0, 0, 0⟩, ⟨Numerics.c89, 0, 1, 2, 0, 0, 1⟩, ⟨Numerics.c87, 0, 1, 2, 1, 0, 0⟩, ⟨Numerics.c90, 0, 1, 2, 1, 0, 1⟩, ⟨Numerics.c82, 0, 1, 3, 0, 0, 1⟩, ⟨Numerics.c79, 0, 1, 3, 1, 0, 1⟩, ⟨Numerics.c87, 0, 2, 0, 0, 0, 0⟩, ⟨Numerics.c84, 0, 2, 0, 1, 0, 0⟩, ⟨Numerics.c72, 0, 2, 1, 0, 0, 0⟩, ⟨Numerics.c72, 0, 2, 1, 0, 0, 1⟩, ⟨Numerics.c88, 0, 2, 1, 1, 0, 0⟩, ⟨Numerics.c88, 0, 2, 1, 1, 0, 1⟩, ⟨Numerics.c87, 0, 2, 2, 0, 0, 0⟩, ⟨Numerics.c82, 0, 2, 2, 0, 0, 1⟩, ⟨Numerics.c84, 0, 2, 2, 1, 0, 0⟩, ⟨Numerics.c79, 0, 2, 2, 1, 0, 1⟩, ⟨Numerics.c72, 0, 2, 3, 0, 0, 1⟩, ⟨Numerics.c88, 0, 2, 3, 1, 0, 1⟩, ⟨Numerics.c72, 1, 0, 2, 0, 0, 1⟩, ⟨Numerics.c82, 1, 0, 2, 0, 1, 1⟩, ⟨Numerics.c88, 1, 0, 2, 1, 0, 1⟩, ⟨Numerics.c79, 1, 0, 2, 1, 1, 1⟩, ⟨Numerics.c88, 1, 0, 3, 0, 0, 1⟩, ⟨Numerics.c79, 1, 0, 3, 0, 1, 1⟩, ⟨Numerics.c72, 1, 0, 3, 1, 0, 1⟩, ⟨Numerics.c82, 1, 0, 3, 1, 1, 1⟩, ⟨Numerics.c84, 1, 1, 1, 0, 0, 0⟩, ⟨Numerics.c88, 1, 1, 1, 0, 1, 0⟩, ⟨Numerics.c87, 1, 1, 1, 1, 0, 0⟩, ⟨Numerics.c72, 1, 1, 1, 1, 1, 0⟩, ⟨Numerics.c87, 1, 1, 2, 0, 0, 0⟩, ⟨Numerics.c82, 1, 1, 2, 0, 0, 1⟩, ⟨Numerics.c72, 1, 1, 2, 0, 1, 0⟩, ⟨Numerics.c83, 1, 1, 2, 0, 1, 1⟩, ⟨Numerics.c84, 1, 1, 2, 1, 0, 0⟩, ⟨Numerics.c79, 1, 1, 2, 1, 0, 1⟩, ⟨Numerics.c88, 1, 1, 2, 1, 1, 0⟩, ⟨Numerics.c92, 1, 1, 2, 1, 1, 1⟩, ⟨Numerics.c79, 1, 1, 3, 0, 0, 1⟩, ⟨Numerics.c92, 1, 1, 3, 0, 1, 1⟩, ⟨Numerics.c82, 1, 1, 3, 1, 0, 1⟩, ⟨Numerics.c83, 1, 1, 3, 1, 1, 1⟩, ⟨Numerics.c87, 1, 2, 1, 0, 0, 0⟩, ⟨Numerics.c72, 1, 2, 1, 0, 1, 0⟩, ⟨Numerics.c84, 1, 2, 1, 1, 0, 0⟩, ⟨Numerics.c88, 1, 2, 1, 1, 1, 0⟩, ⟨Numerics.c84, 1, 2, 2, 0, 0, 0⟩, ⟨Numerics.c72, 1, 2, 2, 0, 0, 1⟩, ⟨Numerics.c88, 1, 2, 2, 0, 1, 0⟩, ⟨Numerics.c82, 1, 2, 2, 0, 1, 1⟩, ⟨Numerics.c87, 1, 2, 2, 1, 0, 0⟩, ⟨Numerics.c88, 1, 2, 2, 1, 0, 1⟩, ⟨Numerics.c72, 1, 2, 2, 1, 1, 0⟩, ⟨Numerics.c79, 1, 2, 2, 1, 1, 1⟩, ⟨Numerics.c88, 1, 2, 3, 0, 0, 1⟩, ⟨Numerics.c79, 1, 2, 3, 0, 1, 1⟩, ⟨Numerics.c72, 1, 2, 3, 1, 0, 1⟩, ⟨Numerics.c82, 1, 2, 3, 1, 1, 1⟩]
lemma val_F1P3 (p y s a b e : ℝ) : tval p y s a b e LF1P3 = -(pt 0 p y s a b e).B*(pt 0 p y s a b e).C*(pt 0 p y s a b e).u*((pt 0 p y s a b e).a - 1) := by
  simp only [LF1P3, tval, pt, Numerics.c72, Numerics.c79, Numerics.c82, Numerics.c83, Numerics.c84, Numerics.c87, Numerics.c88, Numerics.c89, Numerics.c90, Numerics.c92]; ring
lemma rep_F1P3 (S : Slots) {l : ℕ} {f : Poly} (h : Coefs ⟨2, 2, 2, 2, 2, 2, 2, 2⟩ (Numerics.P l) f) (p y s a b e : ℝ) :
    Rep ![p, y, s, a, b, e] ⟨3, 5, 6, 2, 3, 3, 10, 4⟩ (Numerics.F1P3 l) (tval p y s a b e LF1P3 * (pt f p y s a b e).P1 3) :=
  (rep_P3 S h p y s a b e).sten ⟨3, 5, 6, 2, 3, 3, 10, 4⟩ LF1P3 rfl
def LF1P4 : List Term := [⟨Numerics.c88, 0, 0, 2, 0, 1, 1⟩, ⟨Numerics.c72, 0, 0, 2, 0, 2, 1⟩, ⟨Numerics.c72, 0, 0, 3, 0, 1, 1⟩, ⟨Numerics.c88, 0, 0, 3, 0, 2, 1⟩, ⟨Numerics.c87, 0, 1, 1, 0, 1, 0⟩, ⟨Numerics.c84, 0, 1, 1, 0, 2, 0⟩, ⟨Numerics.c84, 0, 1, 2, 0, 1, 0⟩, ⟨Numerics.c79, 0, 1, 2, 0, 1, 1⟩, ⟨Numerics.c87, 0, 1, 2, 0, 2, 0⟩, ⟨Numerics.c82, 0, 1, 2, 0, 2, 1⟩, ⟨Numerics.c82, 0, 1, 3, 0, 1, 1⟩, ⟨Numerics.c79, 0, 1, 3, 0, 2, 1⟩, ⟨Numerics.c84, 0, 2, 1, 0, 1, 0⟩, ⟨Numerics.c87, 0, 2, 1, 0, 2, 0⟩, ⟨Numerics.c87, 0, 2, 2, 0, 1, 0⟩, ⟨Numerics.c88, 0, 2, 2, 0, 1, 1⟩, ⟨Numerics.c84, 0, 2, 2, 0, 2, 0⟩, ⟨Numerics.c72, 0, 2, 2, 0, 2, 1⟩, ⟨Numerics.c72, 0, 2, 3, 0, 1, 1⟩, ⟨Numerics.c88, 0, 2, 3, 0, 2, 1⟩]
lemma val_F1P4 (p y s a b e : ℝ) : tval p y s a b e LF1P4 = -(pt 0 p y s a b e).C*(pt 0 p y s a b e).b*(pt 0 p y s a b e).s*(pt 0 p y s a b e).u*(pt 0 p y s a b e).v*((pt 0 p y s a b e).b - 1) := by
  simp only [LF1P4, tval, pt, Numerics.c72, Numerics.c79, Numerics.c82, Numerics.c84, Numerics.c87, Numerics.c88]; ring
lemma rep_F1P4 (S : Slots) {l : ℕ} {f : Poly} (h : Coefs ⟨2, 2, 2, 2, 2, 2, 2, 2⟩ (Numerics.P l) f) (p y s a b e : ℝ) :
    Rep ![p, y, s, a, b, e] ⟨3, 5, 6, 2, 3, 3, 10, 4⟩ (Numerics.F1P4 l) (tval p y s a b e LF1P4 * (pt f p y s a b e).P1 4) :=
  (rep_P4 S h p y s a b e).sten ⟨3, 5, 6, 2, 3, 3, 10, 4⟩ LF1P4 rfl
def LF1P5 : List Term := [⟨Numerics.c84, 0, 0, 2, 0, 0, 1⟩, ⟨Numerics.c87, 0, 0, 2, 0, 0, 2⟩, ⟨Numerics.c87, 0, 0, 3, 0, 0, 1⟩, ⟨Numerics.c84, 0, 0, 3, 0, 0, 2⟩, ⟨Numerics.c84, 0, 1, 1, 0, 0, 1⟩, ⟨Numerics.c87, 0, 1, 1, 0, 0, 2⟩, ⟨Numerics.c85, 0, 1, 2, 0, 0, 1⟩, ⟨Numerics.c86, 0, 1, 2, 0, 0, 2⟩, ⟨Numerics.c72, 0, 1, 3, 0, 0, 1⟩, ⟨Numerics.c88, 0, 1, 3, 0, 0, 2⟩, ⟨Numerics.c87, 0, 2, 1, 0, 0, 1⟩, ⟨Numerics.c84, 0, 2, 1, 0, 0, 2⟩, ⟨Numerics.c72, 0, 2, 2, 0, 0, 1⟩, ⟨Numerics.c88, 0, 2, 2, 0, 0, 2⟩, ⟨Numerics.c87, 0, 2, 3, 0, 0, 1⟩, ⟨Numerics.c84, 0, 2, 3, 0, 0, 2⟩, ⟨Numerics.c87, 1, 0, 2, 0, 0, 1⟩, ⟨Numerics.c84, 1, 0, 2, 0, 0, 2⟩, ⟨Numerics.c72, 1, 0, 2, 0, 1, 1⟩, ⟨Numerics.c88, 1, 0, 2, 0, 1, 2⟩, ⟨Numerics.c84, 1, 0, 3, 0, 0, 1⟩, ⟨Numerics.c87, 1, 0, 3, 0, 0, 2⟩, ⟨Numerics.c88, 1, 0, 3, 0, 1, 1⟩, ⟨Numerics.c72, 1, 0, 3, 0, 1, 2⟩, ⟨Numerics.c72, 1, 1, 2, 0, 0, 1⟩, ⟨Numerics.c88, 1, 1, 2, 0, 0, 2⟩, ⟨Numerics.c82, 1, 1, 2, 0, 1, 1⟩, ⟨Numerics.c79, 1, 1, 2, 0, 1, 2⟩, ⟨Numerics.c88, 1, 1, 3, 0, 0, 1⟩, ⟨Numerics.c72, 1, 1, 3, 0, 0, 2⟩, ⟨Numerics.c79, 1, 1, 3, 0, 1, 1⟩, ⟨Numerics.c82, 1, 1, 3, 0, 1, 2⟩, ⟨Numerics.c87, 1, 2, 2, 0, 0, 1⟩, ⟨Numerics.c84, 1, 2, 2, 0, 0, 2⟩, ⟨Numerics.c72, 1, 2, 2, 0, 1, 1⟩, ⟨Numerics.c88, 1, 2, 2, 0, 1, 2⟩, ⟨Numerics.c84, 1, 2, 3, 0, 0, 1⟩, ⟨Numerics.c87, 1, 2, 3, 0, 0, 2⟩, ⟨Numerics.c88, 1, 2, 3, 0, 1, 1⟩, ⟨Numerics.c72, 1, 2, 3, 0, 1, 2⟩]
lemma val_F1P5 (p y s a b e : ℝ) : tval p y s a b e LF1P5 = (pt 0 p y s a b e).B*(pt 0 p y s a b e).e*(pt 0 p y s a b e).s*(pt 0 p y s a b e).u*(pt 0 p y s a b e).v*((pt 0 p y s a b e).e - 1) := …  -- left out, as it's much like another proof
lemma rep_F1P5 (S : Slots) {l : ℕ} {f : Poly} (h : Coefs ⟨2, 2, 2, 2, 2, 2, 2, 2⟩ (Numerics.P l) f) (p y s a b e : ℝ) :
    Rep ![p, y, s, a, b, e] ⟨3, 5, 6, 2, 3, 3, 10, 4⟩ (Numerics.F1P5 l) (tval p y s a b e LF1P5 * (pt f p y s a b e).P1 5) :=
  (rep_P5 S h p y s a b e).sten ⟨3, 5, 6, 2, 3, 3, 10, 4⟩ LF1P5 rfl
lemma rep_F1 (S : Slots) {l : ℕ} {f : Poly} (h : Coefs ⟨2, 2, 2, 2, 2, 2, 2, 2⟩ (Numerics.P l) f) (p y s a b e : ℝ) :
    Rep ![p, y, s, a, b, e] ⟨3, 5, 6, 2, 3, 3, 10, 4⟩ (Numerics.F1 l) (F1 par (pt f p y s a b e)) :=
  ((((((((rep_F1P S h p y s a b e).add (rep_F1P0 S h p y s a b e)).add (rep_F1P1 S h p y s a b e)).add (rep_F1P2 S h p y s a b e)).add (rep_F1P3 S h p y s a b e)).add (rep_F1P4 S h p y s a b e)).add (rep_F1P5 S h p y s a b e)).memo S (by decide)).cast (by simp only [val_F1P, val_F1P0, val_F1P1, val_F1P2, val_F1P3, val_F1P4, val_F1P5]; rfl)
def LF2P : List Term := [⟨Numerics.c259, 0, 0, 1, 0, 0, 0⟩, ⟨Numerics.c258, 0, 0, 2, 0, 0, 0⟩, ⟨Numerics.c228, 1, 0, 1, 0, 0, 0⟩, ⟨Numerics.c229, 1, 0, 1, 0, 1, 0⟩, ⟨Numerics.c229, 1, 0, 1, 1, 0, 0⟩, ⟨Numerics.c229, 1, 0, 2, 0, 0, 0⟩, ⟨Numerics.c228, 1, 0, 2, 0, 1, 0⟩, ⟨Numerics.c228, 1, 0, 2, 1, 0, 0⟩, ⟨Numerics.c257, 2, 0, 1, 0, 0, 0⟩, ⟨Numerics.c228, 2, 0, 1, 0, 1, 0⟩, ⟨Numerics.c228, 2, 0, 1, 1, 0, 0⟩, ⟨Numerics.c256, 2, 0, 1, 1, 1, 0⟩, ⟨Numerics.c255, 2, 0, 2, 0, 0, 0⟩, ⟨Numerics.c229, 2, 0, 2, 0, 1, 0⟩, ⟨Numerics.c229, 2, 0, 2, 1, 0, 0⟩, ⟨Numerics.c254, 2, 0, 2, 1, 1, 0⟩, ⟨Numerics.c67, 3, 0, 1, 0, 0, 0⟩, ⟨Numerics.c31, 3, 0, 1, 0, 1, 0⟩, ⟨Numerics.c31, 3, 0, 1, 1, 0, 0⟩, ⟨Numerics.c31, 3, 0, 2, 0, 0, 0⟩, ⟨Numerics.c67, 3, 0, 2, 0, 1, 0⟩, ⟨Numerics.c67, 3, 0, 2, 1, 0, 0⟩, ⟨Numerics.c64, 4, 0, 1, 0, 0, 0⟩, ⟨Numerics.c67, 4, 0, 1, 0, 1, 0⟩, ⟨Numerics.c67, 4, 0, 1, 1, 0, 0⟩, ⟨Numerics.c102, 4, 0, 1, 1, 1, 0⟩, ⟨Numerics.c26, 4, 0, 2, 0, 0, 0⟩, ⟨Numerics.c31, 4, 0, 2, 0, 1, 0⟩, ⟨Numerics.c31, 4, 0, 2, 1, 0, 0⟩, ⟨Numerics.c95, 4, 0, 2, 1, 1, 0⟩]
lemma val_F2P (p y s a b e : ℝ) : tval p y s a b e LF2P = (pt 0 p y s a b e).A*(pt 0 p y s a b e).s*(2*(pt 0 p y s a b e).b*(pt 0 p y s a b e).p - (pt 0 p y s a b e).p + 1)*(2*Numerics.ka*(pt 0 p y s a b e).p^2*(pt 0 p y s a b e).s - 2*Numerics.ka*(pt 0 p y s a b e).p^2 + 2*Numerics.ka*(pt 0 p y s a b e).s - 2*Numerics.ka - Numerics.mu*(pt 0 p y s a b e).u + Numerics.nu*(pt 0 p y s a b e).u) := by
  simp only [LF2P, tval, pt, Numerics.c102, Numerics.c228, Numerics.c229, Numerics.c254, Numerics.c255, Numerics.c256, Numerics.c257, Numerics.c258, Numerics.c259, Numerics.c26, Numerics.c31, Numerics.c64, Numerics.c67, Numerics.c95]; ring
lemma rep_F2P (S : Slots) {l : ℕ} {f : Poly} (h : Coefs ⟨2, 2, 2, 2, 2, 2, 2, 2⟩ (Numerics.P l) f) (p y s a b e : ℝ) :
    Rep ![p, y, s, a, b, e] ⟨6, 2, 4, 3, 3, 2, 8, 4⟩ (Numerics.F2P l) (tval p y s a b e LF2P * (pt f p y s a b e).P) :=
  (rep_P S h p y s a b e).sten ⟨6, 2, 4, 3, 3, 2, 8, 4⟩ LF2P rfl
def LF2P0 : List Term := [⟨Numerics.c84, 1, 0, 0, 0, 0, 0⟩, ⟨Numerics.c87, 1, 0, 1, 0, 0, 0⟩, ⟨Numerics.c88, 2, 0, 0, 0, 0, 0⟩, ⟨Numerics.c72, 2, 0, 0, 0, 1, 0⟩, ⟨Numerics.c72, 2, 0, 0, 1, 0, 0⟩, ⟨Numerics.c72, 2, 0, 1, 0, 0, 0⟩, ⟨Numerics.c88, 2, 0, 1, 0, 1, 0⟩, ⟨Numerics.c88, 2, 0, 1, 1, 0, 0⟩, ⟨Numerics.c84, 3, 0, 0, 0, 0, 0⟩, ⟨Numerics.c88, 3, 0, 0, 0, 1, 0⟩, ⟨Numerics.c88, 3, 0, 0, 1, 0, 0⟩, ⟨Numerics.c79, 3, 0, 0, 1, 1, 0⟩, ⟨Numerics.c87, 3, 0, 1, 0, 0, 0⟩, ⟨Numerics.c72, 3, 0, 1, 0, 1, 0⟩, ⟨Numerics.c72, 3, 0, 1, 1, 0, 0⟩, ⟨Numerics.c82, 3, 0, 1, 1, 1, 0⟩]
lemma val_F2P0 (p y s a b e : ℝ) : tval p y s a b e LF2P0 = -(pt 0 p y s a b e).A*(pt 0 p y s a b e).p*(pt 0 p y s a b e).u*(2*(pt 0 p y s a b e).b*(pt 0 p y s a b e).p - (pt 0 p y s a b e).p + 1) := by
  simp only [LF2P0, tval, pt, Numerics.c72, Numerics.c79, Numerics.c82, Numerics.c84, Numerics.c87, Numerics.c88]; ring
lemma rep_F2P0 (S : Slots) {l : ℕ} {f : Poly} (h : Coefs ⟨2, 2, 2, 2, 2, 2, 2, 2⟩ (Numerics.P l) f) (p y s a b e : ℝ) :
    Rep ![p, y, s, a, b, e] ⟨6, 2, 4, 3, 3, 2, 8, 4⟩ (Numerics.F2P0 l) (tval p y s a b e LF2P0 * (pt f p y s a b e).P1 0) :=
  (rep_P0 S h p y s a b e).sten ⟨6, 2, 4, 3, 3, 2, 8, 4⟩ LF2P0 rfl
def LF2P1 : List Term := [⟨Numerics.c72, 0, 0, 1, 0, 0, 0⟩, ⟨Numerics.c88, 0, 0, 2, 0, 0, 0⟩, ⟨Numerics.c82, 1, 0, 1, 0, 0, 0⟩, ⟨Numerics.c79, 1, 0, 1, 0, 1, 0⟩, ⟨Numerics.c79, 1, 0, 1, 1, 0, 0⟩, ⟨Numerics.c79, 1, 0, 2, 0, 0, 0⟩, ⟨Numerics.c82, 1, 0, 2, 0, 1, 0⟩, ⟨Numerics.c82, 1, 0, 2, 1, 0, 0⟩, ⟨Numerics.c72, 2, 0, 1, 0, 0, 0⟩, ⟨Numerics.c82, 2, 0, 1, 0, 1, 0⟩, ⟨Numerics.c82, 2, 0, 1, 1, 0, 0⟩, ⟨Numerics.c83, 2, 0, 1, 1, 1, 0⟩, ⟨Numerics.c88, 2, 0, 2, 0, 0, 0⟩, ⟨Numerics.c79, 2, 0, 2, 0, 1, 0⟩, ⟨Numerics.c79, 2, 0, 2, 1, 0, 0⟩, ⟨Numerics.c92, 2, 0, 2, 1, 1, 0⟩]
lemma val_F2P1 (p y s a b e : ℝ) : tval p y s a b e LF2P1 = -2*(pt 0 p y s a b e).A*(pt 0 p y s a b e).s*(pt 0 p y s a b e).u*(2*(pt 0 p y s a b e).b*(pt 0 p y s a b e).p - (pt 0 p y s a b e).p + 1) := …  -- left out, as it's much like another proof
lemma rep_F2P1 (S : Slots) {l : ℕ} {f : Poly} (h : Coefs ⟨2, 2, 2, 2, 2, 2, 2, 2⟩ (Numerics.P l) f) (p y s a b e : ℝ) :
    Rep ![p, y, s, a, b, e] ⟨6, 2, 4, 3, 3, 2, 8, 4⟩ (Numerics.F2P1 l) (tval p y s a b e LF2P1 * (pt f p y s a b e).P1 1) :=
  (rep_P1 S h p y s a b e).sten ⟨6, 2, 4, 3, 3, 2, 8, 4⟩ LF2P1 rfl
def LF2P2 : List Term := [⟨Numerics.c87, 0, 0, 1, 0, 0, 0⟩, ⟨Numerics.c72, 0, 0, 2, 0, 0, 0⟩, ⟨Numerics.c87, 0, 0, 3, 0, 0, 0⟩, ⟨Numerics.c72, 1, 0, 1, 0, 0, 0⟩, ⟨Numerics.c88, 1, 0, 1, 0, 1, 0⟩, ⟨Numerics.c88, 1, 0, 1, 1, 0, 0⟩, ⟨Numerics.c82, 1, 0, 2, 0, 0, 0⟩, ⟨Numerics.c79, 1, 0, 2, 0, 1, 0⟩, ⟨Numerics.c79, 1, 0, 2, 1, 0, 0⟩, ⟨Numerics.c72, 1, 0, 3, 0, 0, 0⟩, ⟨Numerics.c88, 1, 0, 3, 0, 1, 0⟩, ⟨Numerics.c88, 1, 0, 3, 1, 0, 0⟩, ⟨Numerics.c87, 2, 0, 1, 0, 0, 0⟩, ⟨Numerics.c72, 2, 0, 1, 0, 1, 0⟩, ⟨Numerics.c72, 2, 0, 1, 1, 0, 0⟩, ⟨Numerics.c82, 2, 0, 1, 1, 1, 0⟩, ⟨Numerics.c72, 2, 0, 2, 0, 0, 0⟩, ⟨Numerics.c82, 2, 0, 2, 0, 1, 0⟩, ⟨Numerics.c82, 2, 0, 2, 1, 0, 0⟩, ⟨Numerics.c83, 2, 0, 2, 1, 1, 0⟩, ⟨Numerics.c87, 2, 0, 3, 0, 0, 0⟩, ⟨Numerics.c72, 2, 0, 3, 0, 1, 0⟩, ⟨Numerics.c72, 2, 0, 3, 1, 0, 0⟩, ⟨Numerics.c82, 2, 0, 3, 1, 1, 0⟩]
lemma val_F2P2 (p y s a b e : ℝ) : tval p y s a b e LF2P2 = (pt 0 p y s a b e).A*(pt 0 p y s a b e).s*(pt 0 p y s a b e).u^2*(2*(pt 0 p y s a b e).b*(pt 0 p y s a b e).p - (pt 0 p y s a b e).p + 1) := …  -- left out, as it's much like another proof
lemma rep_F2P2 (S : Slots) {l : ℕ} {f : Poly} (h : Coefs ⟨2, 2, 2, 2, 2, 2, 2, 2⟩ (Numerics.P l) f) (p y s a b e : ℝ) :
    Rep ![p, y, s, a, b, e] ⟨6, 2, 4, 3, 3, 2, 8, 4⟩ (Numerics.F2P2 l) (tval p y s a b e LF2P2 * (pt f p y s a b e).P1 2) :=
  (rep_P2 S h p y s a b e).sten ⟨6, 2, 4, 3, 3, 2, 8, 4⟩ LF2P2 rfl
def LF2P3 : List Term := [⟨Numerics.c84, 1, 0, 0, 1, 0, 0⟩, ⟨Numerics.c87, 1, 0, 0, 2, 0, 0⟩, ⟨Numerics.c87, 1, 0, 1, 1, 0, 0⟩, ⟨Numerics.c84, 1, 0, 1, 2, 0, 0⟩, ⟨Numerics.c87, 2, 0, 0, 1, 0, 0⟩, ⟨Numerics.c72, 2, 0, 0, 1, 1, 0⟩, ⟨Numerics.c84, 2, 0, 0, 2, 0, 0⟩, ⟨Numerics.c88, 2, 0, 0, 2, 1, 0⟩, ⟨Numerics.c84, 2, 0, 1, 1, 0, 0⟩, ⟨Numerics.c88, 2, 0, 1, 1, 1, 0⟩, ⟨Numerics.c87, 2, 0, 1, 2, 0, 0⟩, ⟨Numerics.c72, 2, 0, 1, 2, 1, 0⟩]
lemma val_F2P3 (p y s a b e : ℝ) : tval p y s a b e LF2P3 = (pt 0 p y s a b e).a*(pt 0 p y s a b e).p*(pt 0 p y s a b e).u*((pt 0 p y s a b e).a - 1)*(2*(pt 0 p y s a b e).b*(pt 0 p y s a b e).p - (pt 0 p y s a b e).p + 1) := by
  simp only [LF2P3, tval, pt, Numerics.c72, Numerics.c84, Numerics.c87, Numerics.c88]; ring
lemma rep_F2P3 (S : Slots) {l : ℕ} {f : Poly} (h : Coefs ⟨2, 2, 2, 2, 2, 2, 2, 2⟩ (Numerics.P l) f) (p y s a b e : ℝ) :
    Rep ![p, y, s, a, b, e] ⟨6, 2, 4, 3, 3, 2, 8, 4⟩ (Numerics.F2P3 l) (tval p y s a b e LF2P3 * (pt f p y s a b e).P1 3) :=
  (rep_P3 S h p y s a b e).sten ⟨6, 2, 4, 3, 3, 2, 8, 4⟩ LF2P3 rfl
def LF2P4 : List Term := [⟨Numerics.c87, 1, 0, 0, 0, 1, 0⟩, ⟨Numerics.c84, 1, 0, 0, 0, 2, 0⟩, ⟨Numerics.c84, 1, 0, 1, 0, 1, 0⟩, ⟨Numerics.c87, 1, 0, 1, 0, 2, 0⟩, ⟨Numerics.c84, 2, 0, 0, 0, 1, 0⟩, ⟨Numerics.c87, 2, 0, 0, 0, 2, 0⟩, ⟨Numerics.c88, 2, 0, 0, 1, 1, 0⟩, ⟨Numerics.c72, 2, 0, 0, 1, 2, 0⟩, ⟨Numerics.c87, 2, 0, 1, 0, 1, 0⟩, ⟨Numerics.c84, 2, 0, 1, 0, 2, 0⟩, ⟨Numerics.c72, 2, 0, 1, 1, 1, 0⟩, ⟨Numerics.c88, 2, 0, 1, 1, 2, 0⟩]
lemma val_F2P4 (p y s a b e : ℝ) : tval p y s a b e LF2P4 = -(pt 0 p y s a b e).A*(pt 0 p y s a b e).b*(pt 0 p y s a b e).p*(pt 0 p y s a b e).u*((pt 0 p y s a b e).b - 1) := by
  simp only [LF2P4, tval, pt, Numerics.c72, Numerics.c84, Numerics.c87, Numerics.c88]; ring
lemma rep_F2P4 (S : Slots) {l : ℕ} {f : Poly} (h : Coefs ⟨2, 2, 2, 2, 2, 2, 2, 2⟩ (Numerics.P l) f) (p y s a b e : ℝ) :
    Rep ![p, y, s, a, b, e] ⟨6, 2, 4, 3, 3, 2, 8, 4⟩ (Numerics.F2P4 l) (tval p y s a b e LF2P4 * (pt f p y s a b e).P1 4) :=
  (rep_P4 S h p y s a b e).sten ⟨6, 2, 4, 3, 3, 2, 8, 4⟩ LF2P4 rfl
def LF2P5 : List Term := [⟨Numerics.c87, 0, 0, 0, 0, 0, 0⟩, ⟨Numerics.c84, 0, 0, 0, 0, 0, 1⟩, ⟨Numerics.c84, 0, 0, 1, 0, 0, 0⟩, ⟨Numerics.c87, 0, 0, 1, 0, 0, 1⟩, ⟨Numerics.c72, 1, 0, 0, 0, 0, 0⟩, ⟨Numerics.c88, 1, 0, 0, 0, 0, 1⟩, ⟨Numerics.c88, 1, 0, 0, 0, 1, 0⟩, ⟨Numerics.c72, 1, 0, 0, 0, 1, 1⟩, ⟨Numerics.c88, 1, 0, 0, 1, 0, 0⟩, ⟨Numerics.c72, 1, 0, 0, 1, 0, 1⟩, ⟨Numerics.c88, 1, 0, 1, 0, 0, 0⟩, ⟨Numerics.c72, 1, 0, 1, 0, 0, 1⟩, ⟨Numerics.c72, 1, 0, 1, 0, 1, 0⟩, ⟨Numerics.c88, 1, 0, 1, 0, 1, 1⟩, ⟨Numerics.c72, 1, 0, 1, 1, 0, 0⟩, ⟨Numerics.c88, 1, 0, 1, 1, 0, 1⟩, ⟨Numerics.c87, 2, 0, 0, 0, 0, 0⟩, ⟨Numerics.c84, 2, 0, 0, 0, 0, 1⟩, ⟨Numerics.c72, 2, 0, 0, 0, 1, 0⟩, ⟨Numerics.c88, 2, 0, 0, 0, 1, 1⟩, ⟨Numerics.c72, 2, 0, 0, 1, 0, 0⟩, ⟨Numerics.c88, 2, 0, 0, 1, 0, 1⟩, ⟨Numerics.c82, 2, 0, 0, 1, 1, 0⟩, ⟨Numerics.c79, 2, 0, 0, 1, 1, 1⟩, ⟨Numerics.c84, 2, 0, 1, 0, 0, 0⟩, ⟨Numerics.c87, 2, 0, 1, 0, 0, 1⟩, ⟨Numerics.c88, 2, 0, 1, 0, 1, 0⟩, ⟨Numerics.c72, 2, 0, 1, 0, 1, 1⟩, ⟨Numerics.c88, 2, 0, 1, 1, 0, 0⟩, ⟨Numerics.c72, 2, 0, 1, 1, 0, 1⟩, ⟨Numerics.c79, 2, 0, 1, 1, 1, 0⟩, ⟨Numerics.c82, 2, 0, 1, 1, 1, 1⟩]
lemma val_F2P5 (p y s a b e : ℝ) : tval p y s a b e LF2P5 = -(pt 0 p y s a b e).A*(pt 0 p y s a b e).u*((pt 0 p y s a b e).e - 1)*(2*(pt 0 p y s a b e).b*(pt 0 p y s a b e).p - (pt 0 p y s a b e).p + 1) := …  -- left out, as it's much like another proof
lemma rep_F2P5 (S : Slots) {l : ℕ} {f : Poly} (h : Coefs ⟨2, 2, 2, 2, 2, 2, 2, 2⟩ (Numerics.P l) f) (p y s a b e : ℝ) :
    Rep ![p, y, s, a, b, e] ⟨6, 2, 4, 3, 3, 2, 8, 4⟩ (Numerics.F2P5 l) (tval p y s a b e LF2P5 * (pt f p y s a b e).P1 5) :=
  (rep_P5 S h p y s a b e).sten ⟨6, 2, 4, 3, 3, 2, 8, 4⟩ LF2P5 rfl
lemma rep_F2 (S : Slots) {l : ℕ} {f : Poly} (h : Coefs ⟨2, 2, 2, 2, 2, 2, 2, 2⟩ (Numerics.P l) f) (p y s a b e : ℝ) :
    Rep ![p, y, s, a, b, e] ⟨6, 2, 4, 3, 3, 2, 8, 4⟩ (Numerics.F2 l) (F2 par (pt f p y s a b e)) := …  -- left out, as it's much like another proof
def LQX0 : List Term := [⟨Numerics.c72, 0, 0, 2, 0, 0, 1⟩, ⟨Numerics.c84, 0, 1, 1, 0, 0, 0⟩, ⟨Numerics.c72, 0, 1, 1, 0, 0, 1⟩, ⟨Numerics.c82, 0, 1, 2, 0, 0, 1⟩, ⟨Numerics.c84, 0, 2, 0, 0, 0, 0⟩, ⟨Numerics.c87, 0, 2, 1, 0, 0, 0⟩, ⟨Numerics.c88, 0, 2, 1, 0, 0, 1⟩, ⟨Numerics.c72, 0, 2, 2, 0, 0, 1⟩, ⟨Numerics.c82, 1, 0, 2, 0, 0, 1⟩, ⟨Numerics.c79, 1, 0, 2, 0, 1, 1⟩, ⟨Numerics.c79, 1, 0, 2, 1, 0, 1⟩, ⟨Numerics.c88, 1, 1, 1, 0, 0, 0⟩, ⟨Numerics.c88, 1, 1, 1, 0, 0, 1⟩, ⟨Numerics.c72, 1, 1, 1, 0, 1, 0⟩, ⟨Numerics.c72, 1, 1, 1, 1, 0, 0⟩, ⟨Numerics.c79, 1, 1, 1, 1, 0, 1⟩, ⟨Numerics.c83, 1, 1, 2, 0, 0, 1⟩, ⟨Numerics.c92, 1, 1, 2, 0, 1, 1⟩, ⟨Numerics.c92, 1, 1, 2, 1, 0, 1⟩, ⟨Numerics.c87, 1, 2, 0, 0, 0, 0⟩, ⟨Numerics.c72, 1, 2, 0, 1, 0, 0⟩, ⟨Numerics.c72, 1, 2, 1, 0, 0, 0⟩, ⟨Numerics.c72, 1, 2, 1, 0, 0, 1⟩, ⟨Numerics.c88, 1, 2, 1, 0, 1, 0⟩, ⟨Numerics.c88, 1, 2, 1, 1, 0, 0⟩, ⟨Numerics.c82, 1, 2, 1, 1, 0, 1⟩, ⟨Numerics.c82, 1, 2, 2, 0, 0, 1⟩, ⟨Numerics.c79, 1, 2, 2, 0, 1, 1⟩, ⟨Numerics.c79, 1, 2, 2, 1, 0, 1⟩, ⟨Numerics.c72, 2, 0, 2, 0, 0, 1⟩, ⟨Numerics.c82, 2, 0, 2, 0, 1, 1⟩, ⟨Numerics.c82, 2, 0, 2, 1, 0, 1⟩, ⟨Numerics.c83, 2, 0, 2, 1, 1, 1⟩, ⟨Numerics.c84, 2, 1, 1, 0, 0, 0⟩, ⟨Numerics.c88, 2, 1, 1, 0, 1, 0⟩, ⟨Numerics.c88, 2, 1, 1, 1, 0, 0⟩, ⟨Numerics.c79, 2, 1, 1, 1, 1, 0⟩, ⟨Numerics.c82, 2, 1, 2, 0, 0, 1⟩, ⟨Numerics.c83, 2, 1, 2, 0, 1, 1⟩, ⟨Numerics.c83, 2, 1, 2, 1, 0, 1⟩, ⟨Numerics.c162, 2, 1, 2, 1, 1, 1⟩, ⟨Numerics.c87, 2, 2, 1, 0, 0, 0⟩, ⟨Numerics.c72, 2, 2, 1, 0, 1, 0⟩, ⟨Numerics.c72, 2, 2, 1, 1, 0, 0⟩, ⟨Numerics.c82, 2, 2, 1, 1, 1, 0⟩, ⟨Numerics.c72, 2, 2, 2, 0, 0, 1⟩, ⟨Numerics.c82, 2, 2, 2, 0, 1, 1⟩, ⟨Numerics.c82, 2, 2, 2, 1, 0, 1⟩, ⟨Numerics.c83, 2, 2, 2, 1, 1, 1⟩]
lemma val_QX0 (p y s a b e : ℝ) : tval p y s a b e LQX0 = -(pt 0 p y s a b e).A*(pt 0 p y s a b e).B*(pt 0 p y s a b e).C := by
  simp only [LQX0, tval, pt, Numerics.c162, Numerics.c72, Numerics.c79, Numerics.c82, Numerics.c83, Numerics.c84, Numerics.c87, Numerics.c88, Numerics.c92]; ring
lemma rep_QX0 (S : Slots) {l : ℕ} {f : Poly} (h : Coefs ⟨2, 2, 2, 2, 2, 2, 2, 2⟩ (Numerics.P l) f) (p y s a b e : ℝ) :
    Rep ![p, y, s, a, b, e] ⟨10, 9, 9, 5, 5, 5, 24, 5⟩ (Numerics.QX0 l) (tval p y s a b e LQX0 * X0 par (pt f p y s a b e)) :=
  (rep_X0 S h p y s a b e).sten ⟨10, 9, 9, 5, 5, 5, 24, 5⟩ LQX0 rfl
def LQX1 : List Term := [⟨Numerics.c72, 0, 0, 2, 0, 0, 1⟩, ⟨Numerics.c84, 0, 1, 1, 0, 0, 0⟩, ⟨Numerics.c72, 0, 1, 1, 0, 0, 1⟩, ⟨Numerics.c82, 0, 1, 2, 0, 0, 1⟩, ⟨Numerics.c84, 0, 2, 0, 0, 0, 0⟩, ⟨Numerics.c87, 0, 2, 1, 0, 0, 0⟩, ⟨Numerics.c88, 0, 2, 1, 0, 0, 1⟩, ⟨Numerics.c72, 0, 2, 2, 0, 0, 1⟩, ⟨Numerics.c88, 1, 0, 2, 0, 0, 1⟩, ⟨Numerics.c79, 1, 0, 2, 0, 1, 1⟩, ⟨Numerics.c87, 1, 1, 1, 0, 0, 0⟩, ⟨Numerics.c72, 1, 1, 1, 0, 1, 0⟩, ⟨Numerics.c79, 1, 1, 2, 0, 0, 1⟩, ⟨Numerics.c92, 1, 1, 2, 0, 1, 1⟩, ⟨Numerics.c84, 1, 2, 1, 0, 0, 0⟩, ⟨Numerics.c88, 1, 2, 1, 0, 1, 0⟩, ⟨Numerics.c88, 1, 2, 2, 0, 0, 1⟩, ⟨Numerics.c79, 1, 2, 2, 0, 1, 1⟩]
lemma val_QX1 (p y s a b e : ℝ) : tval p y s a b e LQX1 = -(pt 0 p y s a b e).B*(pt 0 p y s a b e).C := by
  simp only [LQX1, tval, pt, Numerics.c72, Numerics.c79, Numerics.c82, Numerics.c84, Numerics.c87, Numerics.c88, Numerics.c92]; ring
lemma rep_QX1 (S : Slots) {l : ℕ} {f : Poly} (h : Coefs ⟨2, 2, 2, 2, 2, 2, 2, 2⟩ (Numerics.P l) f) (p y s a b e : ℝ) :
    Rep ![p, y, s, a, b, e] ⟨10, 9, 9, 5, 5, 5, 24, 5⟩ (Numerics.QX1 l) (tval p y s a b e LQX1 * X1 par (pt f p y s a b e)) :=
  (rep_X1 S h p y s a b e).sten ⟨10, 9, 9, 5, 5, 5, 24, 5⟩ LQX1 rfl
def LQX2 : List Term := [⟨Numerics.c72, 0, 0, 1, 0, 0, 1⟩, ⟨Numerics.c84, 0, 1, 0, 0, 0, 0⟩, ⟨Numerics.c88, 0, 1, 1, 0, 0, 1⟩, ⟨Numerics.c88, 1, 0, 1, 0, 0, 1⟩, ⟨Numerics.c79, 1, 0, 1, 1, 0, 1⟩, ⟨Numerics.c87, 1, 1, 0, 0, 0, 0⟩, ⟨Numerics.c72, 1, 1, 0, 1, 0, 0⟩, ⟨Numerics.c72, 1, 1, 1, 0, 0, 1⟩, ⟨Numerics.c82, 1, 1, 1, 1, 0, 1⟩]
lemma val_QX2 (p y s a b e : ℝ) : tval p y s a b e LQX2 = -(pt 0 p y s a b e).A*(pt 0 p y s a b e).C := by
  simp only [LQX2, tval, pt, Numerics.c72, Numerics.c79, Numerics.c82, Numerics.c84, Numerics.c87, Numerics.c88]; ring
lemma rep_QX2 (S : Slots) {l : ℕ} {f : Poly} (h : Coefs ⟨2, 2, 2, 2, 2, 2, 2, 2⟩ (Numerics.P l) f) (p y s a b e : ℝ) :
    Rep ![p, y, s, a, b, e] ⟨10, 9, 9, 5, 5, 5, 24, 5⟩ (Numerics.QX2 l) (tval p y s a b e LQX2 * X2 par (pt f p y s a b e)) :=
  (rep_X2 S h p y s a b e).sten ⟨10, 9, 9, 5, 5, 5, 24, 5⟩ LQX2 rfl
def LQX3 : List Term := [⟨Numerics.c84, 0, 0, 1, 0, 0, 0⟩, ⟨Numerics.c84, 0, 1, 0, 0, 0, 0⟩, ⟨Numerics.c87, 0, 1, 1, 0, 0, 0⟩, ⟨Numerics.c88, 1, 0, 1, 0, 0, 0⟩, ⟨Numerics.c72, 1, 0, 1, 0, 1, 0⟩, ⟨Numerics.c72, 1, 0, 1, 1, 0, 0⟩, ⟨Numerics.c87, 1, 1, 0, 0, 0, 0⟩, ⟨Numerics.c72, 1, 1, 0, 1, 0, 0⟩, ⟨Numerics.c72, 1, 1, 1, 0, 0, 0⟩, ⟨Numerics.c88, 1, 1, 1, 0, 1, 0⟩, ⟨Numerics.c88, 1, 1, 1, 1, 0, 0⟩, ⟨Numerics.c84, 2, 0, 1, 0, 0, 0⟩, ⟨Numerics.c88, 2, 0, 1, 0, 1, 0⟩, ⟨Numerics.c88, 2, 0, 1, 1, 0, 0⟩, ⟨Numerics.c79, 2, 0, 1, 1, 1, 0⟩, ⟨Numerics.c87, 2, 1, 1, 0, 0, 0⟩, ⟨Numerics.c72, 2, 1, 1, 0, 1, 0⟩, ⟨Numerics.c72, 2, 1, 1, 1, 0, 0⟩, ⟨Numerics.c82, 2, 1, 1, 1, 1, 0⟩]
lemma val_QX3 (p y s a b e : ℝ) : tval p y s a b e LQX3 = -(pt 0 p y s a b e).A*(pt 0 p y s a b e).B := by
  simp only [LQX3, tval, pt, Numerics.c72, Numerics.c79, Numerics.c82, Numerics.c84, Numerics.c87, Numerics.c88]; ring
lemma rep_QX3 (S : Slots) {l : ℕ} {f : Poly} (h : Coefs ⟨2, 2, 2, 2, 2, 2, 2, 2⟩ (Numerics.P l) f) (p y s a b e : ℝ) :
    Rep ![p, y, s, a, b, e] ⟨10, 9, 9, 5, 5, 5, 24, 5⟩ (Numerics.QX3 l) (tval p y s a b e LQX3 * X3 par (pt f p y s a b e)) :=
  (rep_X3 S h p y s a b e).sten ⟨10, 9, 9, 5, 5, 5, 24, 5⟩ LQX3 rfl
def LQY1 : List Term := [⟨Numerics.c84, 0, 0, 0, 0, 0, 0⟩, ⟨Numerics.c88, 0, 0, 1, 0, 0, 0⟩, ⟨Numerics.c84, 0, 0, 2, 0, 0, 0⟩, ⟨Numerics.c87, 1, 0, 0, 0, 0, 0⟩, ⟨Numerics.c72, 1, 0, 0, 1, 0, 0⟩, ⟨Numerics.c72, 1, 0, 1, 0, 0, 0⟩, ⟨Numerics.c82, 1, 0, 1, 1, 0, 0⟩, ⟨Numerics.c87, 1, 0, 2, 0, 0, 0⟩, ⟨Numerics.c72, 1, 0, 2, 1, 0, 0⟩]
lemma val_QY1 (p y s a b e : ℝ) : tval p y s a b e LQY1 = -(pt 0 p y s a b e).A*(pt 0 p y s a b e).u^2 := by
  simp only [LQY1, tval, pt, Numerics.c72, Numerics.c82, Numerics.c84, Numerics.c87, Numerics.c88]; ring
lemma rep_QY1 (S : Slots) {l : ℕ} {f : Poly} (h : Coefs ⟨2, 2, 2, 2, 2, 2, 2, 2⟩ (Numerics.P l) f) (p y s a b e : ℝ) :
    Rep ![p, y, s, a, b, e] ⟨10, 9, 9, 5, 5, 5, 24, 5⟩ (Numerics.QY1 l) (tval p y s a b e LQY1 * Y1 par (pt f p y s a b e)) :=
  (rep_Y1 S h p y s a b e).sten ⟨10, 9, 9, 5, 5, 5, 24, 5⟩ LQY1 rfl
def LQY2 : List Term := [⟨Numerics.c84, 0, 0, 1, 0, 0, 0⟩, ⟨Numerics.c88, 0, 0, 2, 0, 0, 0⟩, ⟨Numerics.c84, 0, 0, 3, 0, 0, 0⟩, ⟨Numerics.c84, 0, 1, 0, 0, 0, 0⟩, ⟨Numerics.c85, 0, 1, 1, 0, 0, 0⟩, ⟨Numerics.c86, 0, 1, 2, 0, 0, 0⟩, ⟨Numerics.c87, 0, 1, 3, 0, 0, 0⟩, ⟨Numerics.c87, 1, 0, 1, 0, 0, 0⟩, ⟨Numerics.c72, 1, 0, 1, 0, 1, 0⟩, ⟨Numerics.c72, 1, 0, 2, 0, 0, 0⟩, ⟨Numerics.c82, 1, 0, 2, 0, 1, 0⟩, ⟨Numerics.c87, 1, 0, 3, 0, 0, 0⟩, ⟨Numerics.c72, 1, 0, 3, 0, 1, 0⟩, ⟨Numerics.c84, 1, 1, 1, 0, 0, 0⟩, ⟨Numerics.c88, 1, 1, 1, 0, 1, 0⟩, ⟨Numerics.c88, 1, 1, 2, 0, 0, 0⟩, ⟨Numerics.c79, 1, 1, 2, 0, 1, 0⟩, ⟨Numerics.c84, 1, 1, 3, 0, 0, 0⟩, ⟨Numerics.c88, 1, 1, 3, 0, 1, 0⟩]
lemma val_QY2 (p y s a b e : ℝ) : tval p y s a b e LQY2 = -(pt 0 p y s a b e).B*(pt 0 p y s a b e).u^2 := …  -- left out, as it's much like another proof
lemma rep_QY2 (S : Slots) {l : ℕ} {f : Poly} (h : Coefs ⟨2, 2, 2, 2, 2, 2, 2, 2⟩ (Numerics.P l) f) (p y s a b e : ℝ) :
    Rep ![p, y, s, a, b, e] ⟨10, 9, 9, 5, 5, 5, 24, 5⟩ (Numerics.QY2 l) (tval p y s a b e LQY2 * Y2 par (pt f p y s a b e)) :=
  (rep_Y2 S h p y s a b e).sten ⟨10, 9, 9, 5, 5, 5, 24, 5⟩ LQY2 rfl
def LQY3 : List Term := [⟨Numerics.c72, 0, 0, 1, 0, 0, 1⟩, ⟨Numerics.c82, 0, 0, 2, 0, 0, 1⟩, ⟨Numerics.c72, 0, 0, 3, 0, 0, 1⟩, ⟨Numerics.c84, 0, 1, 0, 0, 0, 0⟩, ⟨Numerics.c88, 0, 1, 1, 0, 0, 0⟩, ⟨Numerics.c88, 0, 1, 1, 0, 0, 1⟩, ⟨Numerics.c84, 0, 1, 2, 0, 0, 0⟩, ⟨Numerics.c79, 0, 1, 2, 0, 0, 1⟩, ⟨Numerics.c88, 0, 1, 3, 0, 0, 1⟩]
lemma val_QY3 (p y s a b e : ℝ) : tval p y s a b e LQY3 = -(pt 0 p y s a b e).C*(pt 0 p y s a b e).u^2 := …  -- left out, as it's much like another proof
lemma rep_QY3 (S : Slots) {l : ℕ} {f : Poly} (h : Coefs ⟨2, 2, 2, 2, 2, 2, 2, 2⟩ (Numerics.P l) f) (p y s a b e : ℝ) :
    Rep ![p, y, s, a, b, e] ⟨10, 9, 9, 5, 5, 5, 24, 5⟩ (Numerics.QY3 l) (tval p y s a b e LQY3 * Y3 par (pt f p y s a b e)) :=
  (rep_Y3 S h p y s a b e).sten ⟨10, 9, 9, 5, 5, 5, 24, 5⟩ LQY3 rfl
lemma rep_Q (S : Slots) {l : ℕ} {f : Poly} (h : Coefs ⟨2, 2, 2, 2, 2, 2, 2, 2⟩ (Numerics.P l) f) (p y s a b e : ℝ) :
    Rep ![p, y, s, a, b, e] ⟨10, 9, 9, 5, 5, 5, 24, 5⟩ (Numerics.Q l) (Q par (pt f p y s a b e)) :=
  ((((((((rep_QX0 S h p y s a b e).add (rep_QX1 S h p y s a b e)).add (rep_QX2 S h p y s a b e)).add (rep_QX3 S h p y s a b e)).add (rep_QY1 S h p y s a b e)).add (rep_QY2 S h p y s a b e)).add (rep_QY3 S h p y s a b e)).memo S (by decide)).cast (by simp only [val_QX0, val_QX1, val_QX2, val_QX3, val_QY1, val_QY2, val_QY3]; rfl)

lemma linear (K : Par) (f g : Poly) (p y s a b e : ℝ) :
    Q K (pt (f + g) p y s a b e) = Q K (pt f p y s a b e) + Q K (pt g p y s a b e) ∧
    F1 K (pt (f + g) p y s a b e) = F1 K (pt f p y s a b e) + F1 K (pt g p y s a b e) ∧
    F2 K (pt (f + g) p y s a b e) = F2 K (pt f p y s a b e) + F2 K (pt g p y s a b e) ∧
    (pt (f + g) p y s a b e).P = (pt f p y s a b e).P + (pt g p y s a b e).P := by
  simp only [Q, F1, F2, X0, X1, X2, X3, Y1, Y2, Y3, pt, map_add]
  generalize 1 + p * (2 * a - 1) = A, y + s * (1 - y) * (1 + p * (2 * b - 1)) = B, y + 2 * s * (1 - y) * e = C, y + s * (1 - y) = w
  --> A B C w : ℝ  ⊢ (long)
  generalize 1 - s = u, 1 - y = v
  --> u v : ℝ  ⊢ (long)
  and_intros <;> first | trivial | ring

theorem both (F : Facts) (hZ : Z = Numerics.charge) : Claim Numerics.low ∧ ¬Claim Numerics.high := by
  obtain ⟨⟨hc, hz, hE⟩, S, K, Q0, tiny, c1, c2, f1, f2, pos, res, pd, neg, -⟩ := F
  --> hc : 0 < Numerics.cc;  hz : Numerics.charge * Numerics.cc ≤ Numerics.zc
  --> hE : Numerics.low * Numerics.cc ^ 2 ≤ Numerics.ec
  --> S : ∀ a < Numerics.da + 5, ∀ b < Numerics.da + 5, ∀ e < Numerics.da + 5, Numerics.unslot (Numerics.slot a b e) 0 = a ∧ Numerics.unslot (Numerics.slot a b e) 1 = b ∧ Numerics.unslot (Numerics.slot a b e) 2 = e
  --> Q0 : ∀ a < Numerics.da + 5, ∀ b < Numerics.da + 5, ∀ e < Numerics.da + 5, a < Numerics.na ∧ b < Numerics.na ∧ e < Numerics.na ∨ ∀ l < 2, ∀ i < Numerics.dp + 10, ∀ j < Numerics.dy + 9, ∀ k < Numerics.ds + 9, Numerics.Q l i j k a b e = 0
  --> tiny : 0 < Numerics.tiny;  c1 : ∀ jp < Numerics.rows 6, Numerics.fails 3 6 4 5 jp = 0
  --> c2 : ∀ jp < Numerics.rows 3, Numerics.fails 4 3 7 5 jp = 0
  --> f1 : ∀ jp < Numerics.rows 6, Numerics.fails 1 6 1 2 jp = 0
  --> f2 : ∀ jp < Numerics.rows 0, Numerics.fails 2 0 7 2 jp = 0
  --> pos : ∀ jp < Numerics.rows 3, Numerics.fails 5 3 4 5 jp = 0
  --> res : ∀ jp < Numerics.rows 0, Numerics.fails 0 0 1 2 (Numerics.rows 0 - 1 - jp) = 0
  --> pd : ∀ n < Numerics.size 8, 0 < Numerics.G n 0 ∧ 0 < Numerics.G n 0 * Numerics.G n 1 - Numerics.G n 3 * Numerics.G n 3 ∧ 0 < Numerics.G n 0 * (Numerics.G n 1 * Numerics.G n 2 - Numerics.G n 5 * Numerics.G n 5) + Numerics.G n 3 * (Numerics.G n 4 * Numerics.G n 5 - Numerics.G n 3 * Numerics.G n 2) + Numerics.G n 4 * (Numerics.G n 3 * Numerics.G n 5 - Numerics.G n 4 * Numerics.G n 1)
  --> neg : ∑ n ∈ Finset.range (Numerics.size 8), ∑ m ∈ Finset.range (Numerics.size 8), Numerics.G n 6 * Numerics.G m 6 * Numerics.elements n (Numerics.G m 0) (Numerics.G m 1) (Numerics.G m 2) (Numerics.G m 3) (Numerics.G m 4) (Numerics.G m 5) < 0
  replace K : ∀ m < 9, Knots m := K
  constructor
  swap
  --> ⊢ ¬Claim Numerics.high
  · refine upper (Numerics.size 8) (fun n => ⟨Numerics.G n 0, Numerics.G n 1, Numerics.G n 2, Numerics.G n 3, Numerics.G n 4, Numerics.G n 5⟩) (Numerics.G · 6) pd ?_
    --> ⊢ ∑ i ∈ Finset.range (Numerics.size 8), ∑ j ∈ Finset.range (Numerics.size 8), Numerics.G i 6 * Numerics.G j 6 * ∑ q, elem Z Numerics.high { a := Numerics.G i 0, b := Numerics.G i 1, c := Numerics.G i 2, d := Numerics.G i 3, e := Numerics.G i 4, f := Numerics.G i 5 } (pm { a := Numerics.G j 0, b := Numerics.G j 1, c := Numerics.G j 2, d := Numerics.G j 3, e := Numerics.G j 4, f := Numerics.G j 5 } q) < 0
    simp only [Fin.sum_univ_six, hZ, pm, Matrix.cons_val]
    exact neg
  --> ⊢ Claim Numerics.low
  choose f hf using coefs_P
  --> f : ℕ → Poly
  --> hf : ∀ (l : ℕ), Coefs { p := 2, y := 2, s := 2, a := 2, b := 2, e := 2, r := 2, t := 2 } (Numerics.P l) (f l)
  have g : ∀ m < 6, ∀ {x}, I01 x → Good m (Numerics.deg m + 1) (x ^ ·) := fun m h x k =>
    (K m (by omega)).pow (by omega) (by rw [if_neg (by omega)]; exact k.1) (by rw [if_neg (by omega)]; /-> m : ℕ;  h : m < 6;  x : ℝ;  k : I01 x  ⊢ x ≤ 1 -/ exact k.2)
  have g6 := (K 6 (by omega)).pow (x := 1) (by omega) (by simp) (by simp)
  --> g6 : Good 6 (Numerics.deg 6 + 1) fun x => 1 ^ x
  have g7 := (K 7 (by omega)).pow (x := 0) (by omega) (by simp) (by simp)
  --> g7 : Good 7 (Numerics.deg 7 + 1) fun x => 0 ^ x
  have K8 := K 8 (by omega)
  --> K8 : Knots 8
  refine lower (K := par) (P := f 0 + f 1) ⟨⟨Numerics.tiny, tiny, ?_⟩, ?_, ?_, ?_, ?_, ?_⟩ hc (hZ ▸ hz) hE <;> simp only [linear par]
  --> ⊢ ∀ {p y s a b e : ℝ}, I01 p → I01 y → I01 s → I01 a → I01 b → I01 e → Numerics.tiny ≤ (pt (f 0) p y s a b e).P + (pt (f 1) p y s a b e).P
  · intro p y s a b e hp hy hs ha hb he
    --> p y s a b e : ℝ;  hp : I01 p;  hy : I01 y;  hs : I01 s;  ha : I01 a;  hb : I01 b;  he : I01 e
    have R := fun l => ((hf l).rep ![p, y, s, a, b, e]).sub (Rep.const Numerics.tiny)
    --> R : ∀ (l : ℕ), Rep ![p, y, s, a, b, e] { p := 2, y := 2, s := 2, a := 2, b := 2, e := 2, r := 2, t := 2 } (fun i j k a b e => Numerics.P l i j k a b e - if i + j + k + a + b + e = 0 then Numerics.tiny else 0) ((MvPolynomial.eval ![p, y, s, a, b, e]) (f l) - Numerics.tiny)
    have := sound K8 (g 3 (by omega) hp) (g 4 (by omega) hy) (g 5 (by omega) hs) ha hb he pos R fun l _ => (R l).fit (by decide)
    --> this : 0 ≤ (MvPolynomial.eval ![p, y, s, a, b, e]) (f 0) - Numerics.tiny + ((MvPolynomial.eval ![p, y, s, a, b, e]) (f 1) - Numerics.tiny)
    simp only [pt]; /-> ⊢ Numerics.tiny ≤ (MvPolynomial.eval ![p, y, s, a, b, e]) (f 0) + (MvPolynomial.eval ![p, y, s, a, b, e]) (f 1) -/ linarith
  --> ⊢ ∀ {p y s a b e : ℝ}, I01 p → I01 y → I01 s → I01 a → I01 b → I01 e → 0 ≤ Q par (pt (f 0) p y s a b e) + Q par (pt (f 1) p y s a b e)
  · intro p y s a b e hp hy hs ha hb he
    --> p y s a b e : ℝ;  hp : I01 p;  hy : I01 y;  hs : I01 s;  ha : I01 a;  hb : I01 b;  he : I01 e
    have R := fun l => rep_Q S (hf l) p y s a b e
    --> R : ∀ (l : ℕ), Rep ![p, y, s, a, b, e] { p := 10, y := 9, s := 9, a := 5, b := 5, e := 5, r := 24, t := 5 } (Numerics.Q l) (Q par (pt (f l) p y s a b e))
    refine sound (w := 0) K8 (g 0 (by omega) hp) (g 1 (by omega) hy) (g 2 (by omega) hs) ha hb he (fun j h => ?_) R fun l hl i j k a b e z => ?_
    --> j : ℕ;  h : j < Numerics.rows 0  ⊢ Numerics.fails 0 0 1 2 j = 0
    · rw [show j = Numerics.rows 0 - 1 - (Numerics.rows 0 - 1 - j) by omega]; /-> ⊢ Numerics.fails 0 0 1 2 (Numerics.rows 0 - 1 - (Numerics.rows 0 - 1 - j)) = 0 -/ exact res _ (by omega)
    --> ha : I01 a✝;  hb : I01 b✝;  he : I01 e✝
    --> R : ∀ (l : ℕ), Rep ![p, y, s, a✝, b✝, e✝] … (Numerics.Q l) (Q par (pt (f l) p y s a✝ b✝ e✝));  l : ℕ
    --> hl : l < 2;  i j k a b e : ℕ;  z : Numerics.src 0 l i j k a b e ≠ 0
    --> ⊢ (i < Numerics.dp + 10 ∧ j < Numerics.dy + 9 ∧ k < Numerics.ds + 9 ∧ a < Numerics.na ∧ b < Numerics.na ∧ e < Numerics.na) ∧ a + b + e < Numerics.top
    obtain ⟨hi, hj, hk, ha, hb, he, -, ht⟩ := (R l).bd i j k a b e z
    --> hi : i < Numerics.dp + { p := 10, y := 9, s := 9, a := 5, b := 5, e := 5, r := 24, t := 5 }.p
    --> hj : j < Numerics.dy + { p := 10, y := 9, s := 9, a := 5, b := 5, e := 5, r := 24, t := 5 }.y
    --> hk : k < Numerics.ds + { p := 10, y := 9, s := 9, a := 5, b := 5, e := 5, r := 24, t := 5 }.s
    --> ha : a < Numerics.da + { p := 10, y := 9, s := 9, a := 5, b := 5, e := 5, r := 24, t := 5 }.a
    --> hb : b < Numerics.da + { p := 10, y := 9, s := 9, a := 5, b := 5, e := 5, r := 24, t := 5 }.b
    --> he : e < Numerics.da + { p := 10, y := 9, s := 9, a := 5, b := 5, e := 5, r := 24, t := 5 }.e
    --> ht : a + b + e < Numerics.dt + { p := 10, y := 9, s := 9, a := 5, b := 5, e := 5, r := 24, t := 5 }.t
    exact ⟨⟨hi, hj, hk, (Q0 a ha b hb e he).resolve_right fun h => z (h l hl i hi j hj k hk)⟩, ht⟩
  --> ⊢ ∀ {y s a b e : ℝ}, I01 y → I01 s → I01 a → I01 b → I01 e → 0 ≤ F1 par (pt (f 0) 1 y s a b e) + F1 par (pt (f 1) 1 y s a b e) + (F1 par (pt (f 0) 1 y s a e b) + F1 par (pt (f 1) 1 y s a e b))
  · intro y s a b e hy hs ha hb he
    --> y s a b e : ℝ;  hy : I01 y;  hs : I01 s;  ha : I01 a;  hb : I01 b;  he : I01 e
    have R := fun l => (rep_F1 S (hf l) 1 y s a b e).add ((rep_F1 S (hf l) 1 y s a e b).swap1 rfl)
    --> R : ∀ (l : ℕ), Rep ![1, y, s, a, b, e] { p := 3, y := 5, s := 6, a := 2, b := 3, e := 3, r := 10, t := 4 } (fun i j k a b e => Numerics.F1 l i j k a b e + Numerics.F1 l i j k a e b) (F1 par (pt (f l) 1 y s a b e) + F1 par (pt (f l) 1 y s a e b))
    have := sound K8 g6 (g 1 (by omega) hy) (g 2 (by omega) hs) ha hb he f1 R fun l _ => (R l).fit (by decide)
    --> this : 0 ≤ F1 par (pt (f 0) 1 y s a b e) + F1 par (pt (f 0) 1 y s a e b) + (F1 par (pt (f 1) 1 y s a b e) + F1 par (pt (f 1) 1 y s a e b))
    linarith
  --> ⊢ ∀ {p s a b e : ℝ}, I01 p → I01 s → I01 a → I01 b → I01 e → 0 ≤ F2 par (pt (f 0) p 0 s a b e) + F2 par (pt (f 1) p 0 s a b e) + (F2 par (pt (f 0) p 0 s b a e) + F2 par (pt (f 1) p 0 s b a e))
  · intro p s a b e hp hs ha hb he
    --> p s a b e : ℝ;  hp : I01 p;  hs : I01 s;  ha : I01 a;  hb : I01 b;  he : I01 e
    have R := fun l => (rep_F2 S (hf l) p 0 s a b e).add ((rep_F2 S (hf l) p 0 s b a e).swap2 rfl)
    --> R : ∀ (l : ℕ), Rep ![p, 0, s, a, b, e] { p := 6, y := 2, s := 4, a := 3, b := 3, e := 2, r := 8, t := 4 } (fun i j k a b e => Numerics.F2 l i j k a b e + Numerics.F2 l i j k b a e) (F2 par (pt (f l) p 0 s a b e) + F2 par (pt (f l) p 0 s b a e))
    have := sound K8 (g 0 (by omega) hp) g7 (g 2 (by omega) hs) ha hb he f2 R fun l _ => (R l).fit (by decide)
    --> this : 0 ≤ F2 par (pt (f 0) p 0 s a b e) + F2 par (pt (f 0) p 0 s b a e) + (F2 par (pt (f 1) p 0 s a b e) + F2 par (pt (f 1) p 0 s b a e))
    linarith
  --> ⊢ ∀ {y s a b e : ℝ}, I01 y → I01 s → I01 a → I01 b → I01 e → 0 ≤ (pt (f 0) 1 y s a b e).P + (pt (f 1) 1 y s a b e).P - ((pt (f 0) 1 y s a e b).P + (pt (f 1) 1 y s a e b).P)
  · intro y s a b e hy hs ha hb he
    --> y s a b e : ℝ;  hy : I01 y;  hs : I01 s;  ha : I01 a;  hb : I01 b;  he : I01 e
    have R := fun l => ((hf l).rep ![1, y, s, a, b, e]).sub (((hf l).rep ![1, y, s, a, e, b]).swap1 rfl)
    --> R : ∀ (l : ℕ), Rep ![1, y, s, a, b, e] { p := 2, y := 2, s := 2, a := 2, b := 2, e := 2, r := 2, t := 2 } (fun i j k a b e => Numerics.P l i j k a b e - Numerics.P l i j k a e b) ((MvPolynomial.eval ![1, y, s, a, b, e]) (f l) - (MvPolynomial.eval ![1, y, s, a, e, b]) (f l))
    have := sound K8 g6 (g 4 (by omega) hy) (g 5 (by omega) hs) ha hb he c1 R fun l _ => (R l).fit (by decide)
    --> this : 0 ≤ (MvPolynomial.eval ![1, y, s, a, b, e]) (f 0) - (MvPolynomial.eval ![1, y, s, a, e, b]) (f 0) + ((MvPolynomial.eval ![1, y, s, a, b, e]) (f 1) - (MvPolynomial.eval ![1, y, s, a, e, b]) (f 1))
    simp only [pt]; /-> ⊢ 0 ≤ (MvPolynomial.eval ![1, y, s, a, b, e]) (f 0) + (MvPolynomial.eval ![1, y, s, a, b, e]) (f 1) - ((MvPolynomial.eval ![1, y, s, a, e, b]) (f 0) + (MvPolynomial.eval ![1, y, s, a, e, b]) (f 1)) -/ linarith
  --> ⊢ ∀ {p s a b e : ℝ}, I01 p → I01 s → I01 a → I01 b → I01 e → 0 ≤ (pt (f 0) p 0 s a b e).P + (pt (f 1) p 0 s a b e).P - ((pt (f 0) p 0 s b a e).P + (pt (f 1) p 0 s b a e).P)
  · intro p s a b e hp hs ha hb he
    --> p s a b e : ℝ;  hp : I01 p;  hs : I01 s;  ha : I01 a;  hb : I01 b;  he : I01 e
    have R := fun l => ((hf l).rep ![p, 0, s, a, b, e]).sub (((hf l).rep ![p, 0, s, b, a, e]).swap2 rfl)
    --> R : ∀ (l : ℕ), Rep ![p, 0, s, a, b, e] { p := 2, y := 2, s := 2, a := 2, b := 2, e := 2, r := 2, t := 2 } (fun i j k a b e => Numerics.P l i j k a b e - Numerics.P l i j k b a e) ((MvPolynomial.eval ![p, 0, s, a, b, e]) (f l) - (MvPolynomial.eval ![p, 0, s, b, a, e]) (f l))
    have := sound K8 (g 3 (by omega) hp) g7 (g 5 (by omega) hs) ha hb he c2 R fun l _ => (R l).fit (by decide)
    --> this : 0 ≤ (MvPolynomial.eval ![p, 0, s, a, b, e]) (f 0) - (MvPolynomial.eval ![p, 0, s, b, a, e]) (f 0) + ((MvPolynomial.eval ![p, 0, s, a, b, e]) (f 1) - (MvPolynomial.eval ![p, 0, s, b, a, e]) (f 1))
    simp only [pt]; /-> ⊢ 0 ≤ (MvPolynomial.eval ![p, 0, s, a, b, e]) (f 0) + (MvPolynomial.eval ![p, 0, s, a, b, e]) (f 1) - ((MvPolynomial.eval ![p, 0, s, b, a, e]) (f 0) + (MvPolynomial.eval ![p, 0, s, b, a, e]) (f 1)) -/ linarith
end He
end

theorem main : Facts → Claim (-0.723058771344) ∧ ¬Claim (-0.723058747453) :=
  fun F => He.both F (by norm_num [Z, Numerics.charge])
```
